# The equilibrium of BeNH₃ along a dilation: bounds proved in Lean

## Problem

I want rigorous lower and upper bounds on the t between 0.4 and 2.2 that minimises E(t), where E(t) is the ground-state energy of BeNH₃ (SMILES [BeH][NH2], 14 electrons). The nuclei are at t times the positions that the Lean file below lists in bohr. The Hamiltonian is the nonrelativistic Coulomb one, with point nuclei clamped at each geometry, and the energy includes their repulsion.

## Result

The exact value is between 0.447365346351 and 2.20000000000000000000000001. The bounds differ by 80% of the upper one.

## The claim in Lean 4

```lean
import Mathlib

open MeasureTheory

abbrev Space := EuclideanSpace ℝ (Fin 3)

/-- `N` quantum particles: their masses, their potential energy, and a condition on their wave function. -/
structure Particles (N : ℕ) where
  mass : Fin N → ℝ
  potential : (Fin N → Space) → ℝ
  Allowed : ((Fin N → Space) → ℝ) → Prop

def Particles.IsState {N : ℕ} (S : Particles N) (ψ : (Fin N → Space) → ℝ) : Prop :=
  ContDiff ℝ (⊤ : ℕ∞) ψ ∧ HasCompactSupport ψ ∧ S.Allowed ψ ∧ ∫ x, ψ x ^ 2 = 1

noncomputable def kinetic {N : ℕ} (mass : Fin N → ℝ) (ψ : (Fin N → Space) → ℝ)
    (x : Fin N → Space) : ℝ :=
  ∑ i, ∑ k, fderiv ℝ ψ x (Pi.single i (EuclideanSpace.single k 1)) ^ 2 / (2 * mass i)

noncomputable def Particles.energy {N : ℕ} (S : Particles N) (ψ : (Fin N → Space) → ℝ) : ℝ :=
  ∫ x, (kinetic S.mass ψ x + S.potential x * ψ x ^ 2)

noncomputable def Particles.groundEnergy {N : ℕ} (S : Particles N) : ℝ :=
  sInf (S.energy '' {ψ | S.IsState ψ})

/-- The Pauli principle for electrons, of which the first `up` have spin up and the rest spin down. -/
def Pauli {N : ℕ} (up : ℕ) (ψ : (Fin N → Space) → ℝ) : Prop :=
  ∀ i j : Fin N, i ≠ j → (i.val < up ↔ j.val < up) → ∀ x, ψ (x ∘ Equiv.swap i j) = -ψ x

/-- The Coulomb energy of electrons at `x`, among nuclei given as (charge, position). -/
noncomputable def coulomb {N : ℕ} (nuclei : List (ℝ × Space)) (x : Fin N → Space) : ℝ :=
  ∑ i, ((∑ j ∈ Finset.Iio i, 1 / ‖x i - x j‖) - (nuclei.map fun n => n.1 / ‖x i - n.2‖).sum)

/-- The Coulomb repulsion of the nuclei, with each pair counted once. -/
noncomputable def nuclearRepulsion : List (ℝ × Space) → ℝ
  | [] => 0
  | n :: rest => (rest.map fun m => n.1 * m.1 / ‖n.2 - m.2‖).sum + nuclearRepulsion rest

/-- `N` electrons, `up` of them with spin up, among fixed nuclei. -/
noncomputable def molecule (N up : ℕ) (nuclei : List (ℝ × Space)) : Particles N where
  mass _ := 1
  potential x := coulomb nuclei x + nuclearRepulsion nuclei
  Allowed := Pauli up

/-- The same particles, with a further condition on their wave function. -/
def Particles.restrict {N : ℕ} (S : Particles N) (P : ((Fin N → Space) → ℝ) → Prop) : Particles N :=
  { S with Allowed := fun ψ => S.Allowed ψ ∧ P ψ }

/-- The same particles, with `V` added to their potential energy. -/
def Particles.perturb {N : ℕ} (S : Particles N) (V : (Fin N → Space) → ℝ) : Particles N :=
  { S with potential := fun x => S.potential x + V x }

/-- The energy levels, by the min-max principle. They are counted from 0, with multiplicity. -/
noncomputable def Particles.level {N : ℕ} (S : Particles N) (k : ℕ) : ℝ :=
  sInf {E | ∃ ψ : Fin (k + 1) → (Fin N → Space) → ℝ, ∀ c : Fin (k + 1) → ℝ, ∑ a, c a ^ 2 = 1 →
    S.IsState (∑ a, c a • ψ a) ∧ S.energy (∑ a, c a • ψ a) ≤ E}

noncomputable def mean {N : ℕ} (f ψ : (Fin N → Space) → ℝ) : ℝ :=
  ∫ x, f x * ψ x ^ 2

/-- The value of `A` in the ground state, or its least value if there are several: the lower limit of
`A ψ` as the energy of `ψ` tends to the lowest. -/
noncomputable def Particles.groundValue {N : ℕ} (S : Particles N) (A : ((Fin N → Space) → ℝ) → ℝ) : ℝ :=
  sSup {a | ∃ ε > 0, ∀ ψ, S.IsState ψ → S.energy ψ ≤ S.groundEnergy + ε → a ≤ A ψ}

/-- The nuclei, with their positions multiplied by `t`. -/
noncomputable def dilated (t : ℝ) (nuclei : List (ℝ × Space)) : List (ℝ × Space) :=
  nuclei.map fun n => (n.1, t • n.2)

/-- The point of `D` where `f` is lowest, or the least such point if there are several: the lower limit
of `t` as `f t` tends to its infimum. -/
noncomputable def minimiser (f : ℝ → ℝ) (D : Set ℝ) : ℝ :=
  sSup {a | ∃ ε > 0, ∀ t ∈ D, f t ≤ sInf (f '' D) + ε → a ≤ t}

noncomputable def nuclei : List (ℝ × Space) :=
  [(4, !₂[0, 0, -1.811]), (7, !₂[0, 0, 1.036]), (1, !₂[0, 0, -4.321]),
   (1, !₂[0, -1.559, 2.158]), (1, !₂[0, 1.559, 2.158])]

noncomputable def curve (t : ℝ) : ℝ :=
  (molecule 14 7 (dilated t nuclei)).groundEnergy

noncomputable def quantity : ℝ :=
  minimiser curve (Set.Icc 0.4 2.2)

def Claim (bound : ℝ) : Prop :=
  bound ≤ quantity
```

## Numerical facts

These assertions were checked in ball arithmetic. The proof assumes them, as the proposition `Facts` about exact real numbers, with their definitions in the namespace `Numerics`. A body of `...` stands for an array in the certificate.

```python
# Left out here: 63 repetitive lines, which define qm_gauss_derivative, qm_gauss_coefficient, qm_boys_down, qm_hermite_coulomb, qm_expansion, qm_product, qm_overlap, qm_slopes, qm_triple, u_nv.

def u_t(a: Nat, i: Nat, b: Nat, j: Nat) -> Real: ...

def u_d(a: Nat, b: Nat) -> Real:
    return real(1) if a == b else real(0)

@table(u_nv(), 7, u_nv(), 7)
def u_u(a: Nat, i: Nat, b: Nat, j: Nat) -> Real:
    return 4*(u_t(a,i,b,j)+u_t(b,j,a,i))-2*(u_t(a,j,b,i)+u_t(b,i,a,j))

@table(1)
def u_N(z: Nat) -> Real:
    return 1+sum(u_t(a,i,b,j)*u_u(a,i,b,j) for a in range(u_nv()) for i in range(7) for b in range(u_nv()) for j in range(7))

@table(u_nv(), u_nv())
def u_Dv(c: Nat, d: Nat) -> Real:
    return sum(u_t(c,i,b,j)*u_u(d,i,b,j) for i in range(7) for b in range(u_nv()) for j in range(7))+sum(u_t(a,i,c,j)*u_u(a,i,d,j) for a in range(u_nv()) for i in range(7) for j in range(7))

@table(7, 7)
def u_Do(k: Nat, l: Nat) -> Real:
    return sum(u_t(a,l,b,j)*u_u(a,k,b,j) for a in range(u_nv()) for b in range(u_nv()) for j in range(7))+sum(u_t(a,i,b,l)*u_u(a,i,b,k) for a in range(u_nv()) for i in range(7) for b in range(u_nv()))

def u_Wvv(c: Nat, d: Nat, e: Nat, f: Nat) -> Real:
    return u_d(e,d)*u_Dv(c,f)+sum(u_t(c,i,e,j)*u_u(d,i,f,j) for i in range(7) for j in range(7))+sum(u_t(e,i,c,j)*u_u(f,i,d,j) for i in range(7) for j in range(7))

@table(u_nv(), u_nv(), 7, 7)
def u_Wvo(c: Nat, d: Nat, k: Nat, l: Nat) -> Real:
    return 2*u_d(k,l)*u_Dv(c,d)-sum(u_t(c,l,b,j)*u_u(d,k,b,j) for b in range(u_nv()) for j in range(7))-sum(u_t(c,i,b,l)*u_u(d,i,b,k) for i in range(7) for b in range(u_nv()))-sum(u_t(a,l,c,j)*u_u(a,k,d,j) for a in range(u_nv()) for j in range(7))-sum(u_t(a,i,c,l)*u_u(a,i,d,k) for a in range(u_nv()) for i in range(7))

def u_Woo(k: Nat, l: Nat, m: Nat, n: Nat) -> Real:
    return 2*u_d(k,l)*(2*u_d(m,n)*u_N(0)-u_Do(m,n))-2*u_d(m,n)*u_Do(k,l)+u_d(k,n)*u_Do(m,l)+sum(u_t(a,l,b,n)*u_u(a,k,b,m) for a in range(u_nv()) for b in range(u_nv()))+sum(u_t(a,n,b,l)*u_u(a,m,b,k) for a in range(u_nv()) for b in range(u_nv()))

@table(u_nv(), 7, 7, u_nv())
def u_Wx(c: Nat, k: Nat, l: Nat, d: Nat) -> Real:
    return 2*sum(u_t(a,i,c,k)*u_u(a,i,d,l) for a in range(u_nv()) for i in range(7))+2*sum(u_t(c,k,b,j)*u_u(b,j,d,l) for b in range(u_nv()) for j in range(7))-sum(u_t(a,k,c,j)*u_u(a,j,d,l) for a in range(u_nv()) for j in range(7))-sum(u_t(c,i,b,k)*u_u(b,i,d,l) for i in range(7) for b in range(u_nv()))

def u_D(p: Nat, q: Nat) -> Real:
    return (2*u_d(p,q)*u_N(0)-u_Do(p,q) if q < 7 else real(0)) if p < 7 else (real(0) if q < 7 else u_Dv(p-7,q-7))

def u_W(p: Nat, q: Nat, r: Nat, s: Nat) -> Real:
    return ((((u_Woo(p,q,r,s) if s < 7 else real(0)) if r < 7 else (real(0) if s < 7 else u_Wvo(r-7,s-7,p,q))) if q < 7 else ((real(0) if s < 7 else u_u(q-7,p,s-7,r)) if r < 7 else (u_Wx(r-7,s,p,q-7)+u_d(q,r)*u_D(p,s)-u_d(p,s)*u_D(r,q) if s < 7 else real(0)))) if p < 7 else (((real(0) if s < 7 else u_Wx(p-7,q,r,s-7)) if r < 7 else (u_u(r-7,s,p-7,q) if s < 7 else real(0))) if q < 7 else ((u_Wvo(p-7,q-7,r,s) if s < 7 else real(0)) if r < 7 else (real(0) if s < 7 else u_Wvv(p-7,q-7,r-7,s-7)))))

def u_n() -> Nat: ...
def u_nf() -> Nat: ...
def u_np() -> Nat: ...
def u_nh() -> Nat: ...
def u_nz() -> Nat: ...
def u_mz() -> Nat: ...
def u_ex(f: Nat) -> Real: ...
def u_ce(f: Nat) -> Nat: ...
def u_f(i: Nat) -> Nat: ...
def u_l(i: Nat, k: Nat) -> Nat: ...
def u_p1(P: Nat) -> Nat: ...
def u_p2(P: Nat) -> Nat: ...
def u_pL(P: Nat) -> Nat: ...
def u_hp(a: Nat) -> Nat: ...
def u_hl(a: Nat, k: Nat) -> Nat: ...
def u_ix(f: Nat, g: Nat, t: Nat, u: Nat, v: Nat) -> Nat: ...
def u_C(p: Nat, i: Nat) -> Real: ...
def u_lo(p: Nat) -> Nat: ...
def u_ln(p: Nat) -> Nat: ...
def u_tr(i: Nat, j: Nat) -> Nat: ...
def u_t1(z: Nat) -> Nat: ...
def u_t2(z: Nat) -> Nat: ...
def u_UB() -> Real:
    return -71.193707

def u_Z(c: Nat) -> Real:
    return real(4) if c == 0 else (real(7) if c == 1 else real(1))

@table(5, 3)
def u_X(c: Nat, k: Nat) -> Real:
    return real(0) if k == 0 else ((-1.559 if c == 3 else (1.559 if c == 4 else real(0))) if k == 1 else (-1.811 if c == 0 else (1.036 if c == 1 else (-4.321 if c == 2 else 2.158))))

def u_A(f: Nat, k: Nat) -> Real:
    return u_X(u_ce(f), k)

@table(u_n(), u_n(), 3)
def u_S1(i: Nat, j: Nat, k: Nat) -> Real:
    return qm_overlap(u_ex(u_f(i)), u_A(u_f(i), k), u_l(i, k), u_ex(u_f(j)), u_A(u_f(j), k), u_l(j, k))

def u_T1(i: Nat, j: Nat, k: Nat) -> Real:
    return qm_slopes(u_ex(u_f(i)), u_A(u_f(i), k), u_l(i, k), u_ex(u_f(j)), u_A(u_f(j), k), u_l(j, k))

@table(u_n(), u_n())
def u_S(i: Nat, j: Nat) -> Real:
    return u_S1(i, j, 0) * u_S1(i, j, 1) * u_S1(i, j, 2)

@table(7 + u_nv(), u_n())
def u_SC(i: Nat, p: Nat) -> Real:
    return sum(u_S(p, q) * u_C(i, q) for q in range(u_n()))

@table(7 + u_nv(), 7 + u_nv())
def u_GW(i: Nat, j: Nat) -> Real:
    return sum(u_C(j, p) * u_SC(i, p) for p in range(u_n())) - sum(u_GW(k, j) * u_GW(k, i) / u_GW(k, k) for k in range(i))

@table(7 + u_nv(), u_n())
def u_U(i: Nat, p: Nat) -> Real:
    return (u_C(i, p) - sum(u_GW(k, i) / sqrt(u_GW(k, k)) * u_U(k, p) for k in range(i))) / sqrt(u_GW(i, i))

@table(u_n(), u_n(), 3, 5)
def u_E(i: Nat, j: Nat, k: Nat, t: Nat) -> Real:
    return qm_product(u_ex(u_f(i)), u_A(u_f(i), k), u_l(i, k), u_ex(u_f(j)), u_A(u_f(j), k), u_l(j, k), t)

@table(u_np())
def u_pe(P: Nat) -> Real:
    return u_ex(u_p1(P)) + u_ex(u_p2(P))

@table(u_np(), 3)
def u_pc(P: Nat, k: Nat) -> Real:
    return (u_ex(u_p1(P)) * u_A(u_p1(P), k) + u_ex(u_p2(P)) * u_A(u_p2(P), k)) / (u_ex(u_p1(P)) + u_ex(u_p2(P)))

assert 7 + u_nv() <= u_n()
assert all(0 < u_ex(u_f(i)) for i in range(u_n()))
assert all(0 < u_GW(i, i) for i in range(7 + u_nv()))
assert all(u_lo(p) + u_ln(p) <= u_n() and all((u_lo(p) <= i and i < u_lo(p) + u_ln(p)) or u_U(p, i) == 0 for i in range(u_n())) for p in range(7 + u_nv()))
assert all(0 < u_pe(u_hp(a)) and u_hl(a, 0) + u_hl(a, 1) + u_hl(a, 2) <= u_pL(u_hp(a)) for a in range(u_nh()))
assert all((u_t1(u_tr(i, j)) == i and u_t2(u_tr(i, j)) == j) or (u_t1(u_tr(i, j)) == j and u_t2(u_tr(i, j)) == i) for i in range(u_n()) for j in range(u_n()))

def u_I(i: Nat, j: Nat, t: Nat, u: Nat, v: Nat) -> Nat:
    return u_ix(u_f(i), u_f(j), t, u, v)

assert all(u_I(i, j, t, u, v) < u_nh() and u_hl(u_I(i, j, t, u, v), 0) == t and u_hl(u_I(i, j, t, u, v), 1) == u and u_hl(u_I(i, j, t, u, v), 2) == v and ((u_p1(u_hp(u_I(i, j, t, u, v))) == u_f(i) and u_p2(u_hp(u_I(i, j, t, u, v))) == u_f(j)) or (u_p1(u_hp(u_I(i, j, t, u, v))) == u_f(j) and u_p2(u_hp(u_I(i, j, t, u, v))) == u_f(i))) for i in range(u_n()) for j in range(u_n()) for t in range(u_l(i, 0) + u_l(j, 0) + 1) for u in range(u_l(i, 1) + u_l(j, 1) + 1) for v in range(u_l(i, 2) + u_l(j, 2) + 1))

@table(5, u_nh())
def u_HV(c: Nat, a: Nat) -> Real:
    return 2 * pi / u_pe(u_hp(a)) * qm_hermite_coulomb(u_pe(u_hp(a)), u_hl(a, 0), u_hl(a, 1), u_hl(a, 2), u_pc(u_hp(a), 0) - u_X(c, 0), u_pc(u_hp(a), 1) - u_X(c, 1), u_pc(u_hp(a), 2) - u_X(c, 2))

def u_AV(c: Nat, i: Nat, j: Nat) -> Real:
    return sum(u_E(i, j, 0, t) * sum(u_E(i, j, 1, u) * sum(u_E(i, j, 2, v) * u_HV(c, u_I(i, j, t, u, v)) for v in range(u_l(i, 2) + u_l(j, 2) + 1)) for u in range(u_l(i, 1) + u_l(j, 1) + 1)) for t in range(u_l(i, 0) + u_l(j, 0) + 1))

@table(u_n(), u_n())
def u_h0(i: Nat, j: Nat) -> Real:
    return (u_T1(i, j, 0) * u_S1(i, j, 1) * u_S1(i, j, 2) + u_S1(i, j, 0) * u_T1(i, j, 1) * u_S1(i, j, 2) + u_S1(i, j, 0) * u_S1(i, j, 1) * u_T1(i, j, 2)) / 2 - sum(u_Z(c) * u_AV(c, i, j) for c in range(5))

@table(7 + u_nv(), u_n())
def u_h1(q: Nat, i: Nat) -> Real:
    return sum(u_h0(i, j) * u_U(q, j) for j in range(u_n()))

def u_h(p: Nat, q: Nat) -> Real:
    return sum(u_U(p, i) * u_h1(q, i) for i in range(u_n()))

@table(u_np(), u_np())
def u_al(P: Nat, Q: Nat) -> Real:
    return u_pe(P) * u_pe(Q) / (u_pe(P) + u_pe(Q))

@table(u_np(), u_np(), 3)
def u_dx(P: Nat, Q: Nat, k: Nat) -> Real:
    return u_pc(P, k) - u_pc(Q, k)

@table(u_np(), u_np())
def u_xx(P: Nat, Q: Nat) -> Real:
    return u_al(P, Q) * (u_dx(P, Q, 0) ** 2 + u_dx(P, Q, 1) ** 2 + u_dx(P, Q, 2) ** 2)

@table(u_np(), u_np())
def u_ee(P: Nat, Q: Nat) -> Real:
    return exp(-u_xx(P, Q))

@table(u_np(), u_np())
def u_top(P: Nat, Q: Nat) -> Real:
    return boys(u_pL(P) + u_pL(Q), u_xx(P, Q))

@table(u_np(), u_np())
def u_pf(P: Nat, Q: Nat) -> Real:
    return 2 * pi ** 2 * sqrt(pi / (u_pe(P) + u_pe(Q))) / (u_pe(P) * u_pe(Q))

@table(u_np(), u_np(), 9)
def u_F(P: Nat, Q: Nat, n: Nat) -> Real:
    return (-2 * u_al(P, Q)) ** n * qm_boys_down(n, u_pL(P) + u_pL(Q) - n, u_xx(P, Q), u_ee(P, Q), u_top(P, Q)) if n <= u_pL(P) + u_pL(Q) else real(0)

def u_R(P: Nat, Q: Nat, t: Nat, u: Nat, v: Nat) -> Real:
    return sum(qm_gauss_coefficient(t, i, u_dx(P, Q, 0)) * sum(qm_gauss_coefficient(u, j, u_dx(P, Q, 1)) * sum(qm_gauss_coefficient(v, k, u_dx(P, Q, 2)) * u_F(P, Q, i + j + k) for k in range(v + 1)) for j in range(u + 1)) for i in range(t + 1))

@table(u_nh(), u_nh())
def u_J(b: Nat, a: Nat) -> Real:
    return u_pf(u_hp(a), u_hp(b)) * ((-real(1)) ** (u_hl(b, 0) + u_hl(b, 1) + u_hl(b, 2)) * u_R(u_hp(a), u_hp(b), u_hl(a, 0) + u_hl(b, 0), u_hl(a, 1) + u_hl(b, 1), u_hl(a, 2) + u_hl(b, 2)))

def u_a1(b: Nat, i: Nat, j: Nat) -> Real:
    return sum(u_E(i, j, 0, t) * sum(u_E(i, j, 1, u) * sum(u_E(i, j, 2, v) * u_J(b, u_I(i, j, t, u, v)) for v in range(u_l(i, 2) + u_l(j, 2) + 1)) for u in range(u_l(i, 1) + u_l(j, 1) + 1)) for t in range(u_l(i, 0) + u_l(j, 0) + 1))

@table(u_nh(), u_nz())
def u_A1(b: Nat, z: Nat) -> Real:
    return u_a1(b, u_t1(z), u_t2(z))

@table(u_nh(), 7 + u_nv(), u_n())
def u_B1(b: Nat, p: Nat, j: Nat) -> Real:
    return sum(u_U(p, u_lo(p) + i) * u_A1(b, u_tr(u_lo(p) + i, j)) for i in range(u_ln(p)))

@table(u_nh(), u_mz())
def u_C1(b: Nat, z: Nat) -> Real:
    return sum(u_U(u_t2(z), u_lo(u_t2(z)) + j) * u_B1(b, u_t1(z), u_lo(u_t2(z)) + j) for j in range(u_ln(u_t2(z))))

def u_a2(b: Nat, i: Nat, j: Nat) -> Real:
    return sum(u_E(i, j, 0, t) * sum(u_E(i, j, 1, u) * sum(u_E(i, j, 2, v) * u_C1(u_I(i, j, t, u, v), b) for v in range(u_l(i, 2) + u_l(j, 2) + 1)) for u in range(u_l(i, 1) + u_l(j, 1) + 1)) for t in range(u_l(i, 0) + u_l(j, 0) + 1))

@table(u_mz(), u_nz())
def u_A2(b: Nat, z: Nat) -> Real:
    return u_a2(b, u_t1(z), u_t2(z))

@table(u_mz(), 7 + u_nv(), u_n())
def u_B2(b: Nat, p: Nat, j: Nat) -> Real:
    return sum(u_U(p, u_lo(p) + i) * u_A2(b, u_tr(u_lo(p) + i, j)) for i in range(u_ln(p)))

@table(u_mz(), u_mz())
def u_C2(b: Nat, z: Nat) -> Real:
    return sum(u_U(u_t2(z), u_lo(u_t2(z)) + j) * u_B2(b, u_t1(z), u_lo(u_t2(z)) + j) for j in range(u_ln(u_t2(z))))

@table(7 + u_nv(), 7 + u_nv())
def u_E2(p: Nat, q: Nat) -> Real:
    return sum(sum(u_C2(u_tr(p, q), u_tr(r, s)) * (u_W(p, q, r, s) - u_d(q, r) * u_D(p, s)) for s in range(7 + u_nv())) for r in range(7 + u_nv()))

@table(1)
def u_Et(z: Nat) -> Real:
    return sum(sum(u_Z(c) * u_Z(d) / sqrt((u_X(c, 0) - u_X(d, 0)) ** 2 + (u_X(c, 1) - u_X(d, 1)) ** 2 + (u_X(c, 2) - u_X(d, 2)) ** 2) for d in range(c)) for c in range(5)) * u_N(0) + sum(sum(u_h(p, q) * u_D(p, q) for q in range(7 + u_nv())) for p in range(7 + u_nv())) + sum(sum(u_E2(p, q) for q in range(7 + u_nv())) for p in range(7 + u_nv())) / 2

assert 0 < u_N(0)
assert u_Et(0) <= u_UB() * u_N(0)

def dl(a: Nat, b: Nat) -> Real:
    return real(1) if a==b else real(0)
def lw(a: Nat, b: Nat) -> Real:
    return real(1) if a==b else real(2)
def ghi(a: Real, c: Real, l: Real, r: Real) -> Real:
    return exp(-a*max(0,max(l-c,c-r))**2)
def glo(a: Real, c: Real, l: Real, r: Real) -> Real:
    return exp(-a*max(c-l,r-c)**2)
def gout(a: Real, c: Real, l: Real, r: Real) -> Real:
    return exp(-a*max(0,min(c-l,r-c))**2)
def gan(a: Real, s: Real) -> Real:
    return sqrt(pi)/2/sqrt(a)*erf(sqrt(a)*s)
def gin(a: Real, c: Real, l: Real, r: Real) -> Real:
    return gan(a,r-c)-gan(a,l-c)
def gph(a: Real, s: Real) -> Real:
    return s*gan(a,s)+exp(-a*s**2)/(2*a)

def J_rA() -> Nat: ...
def al_rA(i0: Nat) -> Real: ...
def ce_rA(i0: Nat) -> Nat: ...
def D_rA(i0: Nat) -> Real: ...
def ep_rA(i0: Nat) -> Real: ...
def et_rA(i0: Nat) -> Real: ...
def nw_rA() -> Nat: ...
def wA_rA(i0: Nat) -> Real: ...
def lse_rA(i0: Nat) -> Real: ...
def lsb_rA(i0: Nat, i1: Nat, i2: Nat) -> Real: ...
def bq_rA(i0: Nat, i1: Nat, i2: Nat) -> Real: ...
def c0_rA() -> Real: ...
def nm_rA() -> Nat: ...
def ra_rA(i0: Nat) -> Real: ...
def rc_rA(i0: Nat) -> Real: ...
def NR_rA() -> Nat: ...
def alpha_rA() -> Real: ...
def K_lxA(i0: Nat, i1: Nat) -> Real: ...
def T_lxA(i0: Nat, i1: Nat, i2: Nat) -> Real: ...
def n_lxA() -> Nat: ...
def ne_lxA() -> Nat: ...
def x_lxA(i0: Nat) -> Real: ...
def e_lxA(i0: Nat, i1: Nat) -> Real: ...
def gh_lxA(i0: Nat, i1: Nat, i2: Nat) -> Real: ...
def Z_lxA(i0: Nat, i1: Nat, i2: Nat) -> Real: ...
def D_lxA(i0: Nat) -> Real: ...
def lam_lxA(i0: Nat) -> Real: ...
def nr_lxA(i0: Nat) -> Real: ...
def kap_lxA() -> Real: ...
def md_lxA(i0: Nat, i1: Nat) -> Real: ...
def sg_exA(i0: Nat) -> Real: ...
def nc_qxA() -> Nat: ...
def M_qxA() -> Nat: ...
def N_qxA(i0: Nat) -> Nat: ...
def n_qxA(i0: Nat, i1: Nat) -> Nat: ...
def da_qxA(i0: Nat, i1: Nat, i2: Nat) -> Nat: ...
def db_qxA(i0: Nat, i1: Nat, i2: Nat) -> Nat: ...
def ps_qxA(i0: Nat, i1: Nat, i2: Nat) -> Nat: ...
def cl_qxA(i0: Nat, i1: Nat) -> Nat: ...
def C_qxA(i0: Nat, i1: Nat) -> Real: ...
def st_qxA(i0: Nat) -> Nat: ...
def ln_qxA(i0: Nat) -> Nat: ...
def K_lyA(i0: Nat, i1: Nat) -> Real: ...
def T_lyA(i0: Nat, i1: Nat, i2: Nat) -> Real: ...
def n_lyA() -> Nat: ...
def ne_lyA() -> Nat: ...
def x_lyA(i0: Nat) -> Real: ...
def e_lyA(i0: Nat, i1: Nat) -> Real: ...
def gh_lyA(i0: Nat, i1: Nat, i2: Nat) -> Real: ...
def Z_lyA(i0: Nat, i1: Nat, i2: Nat) -> Real: ...
def D_lyA(i0: Nat) -> Real: ...
def lam_lyA(i0: Nat) -> Real: ...
def nr_lyA(i0: Nat) -> Real: ...
def kap_lyA() -> Real: ...
def md_lyA(i0: Nat, i1: Nat) -> Real: ...
def sg_eyA(i0: Nat) -> Real: ...
def nc_qyA() -> Nat: ...
def M_qyA() -> Nat: ...
def N_qyA(i0: Nat) -> Nat: ...
def n_qyA(i0: Nat, i1: Nat) -> Nat: ...
def da_qyA(i0: Nat, i1: Nat, i2: Nat) -> Nat: ...
def db_qyA(i0: Nat, i1: Nat, i2: Nat) -> Nat: ...
def ps_qyA(i0: Nat, i1: Nat, i2: Nat) -> Nat: ...
def cl_qyA(i0: Nat, i1: Nat) -> Nat: ...
def C_qyA(i0: Nat, i1: Nat) -> Real: ...
def st_qyA(i0: Nat) -> Nat: ...
def ln_qyA(i0: Nat) -> Nat: ...
def K_lzA(i0: Nat, i1: Nat) -> Real: ...
def T_lzA(i0: Nat, i1: Nat, i2: Nat) -> Real: ...
def n_lzA() -> Nat: ...
def ne_lzA() -> Nat: ...
def x_lzA(i0: Nat) -> Real: ...
def e_lzA(i0: Nat, i1: Nat) -> Real: ...
def gh_lzA(i0: Nat, i1: Nat, i2: Nat) -> Real: ...
def Z_lzA(i0: Nat, i1: Nat, i2: Nat) -> Real: ...
def lam_lzA(i0: Nat) -> Real: ...
def nr_lzA(i0: Nat) -> Real: ...
def kap_lzA() -> Real: ...
def md_lzA(i0: Nat, i1: Nat) -> Real: ...
def sg_ezA(i0: Nat) -> Real: ...
def nc_qzA() -> Nat: ...
def M_qzA() -> Nat: ...
def N_qzA(i0: Nat) -> Nat: ...
def n_qzA(i0: Nat, i1: Nat) -> Nat: ...
def da_qzA(i0: Nat, i1: Nat, i2: Nat) -> Nat: ...
def db_qzA(i0: Nat, i1: Nat, i2: Nat) -> Nat: ...
def ps_qzA(i0: Nat, i1: Nat, i2: Nat) -> Nat: ...
def cl_qzA(i0: Nat, i1: Nat) -> Nat: ...
def C_qzA(i0: Nat, i1: Nat) -> Real: ...
def st_qzA(i0: Nat) -> Nat: ...
def ln_qzA(i0: Nat) -> Nat: ...
def ix_tA(i0: Nat) -> Nat: ...
def iy_tA(i0: Nat) -> Nat: ...
def iz_tA(i0: Nat) -> Nat: ...
def M_qA() -> Nat: ...
def N_qA(i0: Nat) -> Nat: ...
def n_qA(i0: Nat, i1: Nat) -> Nat: ...
def da_qA(i0: Nat, i1: Nat, i2: Nat) -> Nat: ...
def db_qA(i0: Nat, i1: Nat, i2: Nat) -> Nat: ...
def ps_qA(i0: Nat, i1: Nat, i2: Nat) -> Nat: ...
def cl_qA(i0: Nat, i1: Nat) -> Nat: ...
def C_qA(i0: Nat, i1: Nat) -> Real: ...
def st_qA(i0: Nat) -> Nat: ...
def ln_qA(i0: Nat) -> Nat: ...
def NP_A() -> Nat: ...
def m1_oA(i0: Nat, i1: Nat) -> Real: ...
def bu_oA(i0: Nat) -> Nat: ...
def ob_oA(i0: Nat) -> Nat: ...
def pl_oA(i0: Nat) -> Nat: ...
def iv_oA(i0: Nat, i1: Nat) -> Nat: ...
def sz_oA(i0: Nat) -> Nat: ...
def Wd_A(i0: Nat) -> Real: ...
def wo_A(i0: Nat) -> Nat: ...
def N_bA() -> Nat: ...
def sz_bA(i0: Nat) -> Nat: ...
def pa_bA(i0: Nat, i1: Nat) -> Nat: ...
def pb_bA(i0: Nat, i1: Nat) -> Nat: ...
def ps_bA(i0: Nat, i1: Nat, i2: Nat) -> Nat: ...
def sg_bA(i0: Nat) -> Real: ...
def Fd_A(i0: Nat, i1: Nat) -> Nat: ...
def o1_A(i0: Nat, i1: Nat) -> Nat: ...
def o2_A(i0: Nat, i1: Nat) -> Nat: ...
def r1_A(i0: Nat, i1: Nat) -> Nat: ...
def s1_A(i0: Nat, i1: Nat) -> Real: ...
def s2_A(i0: Nat, i1: Nat) -> Real: ...
def blk_sA(i0: Nat, i1: Nat) -> Nat: ...
def rk_sA(i0: Nat, i1: Nat) -> Nat: ...
def nu_sA() -> Real: ...
def de_sA() -> Real: ...
def t_rA() -> Real:
    return 0.375
def Zc_rA(c: Nat) -> Real:
    return real(4) if c == 0 else (real(7) if c == 1 else real(1))
def zc_rA(c: Nat) -> Real:
    return t_rA() * (-1.811 if c == 0 else (1.036 if c == 1 else (-4.321 if c == 2 else 2.158)))
def yc_rA(c: Nat) -> Real:
    return t_rA() * (-1.559 if c == 3 else (1.559 if c == 4 else real(0)))
def ct_rA(v: Nat) -> Nat:
    return 3 if v == 4 else v
def d2_rA(v: Nat, u: Nat) -> Real:
    return (yc_rA(v) - yc_rA(u))**2 + (zc_rA(v) - zc_rA(u))**2
def se_rA(k: Nat) -> Real:
    return exp(lse_rA(k))
def sb_rA(k: Nat, c: Nat, s: Nat) -> Real:
    return exp(lsb_rA(k, c, s))
@table(nw_rA())
def wa_rA(k: Nat) -> Real:
    return 1 / (se_rA(k) + se_rA(k))
def ck_rA(k: Nat) -> Real:
    return wA_rA(k) * sqrt(se_rA(k) + se_rA(k))**3
@table(nw_rA(), 4, 2)
def pa_rA(k: Nat, c: Nat, s: Nat) -> Real:
    return 1 / (se_rA(k) + sb_rA(k, c, s))
@table(nw_rA(), 4, 2)
def pc_rA(k: Nat, c: Nat, s: Nat) -> Real:
    return ck_rA(k) * bq_rA(k, c, s) / sqrt(se_rA(k) + sb_rA(k, c, s))**3
def sf_rA(k: Nat) -> Real:
    return sum(bq_rA(k, ct_rA(v), s) * (exp(-d2_rA(v, u) / (sb_rA(k, ct_rA(v), s) + sb_rA(k, ct_rA(u), r))) / sqrt(sb_rA(k, ct_rA(v), s) + sb_rA(k, ct_rA(u), r))**3) * bq_rA(k, ct_rA(u), r) for v in range(5) for s in range(2) for u in range(5) for r in range(2))
def vnn_rA() -> Real:
    return sum((Zc_rA(ct_rA(v)) * Zc_rA(ct_rA(u)) / sqrt(d2_rA(v, u)) if v < u else real(0)) for v in range(5) for u in range(5))
def cs0_rA() -> Real:
    return vnn_rA() - 91 * c0_rA() - sum(7 * wA_rA(k) + ck_rA(k) * sf_rA(k) / 2 for k in range(nw_rA()))
def cst_rA() -> Real:
    return cs0_rA() - 14 * sum(ep_rA(ct_rA(v)) for v in range(5))
@table(NR_rA() + 1)
def rg_rA(i: Nat) -> Real:
    return (real(i) / real(NR_rA()))**2 / abs(2.001 - 2 * real(i) / real(NR_rA()))
def wG_rA(x: Real) -> Real:
    return sum(wA_rA(k) * exp(-wa_rA(k) * x) for k in range(nw_rA()))
def Bg_rA(c: Nat, x: Real) -> Real:
    return sum(pc_rA(k, c, s) * exp(-pa_rA(k, c, s) * x) for k in range(nw_rA()) for s in range(2))
def Ag_rA(c: Nat, x: Real) -> Real:
    return sum((D_rA(j) * exp(-al_rA(j) * x) if ce_rA(j) == c else real(0)) for j in range(J_rA())) / (real(2) if c == 3 else real(1))
def Rg_rA(x: Real) -> Real:
    return sum(rc_rA(m) * exp(-ra_rA(m) * x) for m in range(nm_rA()))
def Rl_rA(x: Real, d: Real) -> Real:
    return Rg_rA(x) - d * abs(sum(rc_rA(m) * ra_rA(m) * exp(-ra_rA(m) * x) for m in range(nm_rA()))) - sum(abs(rc_rA(m)) * exp(-ra_rA(m) * x) * (ra_rA(m) * d)**2 for m in range(nm_rA()))
def Rt_rA(x: Real) -> Real:
    return sum((rc_rA(m) if m == 0 else -abs(rc_rA(m)) * exp(-ra_rA(m) * x)) for m in range(nm_rA()))
@table(NR_rA())
def wl_rA(i: Nat) -> Real:
    return 1 / rg_rA(i + 1) - wG_rA(rg_rA(i)**2) + c0_rA()
assert all(0 <= al_rA(j) and 0 <= D_rA(j) and ce_rA(j) < 4 for j in range(J_rA()))
assert all(0 <= wA_rA(k) for k in range(nw_rA()))
assert all(0 <= bq_rA(k, c, s) for k in range(nw_rA()) for c in range(4) for s in range(2))
assert all(0 <= ep_rA(c) and 0 <= et_rA(c) and Zc_rA(c) <= ep_rA(c) * rg_rA(NR_rA()) for c in range(4))
assert all(rg_rA(i + 1) * Zc_rA(c) <= et_rA(c) or (0 < rg_rA(i) and Zc_rA(c) / rg_rA(i) <= Ag_rA(c, rg_rA(i + 1)**2) + Bg_rA(c, rg_rA(i + 1)**2) + ep_rA(c) + et_rA(c) / rg_rA(i + 1)**2) for i in range(NR_rA()) for c in range(4))
assert all(0 <= ra_rA(m) for m in range(nm_rA()))
assert all(0 < wl_rA(i) and 1 <= Rl_rA(rg_rA(i)**2, rg_rA(i + 1)**2 - rg_rA(i)**2) * wl_rA(i) for i in range(NR_rA()))
assert ra_rA(0) == 0 and 0 < c0_rA() - wG_rA(rg_rA(NR_rA())**2) and 1 <= Rt_rA(rg_rA(NR_rA())**2) * (c0_rA() - wG_rA(rg_rA(NR_rA())**2))
assert alpha_rA() + 4 * sum(et_rA(ct_rA(v)) for v in range(5)) <= 1 / 2


def ca_lxA(j: Nat) -> Real:
    return real(0)
def cb_lxA(j: Nat) -> Real:
    return real(0)
def mi_lxA(j: Nat, k: Nat) -> Real:
    return -md_lxA(j,k)/4
@table(J_rA(), n_lxA(), ne_lxA())
def chi_lxA(j: Nat, k: Nat, a: Nat) -> Real:
    return e_lxA(k,a)+sum(K_lxA(k,r)*T_lxA(j,r,a) for r in range(20))
@table(n_lxA())
def hh_lxA(k: Nat) -> Real:
    return x_lxA(k+1)-x_lxA(k)
@table(J_rA(), n_lxA())
def hi_lxA(j: Nat, k: Nat) -> Real:
    return (ghi(al_rA(j),ca_lxA(j),x_lxA(k),x_lxA(k+1))+ghi(al_rA(j),cb_lxA(j),x_lxA(k),x_lxA(k+1)))/2
@table(J_rA(), n_lxA())
def de_lxA(j: Nat, k: Nat) -> Real:
    return (hi_lxA(j,k)-(glo(al_rA(j),ca_lxA(j),x_lxA(k),x_lxA(k+1))+glo(al_rA(j),cb_lxA(j),x_lxA(k),x_lxA(k+1)))/2)/2
@table(J_rA(), n_lxA())
def G_lxA(j: Nat, k: Nat) -> Real:
    return (gin(al_rA(j),ca_lxA(j),x_lxA(k),x_lxA(k+1))+gin(al_rA(j),cb_lxA(j),x_lxA(k),x_lxA(k+1)))/2+de_lxA(j,k)*exp(mi_lxA(j,k))*hh_lxA(k)
def be_lxA(j: Nat, k: Nat) -> Real:
    return (hi_lxA(j,k)+de_lxA(j,k)/exp(mi_lxA(j,k)))*hh_lxA(k)**2/8
@table(n_lxA())
def th_lxA(k: Nat) -> Real:
    return alpha_rA()-sum(D_lxA(j)*be_lxA(j,k) for j in range(J_rA()))
@table(n_lxA()-1)
def w_lxA(k: Nat) -> Real:
    return 1/(hh_lxA(k)/2/th_lxA(k)+hh_lxA(k+1)/2/th_lxA(k+1))
def gam_lxA(j: Nat) -> Real:
    return (gout(al_rA(j),ca_lxA(j),x_lxA(0),x_lxA(n_lxA()))+gout(al_rA(j),cb_lxA(j),x_lxA(0),x_lxA(n_lxA())))/2
@table(1)
def kp_lxA(o: Nat) -> Real:
    return kap_lxA()-sum(D_lxA(j)*gam_lxA(j) for j in range(J_rA()))
@table(n_lxA(), ne_lxA())
def eh_lxA(k: Nat, a: Nat) -> Real:
    return e_lxA(k,a)*hh_lxA(k)
@table(J_rA(), n_lxA(), ne_lxA())
def Gc_lxA(j: Nat, k: Nat, a: Nat) -> Real:
    return G_lxA(j,k)*chi_lxA(j,k,a)
@table(J_rA(), ne_lxA(), ne_lxA())
def X_lxA(j: Nat, a: Nat, b: Nat) -> Real:
    return sum(chi_lxA(j,k,a)*Gc_lxA(j,k,b) for k in range(n_lxA()))
@table(n_lxA(), J_rA(), ne_lxA())
def B_lxA(k: Nat, j: Nat, a: Nat) -> Real:
    return Gc_lxA(j,k,a)-sum(eh_lxA(k,b)*X_lxA(j,b,a) for b in range(ne_lxA()))
@table(n_lxA(), J_rA(), ne_lxA())
def BZ_lxA(k: Nat, j: Nat, a: Nat) -> Real:
    return sum(B_lxA(k,j,b)*Z_lxA(j,b,a) for b in range(ne_lxA()))
@table(n_lxA(), ne_lxA())
def F_lxA(k: Nat, a: Nat) -> Real:
    return sum(D_lxA(j)*(B_lxA(k,j,a)+Gc_lxA(j,k,a)) for j in range(J_rA()))-lam_lxA(a)*eh_lxA(k,a)
def big_lxA(k: Nat, l: Nat) -> Real:
    return ((w_lxA(k) if k+1<n_lxA() else 0)+(w_lxA(k-1) if 0<k else 0)+kp_lxA(0)*hh_lxA(k)-sum(D_lxA(j)*G_lxA(j,k) for j in range(J_rA())) if k==l else 0)-(2*w_lxA(k) if k+1==l else 0)+sum(eh_lxA(k,a)*F_lxA(l,a) for a in range(ne_lxA()))-(lw(k,l)*sum(D_lxA(j)*sum(BZ_lxA(k,j,a)*B_lxA(l,j,a) for a in range(ne_lxA())) for j in range(J_rA())) if l<=k else 0)
assert 0<n_lxA() and 0<=kp_lxA(0) and 0<=alpha_rA()
assert all(0<hh_lxA(k) and 0<th_lxA(k) for k in range(n_lxA()))
assert all(0<al_rA(j) and 0<=D_lxA(j) and 0<=nr_lxA(j) for j in range(J_rA()))
assert all(psd(ne_lxA()+ne_lxA(), lambda a,b: (gh_lxA(j,a,b)-X_lxA(j,a,b) if b<ne_lxA() else dl(a,b-ne_lxA())) if a<ne_lxA() else (dl(b,a-ne_lxA()) if b<ne_lxA() else Z_lxA(j,a-ne_lxA(),b-ne_lxA()))) for j in range(J_rA()))
assert all(psd(ne_lxA(), lambda a,b: gh_lxA(j,a,b)) and psd(ne_lxA(), lambda a,b: nr_lxA(j)*dl(a,b)-gh_lxA(j,a,b)) for j in range(J_rA()))
assert psd(n_lxA(), lambda k,l: big_lxA(k,l))
assert psd(ne_lxA(), lambda a,b: dl(a,b)-sum(e_lxA(k,a)*eh_lxA(k,b) for k in range(n_lxA())))
assert all(Z_lxA(j,a,b)==Z_lxA(j,b,a) and gh_lxA(j,a,b)==gh_lxA(j,b,a) for j in range(J_rA()) for a in range(ne_lxA()) for b in range(ne_lxA()))


def N_exA() -> Nat:
    return N_qxA(0)
def n0_exA(c: Nat) -> Nat:
    return n_qxA(0,c)
def da_exA(c: Nat, v: Nat) -> Nat:
    return da_qxA(0,c,v)
def db_exA(c: Nat, v: Nat) -> Nat:
    return db_qxA(0,c,v)
@table(nm_rA(), n_lxA()+1, n_lxA()+1)
def gp_exA(m: Nat, k: Nat, l: Nat) -> Real:
    return gph(ra_rA(m), x_lxA(k)-x_lxA(l)) if 0 < m and l <= k+1 else real(0)
def K0_exA(m: Nat, k: Nat, l: Nat) -> Real:
    return gp_exA(m, k+1, l)-gp_exA(m, k+1, l+1)-(gp_exA(m, k, l)-gp_exA(m, k, l+1)) if 0 < m else (x_lxA(k+1)-x_lxA(k))*(x_lxA(l+1)-x_lxA(l))
@table(nm_rA(), n_lxA(), n_lxA())
def K_exA(m: Nat, k: Nat, l: Nat) -> Real:
    return K0_exA(m, k, l) if l <= k else K0_exA(m, l, k)
@table(nc_qxA(), N_exA(), n_lxA())
def ro_exA(c: Nat, v: Nat, k: Nat) -> Real:
    return e_lxA(k, da_exA(c, v))*e_lxA(k, db_exA(c, v))
@table(nm_rA(), nc_qxA(), N_exA(), n_lxA())
def KR_exA(m: Nat, c: Nat, v: Nat, k: Nat) -> Real:
    return sum(ro_exA(c, v, l)*K_exA(m, k, l) for l in range(n_lxA())) if v < n0_exA(c) else real(0)
def S_exA(c: Nat, u: Nat, v: Nat, m: Nat) -> Real:
    return sum(ro_exA(c, v, k)*KR_exA(m, c, u, k) for k in range(n_lxA()))
@table(ne_lxA(), ne_lxA())
def ov_exA(a: Nat, b: Nat) -> Real:
    return sum(e_lxA(k, a)*e_lxA(k, b)*(x_lxA(k+1)-x_lxA(k)) for k in range(n_lxA()))
assert ra_rA(0) == 0 and all(m == 0 or 0 < ra_rA(m) for m in range(nm_rA()))
assert nc_qxA() == 1 or (nc_qxA() == 2 and all(x_lxA(n_lxA()-k) == -x_lxA(k) for k in range(n_lxA()+1)) and all(e_lxA(n_lxA()-1-k, a) == sg_exA(a)*e_lxA(k, a) for a in range(ne_lxA()) for k in range(n_lxA())) and all(da_exA(c, v) < ne_lxA() and db_exA(c, v) < ne_lxA() and sg_exA(da_exA(c, v))*sg_exA(db_exA(c, v)) == 1-2*real(c) for c in range(nc_qxA()) for v in range(n0_exA(c))))


def fd_qxA(K: Nat, u: Nat, v: Nat) -> Nat:
    return (v-u if 2*(v-u) <= K else K-(v-u)) if u <= v else (u-v if 2*(u-v) <= K else K-(u-v))
def fv_qxA(K: Nat, u: Nat, v: Nat) -> Nat:
    return (u if 2*(v-u) <= K else v) if u <= v else (v if 2*(u-v) <= K else u)
def fw_qxA(K: Nat, v: Nat, d: Nat) -> Nat:
    return v+d if v+d < K else v+d-K
@table(nc_qxA(), N_qxA(0), N_qxA(0)//2+1, nm_rA())
def T_qxA(c: Nat, v: Nat, d: Nat, m: Nat) -> Real:
    return S_exA(c, v, fw_qxA(n_qxA(0, c), v, d), m) if v < n_qxA(0, c) and 2*d <= n_qxA(0, c) else real(0)
def A0_qxA(K: Nat, c: Nat, u: Nat, v: Nat, m: Nat) -> Real:
    return T_qxA(c, fv_qxA(K, u, v), fd_qxA(K, u, v), m)
def s1_qxA(K: Nat, c: Nat, i: Nat, q: Nat, o: Nat, u: Nat, m: Nat) -> Real:
    return sum(C_qxA(q, k)*A0_qxA(K, c, ps_qxA(0, i, o+k), u, m) for k in range(ln_qxA(q)))
@table(nc_qxA(), N_qxA(0), N_qxA(1), nm_rA())
def A1_qxA(c: Nat, u: Nat, w: Nat, m: Nat) -> Real:
    return s1_qxA(n_qxA(0, c), c, da_qxA(1, c, w), db_qxA(1, c, w), st_qxA(db_qxA(1, c, w)), u, m) if w < n_qxA(1, c) and u < n_qxA(0, c) else real(0)
def s2_qxA(c: Nat, p: Nat, q: Nat, o: Nat, u: Nat, m: Nat) -> Real:
    return sum(C_qxA(p, k)*A1_qxA(c, u, ps_qxA(1, o+k, q), m) for k in range(ln_qxA(p)))
@table(nc_qxA(), N_qxA(0), N_qxA(2), nm_rA())
def A2_qxA(c: Nat, u: Nat, w: Nat, m: Nat) -> Real:
    return s2_qxA(c, da_qxA(2, c, w), db_qxA(2, c, w), st_qxA(da_qxA(2, c, w)), u, m) if w < n_qxA(2, c) and u < n_qxA(0, c) else real(0)
def s3_qxA(c: Nat, i: Nat, q: Nat, o: Nat, u: Nat, m: Nat) -> Real:
    return sum(C_qxA(q, k)*A2_qxA(c, ps_qxA(0, i, o+k), u, m) for k in range(ln_qxA(q)))
@table(nc_qxA(), N_qxA(2), N_qxA(1), nm_rA())
def A3_qxA(c: Nat, u: Nat, w: Nat, m: Nat) -> Real:
    return s3_qxA(c, da_qxA(1, c, w), db_qxA(1, c, w), st_qxA(db_qxA(1, c, w)), u, m) if w < n_qxA(1, c) and u < n_qxA(2, c) else real(0)
def s4_qxA(c: Nat, p: Nat, q: Nat, o: Nat, u: Nat, m: Nat) -> Real:
    return sum(C_qxA(p, k)*A3_qxA(c, u, ps_qxA(1, o+k, q), m) for k in range(ln_qxA(p)))
def s5_qxA(c: Nat, u: Nat, w: Nat, m: Nat) -> Real:
    return s4_qxA(c, da_qxA(2, c, w), db_qxA(2, c, w), st_qxA(da_qxA(2, c, w)), u, m)
@table(nc_qxA(), N_qxA(2), N_qxA(2)//2+1, nm_rA())
def A4_qxA(c: Nat, v: Nat, d: Nat, m: Nat) -> Real:
    return s5_qxA(c, v, fw_qxA(n_qxA(2, c), v, d), m) if v < n_qxA(2, c) and 2*d <= n_qxA(2, c) else real(0)
def A5_qxA(K: Nat, c: Nat, u: Nat, v: Nat, m: Nat) -> Real:
    return A4_qxA(c, fv_qxA(K, u, v), fd_qxA(K, u, v), m)
def O_qxA(c: Nat, u: Nat, v: Nat, m: Nat) -> Real:
    return A5_qxA(n_qxA(2, c), c, u, v, m)
def i1_qxA(c: Nat, w: Nat, k: Nat) -> Nat:
    return ps_qxA(0, da_qxA(1, c, w), st_qxA(db_qxA(1, c, w))+k)
def i2_qxA(c: Nat, w: Nat, k: Nat) -> Nat:
    return ps_qxA(1, st_qxA(da_qxA(2, c, w))+k, db_qxA(2, c, w))
assert all(i1_qxA(c, w, k) < n_qxA(0, c) and ((da_qxA(0, c, i1_qxA(c, w, k)) == da_qxA(1, c, w) and db_qxA(0, c, i1_qxA(c, w, k)) == st_qxA(db_qxA(1, c, w))+k) or (db_qxA(0, c, i1_qxA(c, w, k)) == da_qxA(1, c, w) and da_qxA(0, c, i1_qxA(c, w, k)) == st_qxA(db_qxA(1, c, w))+k)) for c in range(nc_qxA()) for w in range(n_qxA(1, c)) for k in range(ln_qxA(db_qxA(1, c, w))))
assert all(i2_qxA(c, w, k) < n_qxA(1, c) and da_qxA(1, c, i2_qxA(c, w, k)) == st_qxA(da_qxA(2, c, w))+k and db_qxA(1, c, i2_qxA(c, w, k)) == db_qxA(2, c, w) for c in range(nc_qxA()) for w in range(n_qxA(2, c)) for k in range(ln_qxA(da_qxA(2, c, w))))
assert all(cl_qxA(p, q) < nc_qxA() and ps_qxA(2, p, q) < n_qxA(2, cl_qxA(p, q)) and ((da_qxA(2, cl_qxA(p, q), ps_qxA(2, p, q)) == p and db_qxA(2, cl_qxA(p, q), ps_qxA(2, p, q)) == q) or (db_qxA(2, cl_qxA(p, q), ps_qxA(2, p, q)) == p and da_qxA(2, cl_qxA(p, q), ps_qxA(2, p, q)) == q)) for p in range(M_qxA()) for q in range(M_qxA()))


def ca_lyA(j: Nat) -> Real:
    return yc_rA(ce_rA(j))
def cb_lyA(j: Nat) -> Real:
    return -yc_rA(ce_rA(j))
def mi_lyA(j: Nat, k: Nat) -> Real:
    return -md_lyA(j,k)/4
@table(J_rA(), n_lyA(), ne_lyA())
def chi_lyA(j: Nat, k: Nat, a: Nat) -> Real:
    return e_lyA(k,a)+sum(K_lyA(k,r)*T_lyA(j,r,a) for r in range(23))
@table(n_lyA())
def hh_lyA(k: Nat) -> Real:
    return x_lyA(k+1)-x_lyA(k)
@table(J_rA(), n_lyA())
def hi_lyA(j: Nat, k: Nat) -> Real:
    return (ghi(al_rA(j),ca_lyA(j),x_lyA(k),x_lyA(k+1))+ghi(al_rA(j),cb_lyA(j),x_lyA(k),x_lyA(k+1)))/2
@table(J_rA(), n_lyA())
def de_lyA(j: Nat, k: Nat) -> Real:
    return (hi_lyA(j,k)-(glo(al_rA(j),ca_lyA(j),x_lyA(k),x_lyA(k+1))+glo(al_rA(j),cb_lyA(j),x_lyA(k),x_lyA(k+1)))/2)/2
@table(J_rA(), n_lyA())
def G_lyA(j: Nat, k: Nat) -> Real:
    return (gin(al_rA(j),ca_lyA(j),x_lyA(k),x_lyA(k+1))+gin(al_rA(j),cb_lyA(j),x_lyA(k),x_lyA(k+1)))/2+de_lyA(j,k)*exp(mi_lyA(j,k))*hh_lyA(k)
def be_lyA(j: Nat, k: Nat) -> Real:
    return (hi_lyA(j,k)+de_lyA(j,k)/exp(mi_lyA(j,k)))*hh_lyA(k)**2/8
@table(n_lyA())
def th_lyA(k: Nat) -> Real:
    return alpha_rA()-sum(D_lyA(j)*be_lyA(j,k) for j in range(J_rA()))
@table(n_lyA()-1)
def w_lyA(k: Nat) -> Real:
    return 1/(hh_lyA(k)/2/th_lyA(k)+hh_lyA(k+1)/2/th_lyA(k+1))
def gam_lyA(j: Nat) -> Real:
    return (gout(al_rA(j),ca_lyA(j),x_lyA(0),x_lyA(n_lyA()))+gout(al_rA(j),cb_lyA(j),x_lyA(0),x_lyA(n_lyA())))/2
@table(1)
def kp_lyA(o: Nat) -> Real:
    return kap_lyA()-sum(D_lyA(j)*gam_lyA(j) for j in range(J_rA()))
@table(n_lyA(), ne_lyA())
def eh_lyA(k: Nat, a: Nat) -> Real:
    return e_lyA(k,a)*hh_lyA(k)
@table(J_rA(), n_lyA(), ne_lyA())
def Gc_lyA(j: Nat, k: Nat, a: Nat) -> Real:
    return G_lyA(j,k)*chi_lyA(j,k,a)
@table(J_rA(), ne_lyA(), ne_lyA())
def X_lyA(j: Nat, a: Nat, b: Nat) -> Real:
    return sum(chi_lyA(j,k,a)*Gc_lyA(j,k,b) for k in range(n_lyA()))
@table(n_lyA(), J_rA(), ne_lyA())
def B_lyA(k: Nat, j: Nat, a: Nat) -> Real:
    return Gc_lyA(j,k,a)-sum(eh_lyA(k,b)*X_lyA(j,b,a) for b in range(ne_lyA()))
@table(n_lyA(), J_rA(), ne_lyA())
def BZ_lyA(k: Nat, j: Nat, a: Nat) -> Real:
    return sum(B_lyA(k,j,b)*Z_lyA(j,b,a) for b in range(ne_lyA()))
@table(n_lyA(), ne_lyA())
def F_lyA(k: Nat, a: Nat) -> Real:
    return sum(D_lyA(j)*(B_lyA(k,j,a)+Gc_lyA(j,k,a)) for j in range(J_rA()))-lam_lyA(a)*eh_lyA(k,a)
def big_lyA(k: Nat, l: Nat) -> Real:
    return ((w_lyA(k) if k+1<n_lyA() else 0)+(w_lyA(k-1) if 0<k else 0)+kp_lyA(0)*hh_lyA(k)-sum(D_lyA(j)*G_lyA(j,k) for j in range(J_rA())) if k==l else 0)-(2*w_lyA(k) if k+1==l else 0)+sum(eh_lyA(k,a)*F_lyA(l,a) for a in range(ne_lyA()))-(lw(k,l)*sum(D_lyA(j)*sum(BZ_lyA(k,j,a)*B_lyA(l,j,a) for a in range(ne_lyA())) for j in range(J_rA())) if l<=k else 0)
assert 0<n_lyA() and 0<=kp_lyA(0) and 0<=alpha_rA()
assert all(0<hh_lyA(k) and 0<th_lyA(k) for k in range(n_lyA()))
assert all(0<al_rA(j) and 0<=D_lyA(j) and 0<=nr_lyA(j) for j in range(J_rA()))
assert all(psd(ne_lyA()+ne_lyA(), lambda a,b: (gh_lyA(j,a,b)-X_lyA(j,a,b) if b<ne_lyA() else dl(a,b-ne_lyA())) if a<ne_lyA() else (dl(b,a-ne_lyA()) if b<ne_lyA() else Z_lyA(j,a-ne_lyA(),b-ne_lyA()))) for j in range(J_rA()))
assert all(psd(ne_lyA(), lambda a,b: gh_lyA(j,a,b)) and psd(ne_lyA(), lambda a,b: nr_lyA(j)*dl(a,b)-gh_lyA(j,a,b)) for j in range(J_rA()))
assert psd(n_lyA(), lambda k,l: big_lyA(k,l))
assert psd(ne_lyA(), lambda a,b: dl(a,b)-sum(e_lyA(k,a)*eh_lyA(k,b) for k in range(n_lyA())))
assert all(Z_lyA(j,a,b)==Z_lyA(j,b,a) and gh_lyA(j,a,b)==gh_lyA(j,b,a) for j in range(J_rA()) for a in range(ne_lyA()) for b in range(ne_lyA()))


def N_eyA() -> Nat:
    return N_qyA(0)
def n0_eyA(c: Nat) -> Nat:
    return n_qyA(0,c)
def da_eyA(c: Nat, v: Nat) -> Nat:
    return da_qyA(0,c,v)
def db_eyA(c: Nat, v: Nat) -> Nat:
    return db_qyA(0,c,v)
@table(nm_rA(), n_lyA()+1, n_lyA()+1)
def gp_eyA(m: Nat, k: Nat, l: Nat) -> Real:
    return gph(ra_rA(m), x_lyA(k)-x_lyA(l)) if 0 < m and l <= k+1 else real(0)
def K0_eyA(m: Nat, k: Nat, l: Nat) -> Real:
    return gp_eyA(m, k+1, l)-gp_eyA(m, k+1, l+1)-(gp_eyA(m, k, l)-gp_eyA(m, k, l+1)) if 0 < m else (x_lyA(k+1)-x_lyA(k))*(x_lyA(l+1)-x_lyA(l))
@table(nm_rA(), n_lyA(), n_lyA())
def K_eyA(m: Nat, k: Nat, l: Nat) -> Real:
    return K0_eyA(m, k, l) if l <= k else K0_eyA(m, l, k)
@table(nc_qyA(), N_eyA(), n_lyA())
def ro_eyA(c: Nat, v: Nat, k: Nat) -> Real:
    return e_lyA(k, da_eyA(c, v))*e_lyA(k, db_eyA(c, v))
@table(nm_rA(), nc_qyA(), N_eyA(), n_lyA())
def KR_eyA(m: Nat, c: Nat, v: Nat, k: Nat) -> Real:
    return sum(ro_eyA(c, v, l)*K_eyA(m, k, l) for l in range(n_lyA())) if v < n0_eyA(c) else real(0)
def S_eyA(c: Nat, u: Nat, v: Nat, m: Nat) -> Real:
    return sum(ro_eyA(c, v, k)*KR_eyA(m, c, u, k) for k in range(n_lyA()))
@table(ne_lyA(), ne_lyA())
def ov_eyA(a: Nat, b: Nat) -> Real:
    return sum(e_lyA(k, a)*e_lyA(k, b)*(x_lyA(k+1)-x_lyA(k)) for k in range(n_lyA()))
assert ra_rA(0) == 0 and all(m == 0 or 0 < ra_rA(m) for m in range(nm_rA()))
assert nc_qyA() == 1 or (nc_qyA() == 2 and all(x_lyA(n_lyA()-k) == -x_lyA(k) for k in range(n_lyA()+1)) and all(e_lyA(n_lyA()-1-k, a) == sg_eyA(a)*e_lyA(k, a) for a in range(ne_lyA()) for k in range(n_lyA())) and all(da_eyA(c, v) < ne_lyA() and db_eyA(c, v) < ne_lyA() and sg_eyA(da_eyA(c, v))*sg_eyA(db_eyA(c, v)) == 1-2*real(c) for c in range(nc_qyA()) for v in range(n0_eyA(c))))


def fd_qyA(K: Nat, u: Nat, v: Nat) -> Nat:
    return (v-u if 2*(v-u) <= K else K-(v-u)) if u <= v else (u-v if 2*(u-v) <= K else K-(u-v))
def fv_qyA(K: Nat, u: Nat, v: Nat) -> Nat:
    return (u if 2*(v-u) <= K else v) if u <= v else (v if 2*(u-v) <= K else u)
def fw_qyA(K: Nat, v: Nat, d: Nat) -> Nat:
    return v+d if v+d < K else v+d-K
@table(nc_qyA(), N_qyA(0), N_qyA(0)//2+1, nm_rA())
def T_qyA(c: Nat, v: Nat, d: Nat, m: Nat) -> Real:
    return S_eyA(c, v, fw_qyA(n_qyA(0, c), v, d), m) if v < n_qyA(0, c) and 2*d <= n_qyA(0, c) else real(0)
def A0_qyA(K: Nat, c: Nat, u: Nat, v: Nat, m: Nat) -> Real:
    return T_qyA(c, fv_qyA(K, u, v), fd_qyA(K, u, v), m)
def s1_qyA(K: Nat, c: Nat, i: Nat, q: Nat, o: Nat, u: Nat, m: Nat) -> Real:
    return sum(C_qyA(q, k)*A0_qyA(K, c, ps_qyA(0, i, o+k), u, m) for k in range(ln_qyA(q)))
@table(nc_qyA(), N_qyA(0), N_qyA(1), nm_rA())
def A1_qyA(c: Nat, u: Nat, w: Nat, m: Nat) -> Real:
    return s1_qyA(n_qyA(0, c), c, da_qyA(1, c, w), db_qyA(1, c, w), st_qyA(db_qyA(1, c, w)), u, m) if w < n_qyA(1, c) and u < n_qyA(0, c) else real(0)
def s2_qyA(c: Nat, p: Nat, q: Nat, o: Nat, u: Nat, m: Nat) -> Real:
    return sum(C_qyA(p, k)*A1_qyA(c, u, ps_qyA(1, o+k, q), m) for k in range(ln_qyA(p)))
@table(nc_qyA(), N_qyA(0), N_qyA(2), nm_rA())
def A2_qyA(c: Nat, u: Nat, w: Nat, m: Nat) -> Real:
    return s2_qyA(c, da_qyA(2, c, w), db_qyA(2, c, w), st_qyA(da_qyA(2, c, w)), u, m) if w < n_qyA(2, c) and u < n_qyA(0, c) else real(0)
def s3_qyA(c: Nat, i: Nat, q: Nat, o: Nat, u: Nat, m: Nat) -> Real:
    return sum(C_qyA(q, k)*A2_qyA(c, ps_qyA(0, i, o+k), u, m) for k in range(ln_qyA(q)))
@table(nc_qyA(), N_qyA(2), N_qyA(1), nm_rA())
def A3_qyA(c: Nat, u: Nat, w: Nat, m: Nat) -> Real:
    return s3_qyA(c, da_qyA(1, c, w), db_qyA(1, c, w), st_qyA(db_qyA(1, c, w)), u, m) if w < n_qyA(1, c) and u < n_qyA(2, c) else real(0)
def s4_qyA(c: Nat, p: Nat, q: Nat, o: Nat, u: Nat, m: Nat) -> Real:
    return sum(C_qyA(p, k)*A3_qyA(c, u, ps_qyA(1, o+k, q), m) for k in range(ln_qyA(p)))
def s5_qyA(c: Nat, u: Nat, w: Nat, m: Nat) -> Real:
    return s4_qyA(c, da_qyA(2, c, w), db_qyA(2, c, w), st_qyA(da_qyA(2, c, w)), u, m)
@table(nc_qyA(), N_qyA(2), N_qyA(2)//2+1, nm_rA())
def A4_qyA(c: Nat, v: Nat, d: Nat, m: Nat) -> Real:
    return s5_qyA(c, v, fw_qyA(n_qyA(2, c), v, d), m) if v < n_qyA(2, c) and 2*d <= n_qyA(2, c) else real(0)
def A5_qyA(K: Nat, c: Nat, u: Nat, v: Nat, m: Nat) -> Real:
    return A4_qyA(c, fv_qyA(K, u, v), fd_qyA(K, u, v), m)
def O_qyA(c: Nat, u: Nat, v: Nat, m: Nat) -> Real:
    return A5_qyA(n_qyA(2, c), c, u, v, m)
def i1_qyA(c: Nat, w: Nat, k: Nat) -> Nat:
    return ps_qyA(0, da_qyA(1, c, w), st_qyA(db_qyA(1, c, w))+k)
def i2_qyA(c: Nat, w: Nat, k: Nat) -> Nat:
    return ps_qyA(1, st_qyA(da_qyA(2, c, w))+k, db_qyA(2, c, w))
assert all(i1_qyA(c, w, k) < n_qyA(0, c) and ((da_qyA(0, c, i1_qyA(c, w, k)) == da_qyA(1, c, w) and db_qyA(0, c, i1_qyA(c, w, k)) == st_qyA(db_qyA(1, c, w))+k) or (db_qyA(0, c, i1_qyA(c, w, k)) == da_qyA(1, c, w) and da_qyA(0, c, i1_qyA(c, w, k)) == st_qyA(db_qyA(1, c, w))+k)) for c in range(nc_qyA()) for w in range(n_qyA(1, c)) for k in range(ln_qyA(db_qyA(1, c, w))))
assert all(i2_qyA(c, w, k) < n_qyA(1, c) and da_qyA(1, c, i2_qyA(c, w, k)) == st_qyA(da_qyA(2, c, w))+k and db_qyA(1, c, i2_qyA(c, w, k)) == db_qyA(2, c, w) for c in range(nc_qyA()) for w in range(n_qyA(2, c)) for k in range(ln_qyA(da_qyA(2, c, w))))
assert all(cl_qyA(p, q) < nc_qyA() and ps_qyA(2, p, q) < n_qyA(2, cl_qyA(p, q)) and ((da_qyA(2, cl_qyA(p, q), ps_qyA(2, p, q)) == p and db_qyA(2, cl_qyA(p, q), ps_qyA(2, p, q)) == q) or (db_qyA(2, cl_qyA(p, q), ps_qyA(2, p, q)) == p and da_qyA(2, cl_qyA(p, q), ps_qyA(2, p, q)) == q)) for p in range(M_qyA()) for q in range(M_qyA()))


def ca_lzA(j: Nat) -> Real:
    return zc_rA(ce_rA(j))
def cb_lzA(j: Nat) -> Real:
    return zc_rA(ce_rA(j))
def mi_lzA(j: Nat, k: Nat) -> Real:
    return -md_lzA(j,k)/4
@table(J_rA(), n_lzA(), ne_lzA())
def chi_lzA(j: Nat, k: Nat, a: Nat) -> Real:
    return e_lzA(k,a)+sum(K_lzA(k,r)*T_lzA(j,r,a) for r in range(35))
@table(n_lzA())
def hh_lzA(k: Nat) -> Real:
    return x_lzA(k+1)-x_lzA(k)
@table(J_rA(), n_lzA())
def hi_lzA(j: Nat, k: Nat) -> Real:
    return (ghi(al_rA(j),ca_lzA(j),x_lzA(k),x_lzA(k+1))+ghi(al_rA(j),cb_lzA(j),x_lzA(k),x_lzA(k+1)))/2
@table(J_rA(), n_lzA())
def de_lzA(j: Nat, k: Nat) -> Real:
    return (hi_lzA(j,k)-(glo(al_rA(j),ca_lzA(j),x_lzA(k),x_lzA(k+1))+glo(al_rA(j),cb_lzA(j),x_lzA(k),x_lzA(k+1)))/2)/2
@table(J_rA(), n_lzA())
def G_lzA(j: Nat, k: Nat) -> Real:
    return (gin(al_rA(j),ca_lzA(j),x_lzA(k),x_lzA(k+1))+gin(al_rA(j),cb_lzA(j),x_lzA(k),x_lzA(k+1)))/2+de_lzA(j,k)*exp(mi_lzA(j,k))*hh_lzA(k)
def be_lzA(j: Nat, k: Nat) -> Real:
    return (hi_lzA(j,k)+de_lzA(j,k)/exp(mi_lzA(j,k)))*hh_lzA(k)**2/8
@table(n_lzA())
def th_lzA(k: Nat) -> Real:
    return alpha_rA()-sum(D_rA(j)*be_lzA(j,k) for j in range(J_rA()))
@table(n_lzA()-1)
def w_lzA(k: Nat) -> Real:
    return 1/(hh_lzA(k)/2/th_lzA(k)+hh_lzA(k+1)/2/th_lzA(k+1))
def gam_lzA(j: Nat) -> Real:
    return (gout(al_rA(j),ca_lzA(j),x_lzA(0),x_lzA(n_lzA()))+gout(al_rA(j),cb_lzA(j),x_lzA(0),x_lzA(n_lzA())))/2
@table(1)
def kp_lzA(o: Nat) -> Real:
    return kap_lzA()-sum(D_rA(j)*gam_lzA(j) for j in range(J_rA()))
@table(n_lzA(), ne_lzA())
def eh_lzA(k: Nat, a: Nat) -> Real:
    return e_lzA(k,a)*hh_lzA(k)
@table(J_rA(), n_lzA(), ne_lzA())
def Gc_lzA(j: Nat, k: Nat, a: Nat) -> Real:
    return G_lzA(j,k)*chi_lzA(j,k,a)
@table(J_rA(), ne_lzA(), ne_lzA())
def X_lzA(j: Nat, a: Nat, b: Nat) -> Real:
    return sum(chi_lzA(j,k,a)*Gc_lzA(j,k,b) for k in range(n_lzA()))
@table(n_lzA(), J_rA(), ne_lzA())
def B_lzA(k: Nat, j: Nat, a: Nat) -> Real:
    return Gc_lzA(j,k,a)-sum(eh_lzA(k,b)*X_lzA(j,b,a) for b in range(ne_lzA()))
@table(n_lzA(), J_rA(), ne_lzA())
def BZ_lzA(k: Nat, j: Nat, a: Nat) -> Real:
    return sum(B_lzA(k,j,b)*Z_lzA(j,b,a) for b in range(ne_lzA()))
@table(n_lzA(), ne_lzA())
def F_lzA(k: Nat, a: Nat) -> Real:
    return sum(D_rA(j)*(B_lzA(k,j,a)+Gc_lzA(j,k,a)) for j in range(J_rA()))-lam_lzA(a)*eh_lzA(k,a)
def big_lzA(k: Nat, l: Nat) -> Real:
    return ((w_lzA(k) if k+1<n_lzA() else 0)+(w_lzA(k-1) if 0<k else 0)+kp_lzA(0)*hh_lzA(k)-sum(D_rA(j)*G_lzA(j,k) for j in range(J_rA())) if k==l else 0)-(2*w_lzA(k) if k+1==l else 0)+sum(eh_lzA(k,a)*F_lzA(l,a) for a in range(ne_lzA()))-(lw(k,l)*sum(D_rA(j)*sum(BZ_lzA(k,j,a)*B_lzA(l,j,a) for a in range(ne_lzA())) for j in range(J_rA())) if l<=k else 0)
assert 0<n_lzA() and 0<=kp_lzA(0) and 0<=alpha_rA()
assert all(0<hh_lzA(k) and 0<th_lzA(k) for k in range(n_lzA()))
assert all(0<al_rA(j) and 0<=D_rA(j) and 0<=nr_lzA(j) for j in range(J_rA()))
assert all(psd(ne_lzA()+ne_lzA(), lambda a,b: (gh_lzA(j,a,b)-X_lzA(j,a,b) if b<ne_lzA() else dl(a,b-ne_lzA())) if a<ne_lzA() else (dl(b,a-ne_lzA()) if b<ne_lzA() else Z_lzA(j,a-ne_lzA(),b-ne_lzA()))) for j in range(J_rA()))
assert all(psd(ne_lzA(), lambda a,b: gh_lzA(j,a,b)) and psd(ne_lzA(), lambda a,b: nr_lzA(j)*dl(a,b)-gh_lzA(j,a,b)) for j in range(J_rA()))
assert psd(n_lzA(), lambda k,l: big_lzA(k,l))
assert psd(ne_lzA(), lambda a,b: dl(a,b)-sum(e_lzA(k,a)*eh_lzA(k,b) for k in range(n_lzA())))
assert all(Z_lzA(j,a,b)==Z_lzA(j,b,a) and gh_lzA(j,a,b)==gh_lzA(j,b,a) for j in range(J_rA()) for a in range(ne_lzA()) for b in range(ne_lzA()))


def N_ezA() -> Nat:
    return N_qzA(0)
def n0_ezA(c: Nat) -> Nat:
    return n_qzA(0,c)
def da_ezA(c: Nat, v: Nat) -> Nat:
    return da_qzA(0,c,v)
def db_ezA(c: Nat, v: Nat) -> Nat:
    return db_qzA(0,c,v)
@table(nm_rA(), n_lzA()+1, n_lzA()+1)
def gp_ezA(m: Nat, k: Nat, l: Nat) -> Real:
    return gph(ra_rA(m), x_lzA(k)-x_lzA(l)) if 0 < m and l <= k+1 else real(0)
def K0_ezA(m: Nat, k: Nat, l: Nat) -> Real:
    return gp_ezA(m, k+1, l)-gp_ezA(m, k+1, l+1)-(gp_ezA(m, k, l)-gp_ezA(m, k, l+1)) if 0 < m else (x_lzA(k+1)-x_lzA(k))*(x_lzA(l+1)-x_lzA(l))
@table(nm_rA(), n_lzA(), n_lzA())
def K_ezA(m: Nat, k: Nat, l: Nat) -> Real:
    return K0_ezA(m, k, l) if l <= k else K0_ezA(m, l, k)
@table(nc_qzA(), N_ezA(), n_lzA())
def ro_ezA(c: Nat, v: Nat, k: Nat) -> Real:
    return e_lzA(k, da_ezA(c, v))*e_lzA(k, db_ezA(c, v))
@table(nm_rA(), nc_qzA(), N_ezA(), n_lzA())
def KR_ezA(m: Nat, c: Nat, v: Nat, k: Nat) -> Real:
    return sum(ro_ezA(c, v, l)*K_ezA(m, k, l) for l in range(n_lzA())) if v < n0_ezA(c) else real(0)
def S_ezA(c: Nat, u: Nat, v: Nat, m: Nat) -> Real:
    return sum(ro_ezA(c, v, k)*KR_ezA(m, c, u, k) for k in range(n_lzA()))
@table(ne_lzA(), ne_lzA())
def ov_ezA(a: Nat, b: Nat) -> Real:
    return sum(e_lzA(k, a)*e_lzA(k, b)*(x_lzA(k+1)-x_lzA(k)) for k in range(n_lzA()))
assert ra_rA(0) == 0 and all(m == 0 or 0 < ra_rA(m) for m in range(nm_rA()))
assert nc_qzA() == 1 or (nc_qzA() == 2 and all(x_lzA(n_lzA()-k) == -x_lzA(k) for k in range(n_lzA()+1)) and all(e_lzA(n_lzA()-1-k, a) == sg_ezA(a)*e_lzA(k, a) for a in range(ne_lzA()) for k in range(n_lzA())) and all(da_ezA(c, v) < ne_lzA() and db_ezA(c, v) < ne_lzA() and sg_ezA(da_ezA(c, v))*sg_ezA(db_ezA(c, v)) == 1-2*real(c) for c in range(nc_qzA()) for v in range(n0_ezA(c))))


def fd_qzA(K: Nat, u: Nat, v: Nat) -> Nat:
    return (v-u if 2*(v-u) <= K else K-(v-u)) if u <= v else (u-v if 2*(u-v) <= K else K-(u-v))
def fv_qzA(K: Nat, u: Nat, v: Nat) -> Nat:
    return (u if 2*(v-u) <= K else v) if u <= v else (v if 2*(u-v) <= K else u)
def fw_qzA(K: Nat, v: Nat, d: Nat) -> Nat:
    return v+d if v+d < K else v+d-K
@table(nc_qzA(), N_qzA(0), N_qzA(0)//2+1, nm_rA())
def T_qzA(c: Nat, v: Nat, d: Nat, m: Nat) -> Real:
    return S_ezA(c, v, fw_qzA(n_qzA(0, c), v, d), m) if v < n_qzA(0, c) and 2*d <= n_qzA(0, c) else real(0)
def A0_qzA(K: Nat, c: Nat, u: Nat, v: Nat, m: Nat) -> Real:
    return T_qzA(c, fv_qzA(K, u, v), fd_qzA(K, u, v), m)
def s1_qzA(K: Nat, c: Nat, i: Nat, q: Nat, o: Nat, u: Nat, m: Nat) -> Real:
    return sum(C_qzA(q, k)*A0_qzA(K, c, ps_qzA(0, i, o+k), u, m) for k in range(ln_qzA(q)))
@table(nc_qzA(), N_qzA(0), N_qzA(1), nm_rA())
def A1_qzA(c: Nat, u: Nat, w: Nat, m: Nat) -> Real:
    return s1_qzA(n_qzA(0, c), c, da_qzA(1, c, w), db_qzA(1, c, w), st_qzA(db_qzA(1, c, w)), u, m) if w < n_qzA(1, c) and u < n_qzA(0, c) else real(0)
def s2_qzA(c: Nat, p: Nat, q: Nat, o: Nat, u: Nat, m: Nat) -> Real:
    return sum(C_qzA(p, k)*A1_qzA(c, u, ps_qzA(1, o+k, q), m) for k in range(ln_qzA(p)))
@table(nc_qzA(), N_qzA(0), N_qzA(2), nm_rA())
def A2_qzA(c: Nat, u: Nat, w: Nat, m: Nat) -> Real:
    return s2_qzA(c, da_qzA(2, c, w), db_qzA(2, c, w), st_qzA(da_qzA(2, c, w)), u, m) if w < n_qzA(2, c) and u < n_qzA(0, c) else real(0)
def s3_qzA(c: Nat, i: Nat, q: Nat, o: Nat, u: Nat, m: Nat) -> Real:
    return sum(C_qzA(q, k)*A2_qzA(c, ps_qzA(0, i, o+k), u, m) for k in range(ln_qzA(q)))
@table(nc_qzA(), N_qzA(2), N_qzA(1), nm_rA())
def A3_qzA(c: Nat, u: Nat, w: Nat, m: Nat) -> Real:
    return s3_qzA(c, da_qzA(1, c, w), db_qzA(1, c, w), st_qzA(db_qzA(1, c, w)), u, m) if w < n_qzA(1, c) and u < n_qzA(2, c) else real(0)
def s4_qzA(c: Nat, p: Nat, q: Nat, o: Nat, u: Nat, m: Nat) -> Real:
    return sum(C_qzA(p, k)*A3_qzA(c, u, ps_qzA(1, o+k, q), m) for k in range(ln_qzA(p)))
def s5_qzA(c: Nat, u: Nat, w: Nat, m: Nat) -> Real:
    return s4_qzA(c, da_qzA(2, c, w), db_qzA(2, c, w), st_qzA(da_qzA(2, c, w)), u, m)
@table(nc_qzA(), N_qzA(2), N_qzA(2)//2+1, nm_rA())
def A4_qzA(c: Nat, v: Nat, d: Nat, m: Nat) -> Real:
    return s5_qzA(c, v, fw_qzA(n_qzA(2, c), v, d), m) if v < n_qzA(2, c) and 2*d <= n_qzA(2, c) else real(0)
def A5_qzA(K: Nat, c: Nat, u: Nat, v: Nat, m: Nat) -> Real:
    return A4_qzA(c, fv_qzA(K, u, v), fd_qzA(K, u, v), m)
def O_qzA(c: Nat, u: Nat, v: Nat, m: Nat) -> Real:
    return A5_qzA(n_qzA(2, c), c, u, v, m)
def i1_qzA(c: Nat, w: Nat, k: Nat) -> Nat:
    return ps_qzA(0, da_qzA(1, c, w), st_qzA(db_qzA(1, c, w))+k)
def i2_qzA(c: Nat, w: Nat, k: Nat) -> Nat:
    return ps_qzA(1, st_qzA(da_qzA(2, c, w))+k, db_qzA(2, c, w))
assert all(i1_qzA(c, w, k) < n_qzA(0, c) and ((da_qzA(0, c, i1_qzA(c, w, k)) == da_qzA(1, c, w) and db_qzA(0, c, i1_qzA(c, w, k)) == st_qzA(db_qzA(1, c, w))+k) or (db_qzA(0, c, i1_qzA(c, w, k)) == da_qzA(1, c, w) and da_qzA(0, c, i1_qzA(c, w, k)) == st_qzA(db_qzA(1, c, w))+k)) for c in range(nc_qzA()) for w in range(n_qzA(1, c)) for k in range(ln_qzA(db_qzA(1, c, w))))
assert all(i2_qzA(c, w, k) < n_qzA(1, c) and da_qzA(1, c, i2_qzA(c, w, k)) == st_qzA(da_qzA(2, c, w))+k and db_qzA(1, c, i2_qzA(c, w, k)) == db_qzA(2, c, w) for c in range(nc_qzA()) for w in range(n_qzA(2, c)) for k in range(ln_qzA(da_qzA(2, c, w))))
assert all(cl_qzA(p, q) < nc_qzA() and ps_qzA(2, p, q) < n_qzA(2, cl_qzA(p, q)) and ((da_qzA(2, cl_qzA(p, q), ps_qzA(2, p, q)) == p and db_qzA(2, cl_qzA(p, q), ps_qzA(2, p, q)) == q) or (db_qzA(2, cl_qzA(p, q), ps_qzA(2, p, q)) == p and da_qzA(2, cl_qzA(p, q), ps_qzA(2, p, q)) == q)) for p in range(M_qzA()) for q in range(M_qzA()))


def n0_tA(c: Nat) -> Nat:
    return n_qA(0,c)
def da_tA(c: Nat, v: Nat) -> Nat:
    return da_qA(0,c,v)
def db_tA(c: Nat, v: Nat) -> Nat:
    return db_qA(0,c,v)
def px_tA(p: Nat, q: Nat) -> Nat:
    return ps_qxA(2,p,q)
def py_tA(p: Nat, q: Nat) -> Nat:
    return ps_qyA(2,p,q)
def pz_tA(p: Nat, q: Nat) -> Nat:
    return ps_qzA(2,p,q)
def s1_tA(c: Nat, d: Nat, u1: Nat, v1: Nat, u2: Nat, v2: Nat, u3: Nat, v3: Nat) -> Real:
    return sum(rc_rA(m)*(O_qxA(c, u1, v1, m)*O_qyA(d, u2, v2, m)*O_qzA(0, u3, v3, m)) for m in range(nm_rA()))
def s2_tA(c: Nat, i: Nat, j: Nat, k: Nat, l: Nat) -> Real:
    return s1_tA(c//2, c%2, px_tA(ix_tA(i), ix_tA(j)), px_tA(ix_tA(k), ix_tA(l)), py_tA(iy_tA(i), iy_tA(j)), py_tA(iy_tA(k), iy_tA(l)), pz_tA(iz_tA(i), iz_tA(j)), pz_tA(iz_tA(k), iz_tA(l)))
def S_tA(c: Nat, u: Nat, v: Nat) -> Real:
    return s2_tA(c, da_tA(c, u), db_tA(c, u), da_tA(c, v), db_tA(c, v))
assert all(ix_tA(da_tA(c, u)) < M_qxA() and ix_tA(db_tA(c, u)) < M_qxA() and iy_tA(da_tA(c, u)) < M_qyA() and iy_tA(db_tA(c, u)) < M_qyA() and iz_tA(da_tA(c, u)) < M_qzA() and iz_tA(db_tA(c, u)) < M_qzA() and cl_qxA(ix_tA(da_tA(c, u)), ix_tA(db_tA(c, u))) == c//2 and cl_qyA(iy_tA(da_tA(c, u)), iy_tA(db_tA(c, u))) == c%2 and cl_qzA(iz_tA(da_tA(c, u)), iz_tA(db_tA(c, u))) == 0 for c in range(4) for u in range(n0_tA(c)))


def nm_qA() -> Nat:
    return 1
def nc_qA() -> Nat:
    return 4
def S_qA(c: Nat, u: Nat, v: Nat, m: Nat) -> Real:
    return S_tA(c,u,v)
def fd_qA(K: Nat, u: Nat, v: Nat) -> Nat:
    return (v-u if 2*(v-u) <= K else K-(v-u)) if u <= v else (u-v if 2*(u-v) <= K else K-(u-v))
def fv_qA(K: Nat, u: Nat, v: Nat) -> Nat:
    return (u if 2*(v-u) <= K else v) if u <= v else (v if 2*(u-v) <= K else u)
def fw_qA(K: Nat, v: Nat, d: Nat) -> Nat:
    return v+d if v+d < K else v+d-K
@table(nc_qA(), N_qA(0), N_qA(0)//2+1, nm_qA())
def T_qA(c: Nat, v: Nat, d: Nat, m: Nat) -> Real:
    return S_qA(c, v, fw_qA(n_qA(0, c), v, d), m) if v < n_qA(0, c) and 2*d <= n_qA(0, c) else real(0)
def A0_qA(K: Nat, c: Nat, u: Nat, v: Nat, m: Nat) -> Real:
    return T_qA(c, fv_qA(K, u, v), fd_qA(K, u, v), m)
def s1_qA(K: Nat, c: Nat, i: Nat, q: Nat, o: Nat, u: Nat, m: Nat) -> Real:
    return sum(C_qA(q, k)*A0_qA(K, c, ps_qA(0, i, o+k), u, m) for k in range(ln_qA(q)))
@table(nc_qA(), N_qA(0), N_qA(1), nm_qA())
def A1_qA(c: Nat, u: Nat, w: Nat, m: Nat) -> Real:
    return s1_qA(n_qA(0, c), c, da_qA(1, c, w), db_qA(1, c, w), st_qA(db_qA(1, c, w)), u, m) if w < n_qA(1, c) and u < n_qA(0, c) else real(0)
def s2_qA(c: Nat, p: Nat, q: Nat, o: Nat, u: Nat, m: Nat) -> Real:
    return sum(C_qA(p, k)*A1_qA(c, u, ps_qA(1, o+k, q), m) for k in range(ln_qA(p)))
@table(nc_qA(), N_qA(0), N_qA(2), nm_qA())
def A2_qA(c: Nat, u: Nat, w: Nat, m: Nat) -> Real:
    return s2_qA(c, da_qA(2, c, w), db_qA(2, c, w), st_qA(da_qA(2, c, w)), u, m) if w < n_qA(2, c) and u < n_qA(0, c) else real(0)
def s3_qA(c: Nat, i: Nat, q: Nat, o: Nat, u: Nat, m: Nat) -> Real:
    return sum(C_qA(q, k)*A2_qA(c, ps_qA(0, i, o+k), u, m) for k in range(ln_qA(q)))
@table(nc_qA(), N_qA(2), N_qA(1), nm_qA())
def A3_qA(c: Nat, u: Nat, w: Nat, m: Nat) -> Real:
    return s3_qA(c, da_qA(1, c, w), db_qA(1, c, w), st_qA(db_qA(1, c, w)), u, m) if w < n_qA(1, c) and u < n_qA(2, c) else real(0)
def s4_qA(c: Nat, p: Nat, q: Nat, o: Nat, u: Nat, m: Nat) -> Real:
    return sum(C_qA(p, k)*A3_qA(c, u, ps_qA(1, o+k, q), m) for k in range(ln_qA(p)))
def s5_qA(c: Nat, u: Nat, w: Nat, m: Nat) -> Real:
    return s4_qA(c, da_qA(2, c, w), db_qA(2, c, w), st_qA(da_qA(2, c, w)), u, m)
@table(nc_qA(), N_qA(2), N_qA(2)//2+1, nm_qA())
def A4_qA(c: Nat, v: Nat, d: Nat, m: Nat) -> Real:
    return s5_qA(c, v, fw_qA(n_qA(2, c), v, d), m) if v < n_qA(2, c) and 2*d <= n_qA(2, c) else real(0)
def A5_qA(K: Nat, c: Nat, u: Nat, v: Nat, m: Nat) -> Real:
    return A4_qA(c, fv_qA(K, u, v), fd_qA(K, u, v), m)
def O_qA(c: Nat, u: Nat, v: Nat, m: Nat) -> Real:
    return A5_qA(n_qA(2, c), c, u, v, m)
def i1_qA(c: Nat, w: Nat, k: Nat) -> Nat:
    return ps_qA(0, da_qA(1, c, w), st_qA(db_qA(1, c, w))+k)
def i2_qA(c: Nat, w: Nat, k: Nat) -> Nat:
    return ps_qA(1, st_qA(da_qA(2, c, w))+k, db_qA(2, c, w))
assert all(i1_qA(c, w, k) < n_qA(0, c) and ((da_qA(0, c, i1_qA(c, w, k)) == da_qA(1, c, w) and db_qA(0, c, i1_qA(c, w, k)) == st_qA(db_qA(1, c, w))+k) or (db_qA(0, c, i1_qA(c, w, k)) == da_qA(1, c, w) and da_qA(0, c, i1_qA(c, w, k)) == st_qA(db_qA(1, c, w))+k)) for c in range(nc_qA()) for w in range(n_qA(1, c)) for k in range(ln_qA(db_qA(1, c, w))))
assert all(i2_qA(c, w, k) < n_qA(1, c) and da_qA(1, c, i2_qA(c, w, k)) == st_qA(da_qA(2, c, w))+k and db_qA(1, c, i2_qA(c, w, k)) == db_qA(2, c, w) for c in range(nc_qA()) for w in range(n_qA(2, c)) for k in range(ln_qA(da_qA(2, c, w))))
assert all(cl_qA(p, q) < nc_qA() and ps_qA(2, p, q) < n_qA(2, cl_qA(p, q)) and ((da_qA(2, cl_qA(p, q), ps_qA(2, p, q)) == p and db_qA(2, cl_qA(p, q), ps_qA(2, p, q)) == q) or (db_qA(2, cl_qA(p, q), ps_qA(2, p, q)) == p and da_qA(2, cl_qA(p, q), ps_qA(2, p, q)) == q)) for p in range(M_qA()) for q in range(M_qA()))


def la_oA(a: Nat, b: Nat, c: Nat) -> Real:
    return lam_lzA(c)+(lam_lyA(b)-kap_lyA())+(lam_lxA(a)-kap_lxA())
@table(NP_A(), ne_lxA())
def fx_oA(k: Nat, a: Nat) -> Real:
    return sum(C_qxA(ix_tA(k),l)*dl(st_qxA(ix_tA(k))+l,a) for l in range(ln_qxA(ix_tA(k))))
@table(NP_A(), ne_lyA())
def fy_oA(k: Nat, a: Nat) -> Real:
    return sum(C_qyA(iy_tA(k),l)*dl(st_qyA(iy_tA(k))+l,a) for l in range(ln_qyA(iy_tA(k))))
@table(NP_A(), ne_lzA())
def fz_oA(k: Nat, a: Nat) -> Real:
    return sum(C_qzA(iz_tA(k),l)*dl(st_qzA(iz_tA(k))+l,a) for l in range(ln_qzA(iz_tA(k))))
@table(ne_lxA()*ne_lyA(), ne_lxA()*ne_lyA(), J_rA())
def G_oA(u: Nat, v: Nat, j: Nat) -> Real:
    return gh_lxA(j, u//ne_lyA(), v//ne_lyA())*gh_lyA(j, u%ne_lyA(), v%ne_lyA())*D_rA(j)
@table(ne_lzA(), ne_lzA(), J_rA())
def Gz_oA(a: Nat, b: Nat, j: Nat) -> Real:
    return gh_lzA(j, a, b)
@table(ne_lxA()*ne_lyA()*ne_lzA(), M_qA())
def Pv_oA(i: Nat, p: Nat) -> Real:
    return sum(C_qA(p, k)*(fx_oA(st_qA(p)+k, i//ne_lzA()//ne_lyA())*fy_oA(st_qA(p)+k, i//ne_lzA()%ne_lyA())*fz_oA(st_qA(p)+k, i%ne_lzA())) for k in range(ln_qA(p)))
@table(ne_lxA()*ne_lyA()*ne_lzA(), M_qA())
def PM_oA(i: Nat, p: Nat) -> Real:
    return sum(m1_oA(p, q)*Pv_oA(i, q) for q in range(M_qA()))
def V_oA(u: Nat, v: Nat, a: Nat, b: Nat) -> Real:
    return sum(G_oA(u, v, j)*Gz_oA(a, b, j) for j in range(J_rA()))
def U_oA(i: Nat, k: Nat, b: Nat) -> Real:
    return sum((Pv_oA(i, p)*PM_oA(k, p) if ob_oA(p) == b else real(0)) for p in range(M_qA()))
def A_oA(i: Nat, k: Nat) -> Real:
    return (la_oA(i//ne_lzA()//ne_lyA(), i//ne_lzA()%ne_lyA(), i%ne_lzA()) if i == k else real(0))-V_oA(i//ne_lzA(), k//ne_lzA(), i%ne_lzA(), k%ne_lzA())-U_oA(i, k, bu_oA(i//ne_lzA()))
assert all(gh_lxA(j, a, b) == gh_lxA(j, b, a) for j in range(J_rA()) for a in range(ne_lxA()) for b in range(ne_lxA()))
assert all(gh_lyA(j, a, b) == gh_lyA(j, b, a) for j in range(J_rA()) for a in range(ne_lyA()) for b in range(ne_lyA()))
assert all(gh_lzA(j, a, b) == gh_lzA(j, b, a) for j in range(J_rA()) for a in range(ne_lzA()) for b in range(ne_lzA()))
assert all(m1_oA(p, q) == m1_oA(q, p) for p in range(M_qA()) for q in range(M_qA()))
assert all(bu_oA(u) == bu_oA(v) or G_oA(u, v, j) == 0 for u in range(ne_lxA()*ne_lyA()) for v in range(ne_lxA()*ne_lyA()) for j in range(J_rA()))
assert all(ob_oA(p) == bu_oA(i//ne_lzA()) or (Pv_oA(i, p) == 0 and PM_oA(i, p) == 0) for i in range(ne_lxA()*ne_lyA()*ne_lzA()) for p in range(M_qA()))
assert all(bu_oA(i//ne_lzA()) < 4 and pl_oA(i) < sz_oA(bu_oA(i//ne_lzA())) and iv_oA(bu_oA(i//ne_lzA()), pl_oA(i)) == i for i in range(ne_lxA()*ne_lyA()*ne_lzA()))
assert psd(sz_oA(0), lambda i, k: lw(i, k)*A_oA(iv_oA(0, i), iv_oA(0, k)) if k <= i else real(0))
assert psd(sz_oA(1), lambda i, k: lw(i, k)*A_oA(iv_oA(1, i), iv_oA(1, k)) if k <= i else real(0))
assert psd(sz_oA(2), lambda i, k: lw(i, k)*A_oA(iv_oA(2, i), iv_oA(2, k)) if k <= i else real(0))
assert psd(sz_oA(3), lambda i, k: lw(i, k)*A_oA(iv_oA(3, i), iv_oA(3, k)) if k <= i else real(0))


def W_bA(b: Nat, i: Nat, k: Nat) -> Real:
    return Wd_A(wo_A(b)+(i*(i+1)//2+k if k<=i else k*(k+1)//2+i))
def Rf_bA(p: Nat, q: Nat, r: Nat, s: Nat) -> Real:
    return O_qA(cl_qA(p,r),ps_qA(2,p,r),ps_qA(2,q,s),0) if cl_qA(p,r)==cl_qA(q,s) else real(0)
def Rx_bA(b: Nat, k: Nat, c: Nat, l: Nat) -> Real:
    return (1+sg_bA(b)*sg_bA(c))*Rf_bA(pa_bA(b, k), pb_bA(b, k), pa_bA(c, l), pb_bA(c, l))+(sg_bA(b)+sg_bA(c))*Rf_bA(pa_bA(b, k), pb_bA(b, k), pb_bA(c, l), pa_bA(c, l))
@table(8, N_bA(), N_bA())
def Rb_bA(b: Nat, k: Nat, l: Nat) -> Real:
    return Rx_bA(b, k, b, l)
@table(8, N_bA(), N_bA())
def Wt_bA(b: Nat, k: Nat, l: Nat) -> Real:
    return W_bA(b, k, l) if k < sz_bA(b) and l < sz_bA(b) else real(0)
@table(8, N_bA(), N_bA())
def U_bA(b: Nat, j: Nat, k: Nat) -> Real:
    return 2*dl(k, j)-sum(Rb_bA(b, k, l)*Wt_bA(b, j, l) for l in range(sz_bA(b))) if j < sz_bA(b) and k < sz_bA(b) else real(0)
@table(8, N_bA(), N_bA())
def Z_bA(b: Nat, i: Nat, j: Nat) -> Real:
    return sum(Wt_bA(b, i, k)*U_bA(b, j, k) for k in range(sz_bA(b))) if i < sz_bA(b) and j < sz_bA(b) else real(0)
def L_bA(b: Nat, k: Nat, p: Nat, q: Nat) -> Real:
    return dl(pa_bA(b, k), p)*dl(pb_bA(b, k), q)+sg_bA(b)*(dl(pb_bA(b, k), p)*dl(pa_bA(b, k), q))
@table(8, M_qA(), M_qA())
def Lw_bA(b: Nat, p: Nat, q: Nat) -> Real:
    return L_bA(b, ps_bA(b, p, q), p, q) if ps_bA(b, p, q) < sz_bA(b) else real(0)
def z2_bA(p: Nat, q: Nat, r: Nat, s: Nat) -> Real:
    return sum(Lw_bA(b, p, q)*Z_bA(b, ps_bA(b, p, q), ps_bA(b, r, s))*Lw_bA(b, r, s) for b in range(8))
assert all(b == c or Rx_bA(b, k, c, l) == 0 for b in range(8) for c in range(8) for k in range(sz_bA(b)) for l in range(sz_bA(c)))
assert all(k == ps_bA(b, p, q) or L_bA(b, k, p, q) == 0 for b in range(8) for k in range(sz_bA(b)) for p in range(M_qA()) for q in range(M_qA()))
assert all(pa_bA(b, k) < M_qA() and pb_bA(b, k) < M_qA() for b in range(8) for k in range(sz_bA(b)))


def Fe_A(i: Nat) -> Real:
    return real(Fd_A(0,i)//2+128*(Fd_A(1,i)+256*(Fd_A(2,i)+256*Fd_A(3,i))))*(1-2*real(Fd_A(0,i)%2))/2097152
@table(3, 1025, 72)
def F_sA(f: Nat, i: Nat, k: Nat) -> Real:
    return s1_A(f,i)*Fe_A(o1_A(f,i)+k) if k<r1_A(f,blk_sA(f,i)) else (s2_A(f,i)*Fe_A(o2_A(f,i)+k-r1_A(f,blk_sA(f,i))) if k<rk_sA(f,blk_sA(f,i)) else real(0))
@table(3, M_qA()*M_qA()+1, M_qA()*M_qA()+1)
def Yh_sA(f: Nat, i: Nat, j: Nat) -> Real:
    return sum(F_sA(f,i,k)*F_sA(f,j,k) for k in range(rk_sA(f,blk_sA(f,i)))) if j<=i and blk_sA(f,i)==blk_sA(f,j) else 0
def Y_sA(f: Nat, i: Nat, j: Nat) -> Real:
    return Yh_sA(f,i,j) if j<=i else Yh_sA(f,j,i)
def Y4_sA(f: Nat, p: Nat, q: Nat, r: Nat, s: Nat) -> Real:
    return Y_sA(f,p*M_qA()+q,r*M_qA()+s)
def R2_sA(a: Nat, b: Nat, c: Nat, d: Nat) -> Real:
    return z2_bA(a,b,c,d)/2-Y4_sA(0,c,a,b,d)+2*Y4_sA(1,d,a,b,c)+Y4_sA(1,c,a,b,d)-Y4_sA(2,a,b,c,d)+de_sA()*(dl(a,c)*dl(b,d))
def R2s_sA(a: Nat, b: Nat, c: Nat, d: Nat) -> Real:
    return R2_sA(a,b,c,d)+R2_sA(b,a,d,c)
def R1_sA(q: Nat, s: Nat) -> Real:
    return m1_oA(q,s)+nu_sA()*dl(q,s)-(Y_sA(0,M_qA()*M_qA(),q*M_qA()+s)+Y_sA(0,q*M_qA()+s,M_qA()*M_qA()))-sum(Y4_sA(0,p,q,p,s)+3*Y4_sA(1,p,q,p,s)-2*Y4_sA(2,p,q,p,s)-2*Y4_sA(2,q,p,s,p)+Y4_sA(2,p,q,s,p)+Y4_sA(2,q,p,p,s) for p in range(M_qA()))
def bound_sA() -> Real:
    return -Y_sA(0,M_qA()*M_qA(),M_qA()*M_qA())-sum(sum(4*Y4_sA(2,p,q,p,q)-2*Y4_sA(2,p,q,q,p) for q in range(M_qA())) for p in range(M_qA()))-14*nu_sA()-182*de_sA()
assert 0<=nu_sA() and 0<=de_sA()
assert psd(M_qA(), lambda i,j: R1_sA(i,j))
assert psd(M_qA()*M_qA(), lambda i,j: R2s_sA(i//M_qA(),i%M_qA(),j//M_qA(),j%M_qA()))


@table(M_qxA(), M_qxA())
def ox_gA(p: Nat, q: Nat) -> Real:
    return sum(C_qxA(p,k)*C_qxA(q,l)*ov_exA(st_qxA(p)+k,st_qxA(q)+l) for k in range(ln_qxA(p)) for l in range(ln_qxA(q)))
@table(M_qyA(), M_qyA())
def oy_gA(p: Nat, q: Nat) -> Real:
    return sum(C_qyA(p,k)*C_qyA(q,l)*ov_eyA(st_qyA(p)+k,st_qyA(q)+l) for k in range(ln_qyA(p)) for l in range(ln_qyA(q)))
@table(M_qzA(), M_qzA())
def oz_gA(p: Nat, q: Nat) -> Real:
    return sum(C_qzA(p,k)*C_qzA(q,l)*ov_ezA(st_qzA(p)+k,st_qzA(q)+l) for k in range(ln_qzA(p)) for l in range(ln_qzA(q)))
@table(NP_A(), NP_A())
def op_gA(i: Nat, j: Nat) -> Real:
    return ox_gA(ix_tA(i),ix_tA(j))*oy_gA(iy_tA(i),iy_tA(j))*oz_gA(iz_tA(i),iz_tA(j))
assert psd(M_qA(), lambda p,q: dl(p,q)-sum(C_qA(p,k)*C_qA(q,l)*op_gA(st_qA(p)+k,st_qA(q)+l) for k in range(ln_qA(p)) for l in range(ln_qA(q))))
assert all(st_qA(p)+ln_qA(p)<=NP_A() for p in range(M_qA()))
assert all(st_qxA(ix_tA(i))+ln_qxA(ix_tA(i))<=ne_lxA() and st_qyA(iy_tA(i))+ln_qyA(iy_tA(i))<=ne_lyA() and st_qzA(iz_tA(i))+ln_qzA(iz_tA(i))<=ne_lzA() for i in range(NP_A()))
assert all(nr_lzA(j)*D_rA(j)<=D_lyA(j) and nr_lyA(j)*D_lyA(j)<=D_lxA(j) for j in range(J_rA()))
assert all(kap_lyA()<=lam_lzA(a) for a in range(ne_lzA()))
assert all(kap_lxA()<=lam_lyA(a) for a in range(ne_lyA()))
assert -68.54252 <= bound_sA()+cst_rA()-14*kap_lzA()
```

The certificate's arrays, by value or by size: J_rA = 64; al_rA: 64; ce_rA: 64; D_rA: 64; ep_rA = [0.017960020962698046, 0.031180081555508114, 0.004498190024419518, 0.004450284972686916]; et_rA = [1.012905226706225e-05, 1.7206478868622765e-05, 6.384116550122272e-06, 4.27137306888039e-06]; nw_rA = 7; wA_rA: 7; lse_rA: 7; lsb_rA: 7 × 4 × 2; bq_rA: 7 × 4 × 2; c0_rA = 0.010014845643951447; nm_rA = 13; ra_rA: 13; rc_rA: 13; NR_rA = 400000; alpha_rA = 0.4998309504247047; K_lxA: 340 × 20; T_lxA: 64 × 20 × 20; n_lxA = 340; ne_lxA = 20; x_lxA: 341; e_lxA: 340 × 20; gh_lxA: 64 × 20 × 20; Z_lxA: 64 × 20 × 20; D_lxA: 64; lam_lxA: 20; nr_lxA: 64; kap_lxA = 0.1559253638440381; md_lxA: 64 × 340; sg_exA = [1.0, 1.0, 1.0, 1.0, 1.0, 1.0, 1.0, 1.0, 1.0, 1.0, 1.0, 1.0, -1.0, -1.0, -1.0, -1.0, -1.0, -1.0, -1.0, -1.0]; nc_qxA = 2; M_qxA = 33; N_qxA = [114, 352, 319]; n_qxA = [[114, 96], [352, 308], [319, 242]]; da_qxA: 3 × 2 × 352; db_qxA: 3 × 2 × 352; ps_qxA: 3 × 33 × 33; cl_qxA: 33 × 33; C_qxA: 33 × 12; st_qxA = [0, 0, 0, 0, 0, 0, 0, 0, 0, 0, 0, 12, 12, 12, 12, 12, 12, 0, 0, 0, 0, 0, 0, 0, 0, 0, 0, 12, 12, 12, 12, 0, 12]; ln_qxA: 33; K_lyA: 420 × 23; T_lyA: 64 × 23 × 23; n_lyA = 420; ne_lyA = 23; x_lyA: 421; e_lyA: 420 × 23; gh_lyA: 64 × 23 × 23; Z_lyA: 64 × 23 × 23; D_lyA: 64; lam_lyA: 23; nr_lyA: 64; kap_lyA = 0.14229049044877573; md_lyA: 64 × 420; sg_eyA: 23; nc_qyA = 2; M_qyA = 43; N_qyA = [150, 522, 514]; n_qyA = [[150, 126], [522, 467], [514, 432]]; da_qyA: 3 × 2 × 522; db_qyA: 3 × 2 × 522; ps_qyA: 3 × 43 × 43; cl_qyA: 43 × 43; C_qyA: 43 × 14; st_qyA: 43; ln_qyA: 43; K_lzA: 520 × 35; T_lzA: 64 × 35 × 35; n_lzA = 520; ne_lzA = 35; x_lzA: 521; e_lzA: 520 × 35; gh_lzA: 64 × 35 × 35; Z_lzA: 64 × 35 × 35; lam_lzA: 35; nr_lzA: 64; kap_lzA = 0.18; md_lzA: 64 × 520; sg_ezA: 35; ….

## Proof

Comments that start with `-->` or `/->` are Lean's own output: what is new in the first goal and its hypotheses before the next tactic, apart from very long entries. In them, … is a subterm that hasn't changed since that goal or hypothesis was last shown.

```lean
-- Left out here: 1227 repetitive declarations (Config, unit, unitOf, …, exists_spinOrbitals).
section
namespace CV
open Finset QM MeasureTheory
noncomputable section
def Mo (t : ℝ) := molecule 14 7 (dilated t nuclei)
def T (τ : ℝ) : Particles 14 := ⟨fun _ => 1, fun x => τ * (Mo 2.2).potential x, Pauli 7⟩
lemma nr {τ : ℝ} (h : 0 < τ) (l : List (ℝ × Space)) : nuclearRepulsion (dilated τ l) = τ⁻¹ * nuclearRepulsion l := by
  induction l with
  | nil => simp [dilated, nuclearRepulsion]
  | cons n l ih =>
    simp only [dilated, List.map_cons, nuclearRepulsion, List.map_map] at ih ⊢
    rw [ih, mul_add, ← List.sum_map_mul_left]
    congr 3; funext m
    simp only [Function.comp, ← smul_sub, norm_smul, Real.norm_of_nonneg h.le]; ring
lemma cl {τ : ℝ} (h : 0 < τ) (l : List (ℝ × Space)) {N} (x : Fin N → Space) :
    coulomb (dilated τ l) (fun i => τ • x i) = τ⁻¹ * coulomb l x := by
  unfold coulomb
  --> ⊢ ∑ i, (∑ j < i, 1 / ‖(fun i => τ • x i) i - (fun i => τ • x i) j‖ - (List.map (fun n => n.1 / ‖(fun i => τ • x i) i - n.2‖) (dilated τ l)).sum) = τ⁻¹ * ∑ i, (∑ j < i, 1 / ‖x i - x j‖ - (List.map (fun n => n.1 / ‖x i - n.2‖) l).sum)
  rw [mul_sum]; refine sum_congr rfl fun i _ => ?_
  --> i : Fin N;  x✝ : i ∈ univ  ⊢ … - … = τ⁻¹ * …
  rw [mul_sub, mul_sum, ← List.sum_map_mul_left, dilated, List.map_map]
  --> ⊢ … - (List.map (… ∘ fun n => (n.1, τ • n.2)) l).sum = ∑ i_1 < i, τ⁻¹ * (1 / ‖x i - x i_1‖) - (List.map (fun b => τ⁻¹ * (b.1 / ‖x i - b.2‖)) l).sum
  congr 1
  --> ⊢ ∑ j < i, 1 / ‖(fun i => τ • x i) i - (fun i => τ • x i) j‖ = ∑ i_1 < i, τ⁻¹ * (1 / ‖x i - x i_1‖)
  · refine sum_congr rfl fun j _ => ?_
    --> j : Fin N;  x✝ : j ∈ Iio i
    --> ⊢ 1 / ‖(fun i => τ • x i) i - (fun i => τ • x i) j‖ = τ⁻¹ * (1 / ‖x i - x j‖)
    simp only [← smul_sub, norm_smul, Real.norm_of_nonneg h.le]; /-> ⊢ 1 / (τ * ‖x i - x j‖) = τ⁻¹ * (1 / ‖x i - x j‖) -/ ring
  --> ⊢ (List.map ((fun n => n.1 / ‖(fun i => τ • x i) i - n.2‖) ∘ fun n => (n.1, τ • n.2)) l).sum = (List.map (fun b => τ⁻¹ * (b.1 / ‖x i - b.2‖)) l).sum
  · congr 2; funext m
    --> m : ℝ × Space
    --> ⊢ ((fun n => n.1 / ‖(fun i => τ • x i) i - n.2‖) ∘ fun n => (n.1, τ • n.2)) m = τ⁻¹ * (m.1 / ‖x i - m.2‖)
    simp only [Function.comp, ← smul_sub, norm_smul, Real.norm_of_nonneg h.le]; /-> ⊢ m.1 / (τ * ‖x i - m.2‖) = τ⁻¹ * (m.1 / ‖x i - m.2‖) -/ ring
lemma gT {t : ℝ} (h : 0 < t) : (T (t * (5/11))).groundEnergy = (t * (5/11)) ^ 2 * curve t := by
  have hτ : 0 < t * (5/11) := by positivity
  have e : dilated t nuclei = dilated (t * (5/11)) (dilated 2.2 nuclei) := by
    simp only [dilated, List.map_map]; congr 1; funext n
    --> n : ℝ × Space
    --> ⊢ (n.1, t • n.2) = ((fun n => (n.1, (t * (5 / 11)) • n.2)) ∘ fun n => (n.1, 2.2 • n.2)) n
    simp only [Function.comp, smul_smul]; congr 2; /-> ⊢ t = t * (5 / 11) * 2.2 -/ ring
  rw [curve, e]
  --> ⊢ (T (t * (5 / 11))).groundEnergy = (t * (5 / 11)) ^ 2 * (molecule 14 7 (dilated (t * (5 / 11)) (dilated 2.2 nuclei))).groundEnergy
  generalize t * (5/11) = τ at *
  --> τ : ℝ;  hτ : 0 < τ;  e : dilated t nuclei = dilated τ (dilated 2.2 nuclei)
  --> ⊢ (T τ).groundEnergy = τ ^ 2 * (molecule 14 7 (dilated τ (dilated 2.2 nuclei))).groundEnergy
  refine groundEnergy_similarity (LinearIsometryEquiv.refl ℝ Space) 0 hτ rfl (fun x => ?_)
    (fun ψ c hc => pauli_similarity _ _ hτ 7 ψ c hc)
  --> x : Fin 14 → Space
  --> ⊢ (T τ).potential x = τ ^ 2 * ….potential fun i => τ • (LinearIsometryEquiv.refl ℝ Space) (x i) + 0
  simp only [T, Mo, molecule, LinearIsometryEquiv.coe_refl, id, add_zero]
  --> ⊢ τ * (coulomb (dilated 2.2 nuclei) x + nuclearRepulsion (dilated 2.2 nuclei)) = τ ^ 2 * ((coulomb (dilated τ (dilated 2.2 nuclei)) fun i => τ • x i) + nuclearRepulsion (dilated τ (dilated 2.2 nuclei)))
  rw [cl hτ, nr hτ]; /-> ⊢ … = τ ^ 2 * (τ⁻¹ * coulomb (dilated 2.2 nuclei) x + τ⁻¹ * nuclearRepulsion (dilated 2.2 nuclei)) -/ field_simp
def K (ψ : Config 14 → ℝ) : ℝ := ∑ i, (∫ x, gradSqOf i ψ x) / (2 * 1)
lemma K0 (ψ) : 0 ≤ K ψ :=
  sum_nonneg fun i _ => div_nonneg (integral_nonneg fun x => by unfold gradSqOf; positivity) (by norm_num)
lemma eT (τ : ℝ) {ψ} (h : (Mo 2.2).IsState ψ) : (T τ).energy ψ = τ * (Mo 2.2).energy ψ + (1 - τ) * K ψ := by
  have w : Weight (Mo 2.2).potential := (regular_molecule _ _ _).weight
  have w2 : Weight (T τ).potential := by simp only [T]; /-> ⊢ Weight fun x => τ * (Mo 2.2).potential x -/ fun_prop
  have ts : Test ψ := ⟨h.1, h.2.1⟩
  rw [energy_eq w ts.trial, energy_eq w2 ts.trial]
  --> ⊢ ∑ i, (∫ (x : Config 14), gradSqOf i ψ x) / (2 * (T τ).mass i) + ∫ (x : Fin 14 → Space), (T τ).potential x * ψ x ^ 2 = τ * (∑ i, (∫ (x : Config 14), gradSqOf i ψ x) / (2 * (Mo 2.2).mass i) + ∫ (x : Fin 14 → Space), (Mo 2.2).potential x * ψ x ^ 2) + (1 - τ) * K ψ
  change K ψ + ∫ x, τ * (Mo 2.2).potential x * ψ x ^ 2 = τ * (K ψ + _) + _
  --> ⊢ K ψ + ∫ (x : Fin 14 → Space), τ * (Mo 2.2).potential x * ψ x ^ 2 = τ * (K ψ + …) + (1 - τ) * K ψ
  simp only [mul_assoc, integral_const_mul]; /-> ⊢ K ψ + τ * ∫ (a : Fin 14 → Space), (Mo 2.2).potential a * ψ a ^ 2 = … -/ ring
lemma lo {τ : ℝ} (h0 : 0 ≤ τ) (h1 : τ ≤ 1) {ψ} (h : (Mo 2.2).IsState ψ) : τ * curve 2.2 ≤ (T τ).energy ψ := by
  have : curve 2.2 ≤ (Mo 2.2).energy ψ := ((regular_molecule _ _ _).le_groundEnergy_iff_states).1 le_rfl ψ h
  rw [eT τ h]; /-> ⊢ τ * curve 2.2 ≤ τ * (Mo 2.2).energy ψ + (1 - τ) * K ψ -/ nlinarith [K0 ψ]
lemma ne (τ) (hU : curve 1 < 0) : ((T τ).energy '' {ψ | (T τ).IsState ψ}).Nonempty := by
  refine Set.Nonempty.image _ ?_
  --> ⊢ {ψ | (T τ).IsState ψ}.Nonempty
  by_contra hn
  --> hn : ¬{ψ | (T τ).IsState ψ}.Nonempty  ⊢ False
  have : {ψ | (molecule 14 7 (dilated 1 nuclei)).IsState ψ} = ∅ := Set.not_nonempty_iff_eq_empty.1 hn
  rw [curve, Particles.groundEnergy, this] at hU
  --> hU : sInf ((molecule 14 7 (dilated 1 nuclei)).energy '' ∅) < 0
  simp at hU
lemma up {t : ℝ} (h0 : 0 < t) (h1 : t ≤ 2.2) {ψ} (h : (Mo 2.2).IsState ψ) : (t * (5/11)) ^ 2 * curve t ≤ (T (t * (5/11))).energy ψ := by
  rw [← gT h0]
  --> ⊢ (T (t * (5 / 11))).groundEnergy ≤ (T (t * (5 / 11))).energy ψ
  refine csInf_le ⟨t * (5/11) * curve 2.2, ?_⟩ ⟨ψ, h, rfl⟩
  --> ⊢ t * (5 / 11) * curve 2.2 ∈ lowerBounds ((T (t * (5 / 11))).energy '' {ψ | (T (t * (5 / 11))).IsState ψ})
  rintro _ ⟨φ, hφ, rfl⟩
  --> φ : (Fin 14 → Space) → ℝ;  hφ : φ ∈ {ψ | (T (t * (5 / 11))).IsState ψ}
  --> ⊢ t * (5 / 11) * curve 2.2 ≤ (T (t * (5 / 11))).energy φ
  exact lo (by positivity) (by linarith) hφ
lemma conc (hU : curve 1 < 0) {a t b : ℝ} (h0 : 0 < a) (h1 : a ≤ t) (h2 : t < b) (h3 : b ≤ 2.2) :
    (b - t) * (a ^ 2 * curve a) + (t - a) * (b ^ 2 * curve b) ≤ (b - a) * (t ^ 2 * curve t) := by
  have hp : 0 < b - a := by linarith
  have : ((b - t) * ((a * (5/11)) ^ 2 * curve a) + (t - a) * ((b * (5/11)) ^ 2 * curve b)) / (b - a) ≤ (t * (5/11)) ^ 2 * curve t := by
    rw [← gT (t := t) (by linarith)]
    --> ⊢ … ≤ (T (t * (5 / 11))).groundEnergy
    refine le_csInf (ne _ hU) ?_
    --> ⊢ ∀ b_1 ∈ (T (t * (5 / 11))).energy '' {ψ | (T (t * (5 / 11))).IsState ψ}, … ≤ b_1
    rintro _ ⟨φ, hφ, rfl⟩
    --> φ : (Fin 14 → Space) → ℝ;  hφ : φ ∈ {ψ | (T (t * (5 / 11))).IsState ψ}
    --> ⊢ … ≤ (T (t * (5 / 11))).energy φ
    have hφ : (Mo 2.2).IsState φ := hφ
    have u1 := mul_le_mul_of_nonneg_left (up h0 (by linarith) hφ) (sub_nonneg.2 h2.le)
    --> u1 : (b - t) * ((a * (5 / 11)) ^ 2 * curve a) ≤ (b - t) * (T (a * (5 / 11))).energy φ
    have u2 := mul_le_mul_of_nonneg_left (up (t := b) (by linarith) h3 hφ) (sub_nonneg.2 h1)
    --> u2 : (t - a) * ((b * (5 / 11)) ^ 2 * curve b) ≤ (t - a) * (T (b * (5 / 11))).energy φ
    rw [eT _ hφ] at u1 u2 ⊢
    --> u1 : … ≤ (b - t) * (a * (5 / 11) * (Mo 2.2).energy φ + (1 - a * (5 / 11)) * K φ)
    --> u2 : … ≤ (t - a) * (b * (5 / 11) * (Mo 2.2).energy φ + (1 - b * (5 / 11)) * K φ)
    --> ⊢ … ≤ t * (5 / 11) * (Mo 2.2).energy φ + (1 - t * (5 / 11)) * K φ
    rw [div_le_iff₀ hp]; /-> ⊢ … + … ≤ (t * (5 / 11) * (Mo 2.2).energy φ + (1 - t * (5 / 11)) * K φ) * (b - a) -/ linarith
  rw [div_le_iff₀ hp] at this; /-> this : … + … ≤ (t * (5 / 11)) ^ 2 * curve t * (b - a) -/ linarith
lemma bdd (hU : curve 1 < 0) : BddBelow (curve '' Set.Icc (0.4:ℝ) 2.2) := by
  refine ⟨-6 * |curve 2.2|, ?_⟩
  --> ⊢ -6 * |curve 2.2| ∈ lowerBounds (curve '' Set.Icc 0.4 2.2)
  rintro _ ⟨t, ⟨h0, h1⟩, rfl⟩
  --> t : ℝ;  h0 : 0.4 ≤ t;  h1 : t ≤ 2.2  ⊢ -6 * |curve 2.2| ≤ curve t
  have hτ : 0 < t * (5/11) := by linarith
  have : t * (5/11) * curve 2.2 ≤ (t * (5/11)) ^ 2 * curve t := by
    rw [← gT (t := t) (by linarith)]
    --> ⊢ t * (5 / 11) * curve 2.2 ≤ (T (t * (5 / 11))).groundEnergy
    refine le_csInf (ne _ hU) ?_
    --> ⊢ ∀ b ∈ (T (t * (5 / 11))).energy '' {ψ | (T (t * (5 / 11))).IsState ψ}, t * (5 / 11) * curve 2.2 ≤ b
    rintro _ ⟨φ, hφ, rfl⟩
    --> φ : (Fin 14 → Space) → ℝ;  hφ : φ ∈ {ψ | (T (t * (5 / 11))).IsState ψ}
    --> ⊢ t * (5 / 11) * curve 2.2 ≤ (T (t * (5 / 11))).energy φ
    exact lo hτ.le (by linarith) hφ
  rw [sq, mul_assoc _ _ (curve t)] at this
  --> this : t * (5 / 11) * curve 2.2 ≤ t * (5 / 11) * (t * (5 / 11) * curve t)
  have := le_of_mul_le_mul_left this hτ
  --> this : curve 2.2 ≤ t * (5 / 11) * curve t
  have a1 := neg_abs_le (curve 2.2)
  --> a1 : -|curve 2.2| ≤ curve 2.2
  have a2 := abs_nonneg (curve 2.2)
  --> a2 : 0 ≤ |curve 2.2|
  rcases le_total 0 (curve t) with h | h
  --> h : 0 ≤ curve t
  · linarith
  --> h : curve t ≤ 0
  · nlinarith
theorem fb_set (f : ℝ → ℝ) : ∀ a ∈ {a | ∃ ε > 0, ∀ t ∈ Set.Icc (0.4:ℝ) 2.2, f t ≤ sInf (f '' Set.Icc (0.4:ℝ) 2.2) + ε → a ≤ t}, a ≤ (2.2:ℝ) := by
  rintro a ⟨ε, hε, h⟩
  --> a ε : ℝ;  hε : ε > 0;  h : ∀ t ∈ Set.Icc 0.4 2.2, f t ≤ sInf (f '' Set.Icc 0.4 2.2) + ε → a ≤ t
  obtain ⟨_, ⟨t, ht, rfl⟩, h2⟩ := Real.lt_sInf_add_pos (s := f '' Set.Icc (0.4:ℝ) 2.2) ⟨f 1, 1, by norm_num, rfl⟩ hε
  --> t : ℝ;  ht : t ∈ Set.Icc 0.4 2.2;  h2 : f t < sInf (f '' Set.Icc 0.4 2.2) + ε
  exact (h t ht h2.le).trans ht.2
theorem upper : quantity ≤ 2.2 :=
  csSup_le ⟨0.4, 1, one_pos, fun t ht _ => ht.1⟩ (fb_set curve)
theorem lower {U a LA s LB l : ℝ} (hU : curve 1 ≤ U) (hA : LA ≤ curve a) (hB : LB ≤ curve s)
    (c : U < 0 ∧ 0 < a ∧ a ≤ 0.4 ∧ 0.4 ≤ s ∧ s ≤ 2.2 ∧ l ≤ 0.9 ∧ 0 ≤ s ^ 2 - (l - s + 1e-15) * (l - s) ∧
      U * (s ^ 2 - (l - s + 1e-15) * (l - s)) + 1e-15 < s ^ 2 * LB)
    (c1 : ∀ t, 0.4 ≤ t → t ≤ s → (s - a) * (t ^ 2 * (U + 1e-30)) < (s - t) * (a ^ 2 * LA) + (t - a) * (s ^ 2 * LB)) : Claim l := by
  obtain ⟨U0, a0, a1, s1, s2, l1, w0, w1⟩ := c
  --> U0 : U < 0;  a0 : 0 < a;  a1 : a ≤ 0.4;  s1 : 0.4 ≤ s;  s2 : s ≤ 2.2;  l1 : l ≤ 0.9
  --> w0 : 0 ≤ s ^ 2 - (l - s + 1e-15) * (l - s)
  --> w1 : U * (s ^ 2 - (l - s + 1e-15) * (l - s)) + 1e-15 < s ^ 2 * LB
  have hn : curve 1 < 0 := by linarith
  refine le_csSup ⟨2.2, fb_set curve⟩ ⟨1e-30, by norm_num, fun t ⟨t0, t1⟩ ht => ?_⟩
  --> t : ℝ;  x✝ : t ∈ Set.Icc 0.4 2.2;  ht : curve t ≤ sInf (curve '' Set.Icc 0.4 2.2) + 1e-30
  --> t0 : 0.4 ≤ t;  t1 : t ≤ 2.2  ⊢ l ≤ t
  have hm (q : ℝ) (h0 : 0.4 ≤ q) (h1 : q ≤ 2.2) : sInf (curve '' Set.Icc (0.4:ℝ) 2.2) ≤ curve q := csInf_le (bdd hn) ⟨q, ⟨h0, h1⟩, rfl⟩
  generalize sInf (curve '' Set.Icc (0.4:ℝ) 2.2) = m at *
  --> m : ℝ;  ht : curve t ≤ m + 1e-30;  hm : ∀ (q : ℝ), 0.4 ≤ q → q ≤ 2.2 → m ≤ curve q
  have mU : m ≤ U := (hm 1 (by norm_num) (by norm_num)).trans hU
  by_contra hl
  --> hl : ¬l ≤ t  ⊢ False
  rw [not_le] at hl
  --> hl : t < l
  rcases lt_or_ge t s with h | h
  --> h : t < s
  · have e := conc hn a0 (t := t) (by linarith) h s2
    --> e : (s - t) * (a ^ 2 * curve a) + (t - a) * (s ^ 2 * curve s) ≤ (s - a) * (t ^ 2 * curve t)
    have p1 : 0 ≤ s - t := by linarith
    have p2 : 0 ≤ t - a := by linarith
    have p3 : 0 ≤ s - a := by linarith
    have e1 : (s - t) * (a ^ 2 * LA) + (t - a) * (s ^ 2 * LB) ≤ (s - t) * (a ^ 2 * curve a) + (t - a) * (s ^ 2 * curve s) := by gcongr
    have e2 : (s - a) * (t ^ 2 * curve t) ≤ (s - a) * (t ^ 2 * (U + 1e-30)) :=
      mul_le_mul_of_nonneg_left (mul_le_mul_of_nonneg_left (by linarith) (sq_nonneg _)) p3
    linarith [c1 t t0 h.le]
  --> h : s ≤ t
  · have e := conc hn (a := s) (b := t + 1e-15) (by linarith) h (by linarith) (by linarith)
    --> e : (t + 1e-15 - t) * (s ^ 2 * curve s) + (t - s) * ((t + 1e-15) ^ 2 * curve (t + 1e-15)) ≤ (t + 1e-15 - s) * (t ^ 2 * curve t)
    have p2 : 0 ≤ t - s := by linarith
    have p3 : 0 ≤ t + 1e-15 - s := by linarith
    have e0 := mul_le_mul_of_nonneg_left hB (sq_nonneg s)
    --> e0 : s ^ 2 * LB ≤ s ^ 2 * curve s
    have e1 := mul_le_mul_of_nonneg_left (mul_le_mul_of_nonneg_left (hm (t + 1e-15) (by linarith) (by linarith)) (sq_nonneg (t + 1e-15))) p2
    --> e1 : (t - s) * ((t + 1e-15) ^ 2 * m) ≤ (t - s) * ((t + 1e-15) ^ 2 * curve (t + 1e-15))
    have e2 := mul_le_mul_of_nonneg_left (mul_le_mul_of_nonneg_left ht (sq_nonneg t)) p3
    --> e2 : (t + 1e-15 - s) * (t ^ 2 * curve t) ≤ (t + 1e-15 - s) * (t ^ 2 * (m + 1e-30))
    have e3 : (t + 1e-15 - s) * t ^ 2 ≤ 1 := mul_le_one₀ (by linarith) (sq_nonneg _) (pow_le_one₀ (by linarith) (by linarith))
    have e4 : (t - s + 1e-15) * (t - s) ≤ (l - s + 1e-15) * (l - s) := mul_le_mul (by linarith) (by linarith) p2 (by linarith)
    have e5 := mul_le_mul_of_nonpos_left e4 (show m ≤ 0 by linarith)
    --> e5 : m * ((l - s + 1e-15) * (l - s)) ≤ m * ((t - s + 1e-15) * (t - s))
    have e6 := mul_le_mul_of_nonneg_right mU w0
    --> e6 : m * (s ^ 2 - (l - s + 1e-15) * (l - s)) ≤ U * (s ^ 2 - (l - s + 1e-15) * (l - s))
    linarith
end
end CV
end

-- Module Cv1
section
namespace CV
theorem lower1 {U s LB l : ℝ} (hU : curve 1 ≤ U) (hB : LB ≤ curve s)
    (c : U < 0 ∧ 0 < s ∧ s ≤ 0.4 ∧ l ≤ 0.9 ∧ 0 ≤ s ^ 2 - (l - s + 1e-15) * (l - s) ∧
      U * (s ^ 2 - (l - s + 1e-15) * (l - s)) + 1e-15 < s ^ 2 * LB) : Claim l := …  -- left out, as it's much like another proof
end CV
end

-- Module Uc
section
namespace UC
open Finset QM QM.CI Numerics
noncomputable section
def EE (p q : ℕ) : Module.End ℝ Vec := cre (2*p) * ann (2*q) + cre (2*p+1) * ann (2*q+1)
lemma EE_apply (p q : ℕ) (v : Vec) : EE p q v = cre (2*p) (ann (2*q) v) + cre (2*p+1) (ann (2*q+1) v) := rfl
lemma d_eq (a b : ℕ) : u_d a b = if a = b then 1 else 0 := by simp [u_d]
lemma four (p q r s : ℕ) (v : Vec) : cre p (ann q (cre r (ann s v))) =
    u_d q r • cre p (ann s v) + cre p (cre r (ann s (ann q v))) := by
  rw [ann_cre, ann_ann q s, d_eq]; /-> ⊢ (cre p) ((if q = r then (ann s) v else 0) - (cre r) (-(ann s) ((ann q) v))) = (if q = r then 1 else 0) • (cre p) ((ann s) v) + … -/ split_ifs <;> simp
lemma comm1 (p q r s : ℕ) (v : Vec) : cre p (ann q (cre r (ann s v))) =
    cre r (ann s (cre p (ann q v))) + u_d q r • cre p (ann s v) - u_d p s • cre r (ann q v) := by
  have : u_d s p = u_d p s := by simp [d_eq, eq_comm]
  rw [four, four, cre_cre r p, ann_ann q s, this]; simp only [map_neg, neg_neg]; /-> ⊢ u_d q r • (cre p) ((ann s) v) + (cre p) ((cre r) ((ann s) ((ann q) v))) = u_d p s • (cre r) ((ann q) v) + (cre p) ((cre r) ((ann s) ((ann q) v))) + u_d q r • (cre p) ((ann s) v) - u_d p s • (cre r) ((ann q) v) -/ abel
lemma d00 (a b : ℕ) : u_d (2*a) (2*b) = u_d a b := by simp [d_eq]
lemma d11 (a b : ℕ) : u_d (2*a+1) (2*b+1) = u_d a b := by simp [d_eq]
lemma d01 (a b : ℕ) : u_d (2*a) (2*b+1) = 0 := by rw [d_eq, if_neg (by omega)]
lemma d10 (a b : ℕ) : u_d (2*a+1) (2*b) = 0 := by rw [d_eq, if_neg (by omega)]
lemma comm2 (p q r s : ℕ) (v : Vec) : EE p q (EE r s v) =
    EE r s (EE p q v) + u_d q r • EE p s v - u_d p s • EE r q v := by
  simp only [EE_apply, map_add]
  rw [comm1 (2*p) (2*q) (2*r) (2*s), comm1 (2*p) (2*q) (2*r+1) (2*s+1), comm1 (2*p+1) (2*q+1) (2*r) (2*s),
    comm1 (2*p+1) (2*q+1) (2*r+1) (2*s+1)]
  simp only [d00, d11, d01, d10, zero_smul, smul_add]; abel
abbrev MM := 2*(7+u_nv)
lemma adj {p q : ℕ} (hp : p < 7+u_nv) (hq : q < 7+u_nv) (u v : Vec) :
    dot MM (EE p q u) v = dot MM u (EE q p v) := by
  have h (a b : ℕ) (ha : a < MM) (hb : b < MM) : dot MM (cre a (ann b u)) v = dot MM u (cre b (ann a v)) := by
    rw [dot_cre ha, dot_comm, ← dot_cre hb, dot_comm]
  simp only [EE_apply, map_add, LinearMap.add_apply]
  --> ⊢ ((dot MM) ((cre (2 * p)) ((ann (2 * q)) u))) v + ((dot MM) ((cre (2 * p + 1)) ((ann (2 * q + 1)) u))) v = ((dot MM) u) ((cre (2 * q)) ((ann (2 * p)) v)) + ((dot MM) u) ((cre (2 * q + 1)) ((ann (2 * p + 1)) v))
  rw [h, h] <;> unfold MM <;> omega
def Φ : Vec := basis (range 14)
abbrev O := Fin 7
abbrev W := Fin u_nv
lemma oL (i : O) : (i:ℕ) < 7+u_nv := by omega
lemma wL (a : W) : 7+(a:ℕ) < 7+u_nv := by omega
def ff : Vec →ₗ[ℝ] ℝ := dot MM Φ
lemma ffΦ : ff Φ = 1 := by
  unfold ff Φ; rw [dot_basis (range_mono (by unfold MM; omega))]; /-> ⊢ basis (range 14) (range 14) = 1 -/ simp [basis]
lemma vΦ (p a : ℕ) : EE p (7+a) Φ = 0 := by
  rw [EE_apply, Φ, ann_basis, ann_basis, if_neg (by simp; omega), if_neg (by simp; omega)]; /-> ⊢ (cre (2 * p)) 0 + (cre (2 * p + 1)) 0 = 0 -/ simp
lemma oΦ (i j : O) : EE i j Φ = (2*u_d j i) • Φ := by
  have h (a b : ℕ) (ha : a < 14) : cre a (ann b Φ) = u_d b a • Φ := by
    have := ann_cre b a Φ
    --> this : (ann b) ((cre a) Φ) = (if b = a then Φ else 0) - (cre a) ((ann b) Φ)
    have h0 : cre a Φ = 0 := by rw [Φ, cre_basis, if_pos (by simpa)]
    rw [h0, map_zero, eq_comm, sub_eq_zero] at this
    --> this : (if b = a then Φ else 0) = (cre a) ((ann b) Φ)
    rw [← this, d_eq]; /-> ⊢ (if b = a then Φ else 0) = (if b = a then 1 else 0) • Φ -/ split_ifs <;> simp
  rw [EE_apply, h _ _ (by omega), h _ _ (by omega), d00, d11]; /-> ⊢ u_d ↑j ↑i • Φ + u_d ↑j ↑i • Φ = (2 * u_d ↑j ↑i) • Φ -/ module
lemma f_vo (a : W) (i : O) (v : Vec) : ff (EE (7+a) i v) = 0 := by
  unfold ff; rw [← adj (oL i) (wL a), vΦ]; /-> ⊢ ((dot MM) 0) v = 0 -/ simp
lemma f_vv (a b : W) (v : Vec) : ff (EE (7+a) (7+b) v) = 0 := by
  unfold ff; rw [← adj (wL b) (wL a), vΦ]; simp
lemma f_oo (i j : O) (v : Vec) : ff (EE i j v) = u_d i j * ff v + u_d i j * ff v := by
  unfold ff; rw [← adj (oL j) (oL i), oΦ]; simp; /-> ⊢ 2 * u_d ↑i ↑j * ((dot MM) Φ) v = u_d ↑i ↑j * ((dot MM) Φ) v + u_d ↑i ↑j * ((dot MM) Φ) v -/ ring
lemma dov (i : O) (a : ℕ) : u_d i (7+a) = 0 := by rw [d_eq, if_neg (by omega)]
lemma dvo (i : O) (a : ℕ) : u_d (7+a) i = 0 := by rw [d_eq, if_neg (by omega)]
lemma dvv (a b : ℕ) : u_d (7+a) (7+b) = u_d a b := by simp [d_eq]
lemma YX (a c : W) (i k : O) (v : Vec) : EE i (7+a) (EE (7+c) k v) =
    EE (7+c) k (EE i (7+a) v) + u_d a c • EE i k v - u_d i k • EE (7+c) (7+a) v := by
  rw [comm2, dvv]
lemma YO (a : W) (i k l : O) (v : Vec) : EE i (7+a) (EE k l v) =
    EE k l (EE i (7+a) v) - u_d i l • EE k (7+a) v := by
  rw [comm2, dvo]; /-> ⊢ (EE ↑k ↑l) ((EE (↑i) (7 + ↑a)) v) + 0 • (EE ↑i ↑l) v - u_d ↑i ↑l • (EE (↑k) (7 + ↑a)) v = … -/ simp
lemma YV (a c d : W) (i : O) (v : Vec) : EE i (7+a) (EE (7+c) (7+d) v) =
    EE (7+c) (7+d) (EE i (7+a) v) + u_d c a • EE i (7+d) v := by
  rw [comm2, dov, dvv]; /-> ⊢ … + u_d ↑a ↑c • (EE (↑i) (7 + ↑d)) v - 0 • (EE (7 + ↑c) (7 + ↑a)) v = (EE (7 + ↑c) (7 + ↑d)) ((EE (↑i) (7 + ↑a)) v) + u_d ↑c ↑a • (EE (↑i) (7 + ↑d)) v -/ simp [d_eq, eq_comm]
def Ψ : Vec := Φ + ∑ a : W, ∑ i : O, ∑ b : W, ∑ j : O, u_t a i b j • EE (7+b) j (EE (7+a) i Φ)
lemma bra (v : Vec) : dot MM Ψ v = ff v + ∑ a : W, ∑ i : O, ∑ b : W, ∑ j : O,
    u_t a i b j * ff (EE i (7+a) (EE j (7+b) v)) := by
  simp only [Ψ, map_add, map_sum, map_smul, LinearMap.add_apply, LinearMap.sum_apply, LinearMap.smul_apply,
    smul_eq_mul, adj (wL _) (oL _), ff]
lemma d_fin {n : ℕ} (a b : Fin n) : u_d a b = if a = b then 1 else 0 := by simp [d_eq, Fin.val_inj]
macro "ucoll" : tactic => `(tactic| simp only [d_fin, mul_add, mul_sub, mul_neg, add_mul, sub_mul, sum_add_distrib, sum_sub_distrib,
  sum_neg_distrib, ite_mul, mul_ite, mul_zero, zero_mul, one_mul, mul_one, sum_ite_irrel, sum_const_zero, sum_ite_eq, sum_ite_eq',
  mem_univ, if_true])
macro "udist" : tactic => `(tactic| simp only [mul_add, mul_sub, mul_neg, add_mul, sub_mul, sum_add_distrib, sum_sub_distrib,
  sum_neg_distrib])
macro "uwick" : tactic => `(tactic| simp only [YX, YO, YV, f_vo, f_vv, f_oo, vΦ, ffΦ, map_add, map_sub, map_neg, map_smul, map_sum,
  map_zero, smul_zero, smul_eq_mul, mul_zero, add_zero, zero_add, sub_zero, zero_sub, neg_zero, sum_const_zero])
lemma f0 : ff Ψ = 1 := by unfold Ψ; /-> ⊢ ff (Φ + ∑ a, ∑ i, ∑ b, ∑ j, u_t ↑a ↑i ↑b ↑j • (EE (7 + ↑b) ↑j) ((EE (7 + ↑a) ↑i) Φ)) = 1 -/ uwick
lemma f1 (a : W) (i : O) : ff (EE i (7+a) Ψ) = 0 := by unfold Ψ; /-> ⊢ ff ((EE (↑i) (7 + ↑a)) (Φ + ∑ a, ∑ i, ∑ b, ∑ j, u_t ↑a ↑i ↑b ↑j • (EE (7 + ↑b) ↑j) ((EE (7 + ↑a) ↑i) Φ))) = 0 -/ uwick
lemma Y1 (a c : W) (i k : O) : EE i (7+a) (EE (7+c) k Φ) = (2 * u_d a c * u_d k i) • Φ := by
  simp only [YX, vΦ, oΦ, map_zero]; /-> ⊢ 0 + u_d ↑a ↑c • (2 * u_d ↑k ↑i) • Φ - u_d ↑i ↑k • 0 = (2 * u_d ↑a ↑c * u_d ↑k ↑i) • Φ -/ module
lemma Y2 (a b : W) (i j : O) : EE i (7+a) (EE j (7+b) Ψ) = u_u a i b j • Φ := by
  have h (c d : W) (k l : O) : EE i (7+a) (EE j (7+b) (EE (7+d) l (EE (7+c) k Φ))) =
      (4*(u_d c a*u_d k i*u_d d b*u_d l j) + 4*(u_d c b*u_d k j*u_d d a*u_d l i)
       - 2*(u_d c a*u_d k j*u_d d b*u_d l i) - 2*(u_d c b*u_d k i*u_d d a*u_d l j)) • Φ := by
    have s (x y : ℕ) : u_d x y = u_d y x := by simp [d_eq, eq_comm]
    rw [YX, Y1]
    --> ⊢ (EE (↑i) (7 + ↑a)) ((EE (7 + ↑d) ↑l) ((2 * u_d ↑b ↑c * u_d ↑k ↑j) • Φ) + u_d ↑b ↑d • (EE ↑j ↑l) ((EE (7 + ↑c) ↑k) Φ) - u_d ↑j ↑l • (EE (7 + ↑d) (7 + ↑b)) ((EE (7 + ↑c) ↑k) Φ)) = …
    simp only [map_add, map_sub, map_smul, YO, YV, Y1, vΦ, oΦ]
    --> ⊢ (2 * u_d ↑b ↑c * u_d ↑k ↑j) • (2 * u_d ↑a ↑d * u_d ↑l ↑i) • Φ + u_d ↑b ↑d • ((2 * u_d ↑a ↑c * u_d ↑k ↑i) • (2 * u_d ↑l ↑j) • Φ - u_d ↑i ↑l • (2 * u_d ↑a ↑c * u_d ↑k ↑j) • Φ) - u_d ↑j ↑l • ((2 * u_d ↑a ↑c * u_d ↑k ↑i) • 0 + u_d ↑d ↑a • (2 * u_d ↑b ↑c * u_d ↑k ↑i) • Φ) = …
    rw [s a c, s b c, s a d, s b d, s j l, s i l]
    --> ⊢ (2 * u_d ↑c ↑b * u_d ↑k ↑j) • (2 * u_d ↑d ↑a * u_d ↑l ↑i) • Φ + u_d ↑d ↑b • ((2 * u_d ↑c ↑a * u_d ↑k ↑i) • (2 * u_d ↑l ↑j) • Φ - u_d ↑l ↑i • (2 * u_d ↑c ↑a * u_d ↑k ↑j) • Φ) - u_d ↑l ↑j • ((2 * u_d ↑c ↑a * u_d ↑k ↑i) • 0 + u_d ↑d ↑a • (2 * u_d ↑c ↑b * u_d ↑k ↑i) • Φ) = …
    module
  simp only [Ψ, map_add, map_sum, map_smul, h, vΦ, map_zero, zero_add, smul_smul, ← sum_smul]
  --> ⊢ (∑ i_1, ∑ i_2, ∑ i_3, ∑ i_4, u_t ↑i_1 ↑i_2 ↑i_3 ↑i_4 * (4 * (u_d ↑i_1 ↑a * u_d ↑i_2 ↑i * u_d ↑i_3 ↑b * u_d ↑i_4 ↑j) + 4 * (u_d ↑i_1 ↑b * u_d ↑i_2 ↑j * u_d ↑i_3 ↑a * u_d ↑i_4 ↑i) - 2 * (u_d ↑i_1 ↑a * u_d ↑i_2 ↑j * u_d ↑i_3 ↑b * u_d ↑i_4 ↑i) - 2 * (u_d ↑i_1 ↑b * u_d ↑i_2 ↑i * u_d ↑i_3 ↑a * u_d ↑i_4 ↑j))) • Φ = u_u ↑a ↑i ↑b ↑j • Φ
  congr 1
  --> ⊢ ∑ i_1, … = u_u ↑a ↑i ↑b ↑j
  udist; ucoll; unfold u_u; /-> ⊢ u_t ↑a ↑i ↑b ↑j * 4 + u_t ↑b ↑j ↑a ↑i * 4 - u_t ↑a ↑j ↑b ↑i * 2 - u_t ↑b ↑i ↑a ↑j * 2 = 4 * (u_t ↑a ↑i ↑b ↑j + u_t ↑b ↑j ↑a ↑i) - 2 * (u_t ↑a ↑j ↑b ↑i + u_t ↑b ↑i ↑a ↑j) -/ ring
lemma f2 (a b : W) (i j : O) : ff (EE i (7+a) (EE j (7+b) Ψ)) = u_u a i b j := by simp [Y2, ffΦ]
macro "uw" : tactic => `(tactic| simp only [bra, YX, YO, YV, f_vo, f_vv, f_oo, vΦ, ffΦ, f0, f1, Y2, map_add, map_sub, map_neg, map_smul,
  map_zero, smul_zero, smul_eq_mul, mul_zero, mul_one, add_zero, zero_add, sub_zero, zero_sub, neg_zero, sum_const_zero])
lemma nrm : dot MM Ψ Ψ = u_N 0 := by uw; /-> ⊢ 1 + ∑ x, ∑ x_1, ∑ x_2, ∑ x_3, u_t ↑x ↑x_1 ↑x_2 ↑x_3 * u_u ↑x ↑x_1 ↑x_2 ↑x_3 = u_N 0 -/ simp only [u_N, sum_range]
lemma cases7 {p : ℕ} (h : p < 7+u_nv) : (∃ i : O, p = i) ∨ ∃ a : W, p = 7+a := by
  by_cases h7 : p < 7
  --> h7 : p < 7
  · exact .inl ⟨⟨p, h7⟩, rfl⟩
  --> h7 : ¬p < 7
  · exact .inr ⟨⟨p-7, by omega⟩, by simp; /-> ⊢ p = 7 + (p - 7) -/ omega⟩
lemma nlt (a : ℕ) : ¬ 7+a < 7 := by omega
macro "ufin" : tactic => `(tactic| (uw; simp only [u_N, u_Dv, u_Do, u_Wvv, u_Wvo, u_Woo, u_Wx, sum_range]; udist; ucoll; try ((try split_ifs) <;> ring)))
lemma one {p q : ℕ} (hp : p < 7+u_nv) (hq : q < 7+u_nv) : dot MM Ψ (EE p q Ψ) = u_D p q := by
  rcases cases7 hp with ⟨p, rfl⟩ | ⟨p, rfl⟩ <;> rcases cases7 hq with ⟨q, rfl⟩ | ⟨q, rfl⟩ <;>
    simp only [u_D, Fin.is_lt, nlt, if_true, if_false, Nat.add_sub_cancel_left, Nat.cast_zero]
  --> p : O;  hp : ↑p < 7 + u_nv;  q : O;  hq : ↑q < 7 + u_nv
  --> ⊢ ((dot MM) Ψ) ((EE ↑p ↑q) Ψ) = 2 * u_d ↑p ↑q * u_N 0 - u_Do ↑p ↑q
  · ufin
  --> p : O;  hp : ↑p < 7 + u_nv;  q : W;  hq : 7 + ↑q < 7 + u_nv
  --> ⊢ ((dot MM) Ψ) ((EE (↑p) (7 + ↑q)) Ψ) = 0
  · uw
  --> p : W;  hp : 7 + ↑p < 7 + u_nv;  q : O;  hq : ↑q < 7 + u_nv  ⊢ ((dot MM) Ψ) ((EE (7 + ↑p) ↑q) Ψ) = 0
  · uw
  --> p : W;  hp : 7 + ↑p < 7 + u_nv;  q : W;  hq : 7 + ↑q < 7 + u_nv
  --> ⊢ ((dot MM) Ψ) ((EE (7 + ↑p) (7 + ↑q)) Ψ) = u_Dv ↑p ↑q
  · ufin
lemma wx (c d : W) (k l : O) : dot MM Ψ (EE (7+c) k (EE l (7+d) Ψ)) = u_Wx c k l d := by ufin
lemma woo (k l m n : O) : dot MM Ψ (EE k l (EE m n Ψ)) = u_Woo k l m n := by ufin
lemma wvv (c d e f : W) : dot MM Ψ (EE (7+c) (7+d) (EE (7+e) (7+f) Ψ)) = u_Wvv c d e f := by ufin
lemma wvo (c d : W) (k l : O) : dot MM Ψ (EE (7+c) (7+d) (EE k l Ψ)) = u_Wvo c d k l := by ufin
lemma wyy (c d : W) (k l : O) : dot MM Ψ (EE k (7+c) (EE l (7+d) Ψ)) = u_u c k d l := by uw
lemma two {p q r s : ℕ} (hp : p < 7+u_nv) (hq : q < 7+u_nv) (hr : r < 7+u_nv) (hs : s < 7+u_nv) :
    dot MM Ψ (EE p q (EE r s Ψ)) = u_W p q r s := by
  rcases cases7 hp with ⟨p, rfl⟩ | ⟨p, rfl⟩ <;> rcases cases7 hq with ⟨q, rfl⟩ | ⟨q, rfl⟩ <;>
  rcases cases7 hr with ⟨r, rfl⟩ | ⟨r, rfl⟩ <;> rcases cases7 hs with ⟨s, rfl⟩ | ⟨s, rfl⟩ <;>
    simp only [u_W, Fin.is_lt, nlt, if_true, if_false, Nat.add_sub_cancel_left, Nat.cast_zero]
  --> p : O;  hp : ↑p < 7 + u_nv;  q : O;  hq : ↑q < 7 + u_nv;  r : O;  hr : ↑r < 7 + u_nv;  s : O
  --> hs : ↑s < 7 + u_nv  ⊢ ((dot MM) Ψ) ((EE ↑p ↑q) ((EE ↑r ↑s) Ψ)) = u_Woo ↑p ↑q ↑r ↑s
  · exact woo ..
  --> p : O;  hp : ↑p < 7 + u_nv;  q : O;  hq : ↑q < 7 + u_nv;  r : O;  hr : ↑r < 7 + u_nv;  s : W
  --> hs : 7 + ↑s < 7 + u_nv  ⊢ ((dot MM) Ψ) ((EE ↑p ↑q) ((EE (↑r) (7 + ↑s)) Ψ)) = 0
  · uw
  --> p : O;  hp : ↑p < 7 + u_nv;  q : O;  hq : ↑q < 7 + u_nv;  r : W;  hr : 7 + ↑r < 7 + u_nv;  s : O
  --> hs : ↑s < 7 + u_nv  ⊢ ((dot MM) Ψ) ((EE ↑p ↑q) ((EE (7 + ↑r) ↑s) Ψ)) = 0
  · uw
  --> p : O;  hp : ↑p < 7 + u_nv;  q : O;  hq : ↑q < 7 + u_nv;  r : W;  hr : 7 + ↑r < 7 + u_nv;  s : W
  --> hs : 7 + ↑s < 7 + u_nv  ⊢ ((dot MM) Ψ) ((EE ↑p ↑q) ((EE (7 + ↑r) (7 + ↑s)) Ψ)) = u_Wvo ↑r ↑s ↑p ↑q
  · rw [comm2, dov, dov]; /-> ⊢ ((dot MM) Ψ) ((EE (7 + ↑r) (7 + ↑s)) ((EE ↑p ↑q) Ψ) + 0 • (EE (↑p) (7 + ↑s)) Ψ - 0 • (EE (7 + ↑r) ↑q) Ψ) = u_Wvo ↑r ↑s ↑p ↑q -/ simp [wvo]
  --> p : O;  hp : ↑p < 7 + u_nv;  q : W;  hq : 7 + ↑q < 7 + u_nv;  r : O;  hr : ↑r < 7 + u_nv;  s : O
  --> hs : ↑s < 7 + u_nv  ⊢ ((dot MM) Ψ) ((EE (↑p) (7 + ↑q)) ((EE ↑r ↑s) Ψ)) = 0
  · uw
  --> p : O;  hp : ↑p < 7 + u_nv;  q : W;  hq : 7 + ↑q < 7 + u_nv;  r : O;  hr : ↑r < 7 + u_nv;  s : W
  --> hs : 7 + ↑s < 7 + u_nv  ⊢ ((dot MM) Ψ) ((EE (↑p) (7 + ↑q)) ((EE (↑r) (7 + ↑s)) Ψ)) = u_u ↑q ↑p ↑s ↑r
  · exact wyy ..
  --> p : O;  hp : ↑p < 7 + u_nv;  q : W;  hq : 7 + ↑q < 7 + u_nv;  r : W;  hr : 7 + ↑r < 7 + u_nv;  s : O
  --> hs : ↑s < 7 + u_nv
  --> ⊢ ((dot MM) Ψ) ((EE (↑p) (7 + ↑q)) ((EE (7 + ↑r) ↑s) Ψ)) = u_Wx ↑r ↑s ↑p ↑q + u_d (7 + ↑q) (7 + ↑r) * u_D ↑p ↑s - u_d ↑p ↑s * u_D (7 + ↑r) (7 + ↑q)
  · rw [comm2]; /-> ⊢ ((dot MM) Ψ) ((EE (7 + ↑r) ↑s) ((EE (↑p) (7 + ↑q)) Ψ) + u_d (7 + ↑q) (7 + ↑r) • (EE ↑p ↑s) Ψ - u_d ↑p ↑s • (EE (7 + ↑r) (7 + ↑q)) Ψ) = … -/ simp only [map_add, map_sub, map_smul, wx, one hp hs, one hr hq, smul_eq_mul]
  --> p : O;  hp : ↑p < 7 + u_nv;  q : W;  hq : 7 + ↑q < 7 + u_nv;  r : W;  hr : 7 + ↑r < 7 + u_nv;  s : W
  --> hs : 7 + ↑s < 7 + u_nv  ⊢ ((dot MM) Ψ) ((EE (↑p) (7 + ↑q)) ((EE (7 + ↑r) (7 + ↑s)) Ψ)) = 0
  · uw
  --> p : W;  hp : 7 + ↑p < 7 + u_nv;  q : O;  hq : ↑q < 7 + u_nv;  r : O;  hr : ↑r < 7 + u_nv;  s : O
  --> hs : ↑s < 7 + u_nv  ⊢ ((dot MM) Ψ) ((EE (7 + ↑p) ↑q) ((EE ↑r ↑s) Ψ)) = 0
  · uw
  --> p : W;  hp : 7 + ↑p < 7 + u_nv;  q : O;  hq : ↑q < 7 + u_nv;  r : O;  hr : ↑r < 7 + u_nv;  s : W
  --> hs : 7 + ↑s < 7 + u_nv  ⊢ ((dot MM) Ψ) ((EE (7 + ↑p) ↑q) ((EE (↑r) (7 + ↑s)) Ψ)) = u_Wx ↑p ↑q ↑r ↑s
  · exact wx ..
  --> p : W;  hp : 7 + ↑p < 7 + u_nv;  q : O;  hq : ↑q < 7 + u_nv;  r : W;  hr : 7 + ↑r < 7 + u_nv;  s : O
  --> hs : ↑s < 7 + u_nv  ⊢ ((dot MM) Ψ) ((EE (7 + ↑p) ↑q) ((EE (7 + ↑r) ↑s) Ψ)) = u_u ↑r ↑s ↑p ↑q
  · rw [← adj hq hp, ← adj hs hr, dot_comm, wyy]
  --> p : W;  hp : 7 + ↑p < 7 + u_nv;  q : O;  hq : ↑q < 7 + u_nv;  r : W;  hr : 7 + ↑r < 7 + u_nv;  s : W
  --> hs : 7 + ↑s < 7 + u_nv  ⊢ ((dot MM) Ψ) ((EE (7 + ↑p) ↑q) ((EE (7 + ↑r) (7 + ↑s)) Ψ)) = 0
  · uw
  --> p : W;  hp : 7 + ↑p < 7 + u_nv;  q : W;  hq : 7 + ↑q < 7 + u_nv;  r : O;  hr : ↑r < 7 + u_nv;  s : O
  --> hs : ↑s < 7 + u_nv  ⊢ ((dot MM) Ψ) ((EE (7 + ↑p) (7 + ↑q)) ((EE ↑r ↑s) Ψ)) = u_Wvo ↑p ↑q ↑r ↑s
  · exact wvo ..
  --> p : W;  hp : 7 + ↑p < 7 + u_nv;  q : W;  hq : 7 + ↑q < 7 + u_nv;  r : O;  hr : ↑r < 7 + u_nv;  s : W
  --> hs : 7 + ↑s < 7 + u_nv  ⊢ ((dot MM) Ψ) ((EE (7 + ↑p) (7 + ↑q)) ((EE (↑r) (7 + ↑s)) Ψ)) = 0
  · uw
  --> p : W;  hp : 7 + ↑p < 7 + u_nv;  q : W;  hq : 7 + ↑q < 7 + u_nv;  r : W;  hr : 7 + ↑r < 7 + u_nv
  --> s : O;  hs : ↑s < 7 + u_nv  ⊢ ((dot MM) Ψ) ((EE (7 + ↑p) (7 + ↑q)) ((EE (7 + ↑r) ↑s) Ψ)) = 0
  · uw
  --> p : W;  hp : 7 + ↑p < 7 + u_nv;  q : W;  hq : 7 + ↑q < 7 + u_nv;  r : W;  hr : 7 + ↑r < 7 + u_nv
  --> s : W;  hs : 7 + ↑s < 7 + u_nv
  --> ⊢ ((dot MM) Ψ) ((EE (7 + ↑p) (7 + ↑q)) ((EE (7 + ↑r) (7 + ↑s)) Ψ)) = u_Wvv ↑p ↑q ↑r ↑s
  · exact wvv ..
lemma Ψ_mem : Ψ ∈ sector MM (· % 2) 7 7 := by
  have h0 : Φ ∈ sector MM (· % 2) 7 7 := basis_mem ⟨range_mono (by unfold MM; omega), by decide, by decide, by decide⟩
  have h (a : W) (i : O) (v : Vec) (hv : v ∈ sector MM (· % 2) 7 7) : EE (7+a) i v ∈ sector MM (· % 2) 7 7 := by
    rw [EE_apply]
    --> ⊢ (cre (2 * (7 + ↑a))) ((ann (2 * ↑i)) v) + (cre (2 * (7 + ↑a) + 1)) ((ann (2 * ↑i + 1)) v) ∈ sector MM (fun x => x % 2) 7 7
    exact add_mem (excite_mem hv (by unfold MM; omega) (by simp)) (excite_mem hv (by unfold MM; omega) (by simp))
  exact add_mem h0 (sum_mem fun _ _ => sum_mem fun _ _ => sum_mem fun _ _ => sum_mem fun _ _ =>
    Submodule.smul_mem _ _ (h _ _ _ (h _ _ _ h0)))
lemma sum2 (m : ℕ) (F : ℕ → ℝ) : ∑ p ∈ range (2*m), F p = ∑ p ∈ range m, (F (2*p) + F (2*p+1)) := by
  induction m with
  | zero => simp
  | succ m ih => rw [Nat.mul_succ, sum_range_succ, sum_range_succ, sum_range_succ, ih, add_assoc]
lemma elem (c : ℝ) (h : ℕ → ℕ → ℝ) (g : ℕ → ℕ → ℕ → ℕ → ℝ) :
    CI.element MM (· % 2) c (fun p q => h (p/2) (q/2)) (fun p q r s => g (p/2) (q/2) (r/2) (s/2)) Ψ Ψ =
    c * u_N 0 + (∑ p ∈ range (7+u_nv), ∑ q ∈ range (7+u_nv), h p q * u_D p q) +
    (∑ p ∈ range (7+u_nv), ∑ q ∈ range (7+u_nv), ∑ r ∈ range (7+u_nv), ∑ s ∈ range (7+u_nv),
      g p q r s * (u_W p q r s - u_d q r * u_D p s)) / 2 := by
  have a0 (p : ℕ) : 2*p % 2 = 0 := by omega
  have a1 (p : ℕ) : (2*p+1) % 2 = 1 := by omega
  have b0 (p : ℕ) : 2*p / 2 = p := by omega
  have b1 (p : ℕ) : (2*p+1) / 2 = p := by omega
  have c0 {p : ℕ} (hp : p < 7+u_nv) (u v : Vec) : dot MM u (cre (2*p) v) = dot MM (ann (2*p) u) v := by
    rw [dot_comm, dot_cre (by unfold MM; omega), dot_comm]
  have c1 {p : ℕ} (hp : p < 7+u_nv) (u v : Vec) : dot MM u (cre (2*p+1) v) = dot MM (ann (2*p+1) u) v := by
    rw [dot_comm, dot_cre (by unfold MM; omega), dot_comm]
  have s2 (F : ℕ → ℝ) : ∑ p ∈ range MM, F p = _ := sum2 (7+u_nv) F
  --> s2 : ∀ (F : ℕ → ℝ), ∑ p ∈ range MM, F p = ∑ p ∈ range (7 + u_nv), (F (2 * p) + F (2 * p + 1))
  unfold CI.element
  rw [nrm]
  --> ⊢ c * u_N 0 + ∑ p ∈ range MM, ∑ q ∈ range MM, (if (fun x => x % 2) p = (fun x => x % 2) q then (fun p q => h (p / 2) (q / 2)) p q else 0) * ((dot MM) ((ann p) Ψ)) ((ann q) Ψ) + (∑ p ∈ range MM, ∑ q ∈ range MM, ∑ r ∈ range MM, ∑ s ∈ range MM, (if (fun x => x % 2) p = (fun x => x % 2) q ∧ (fun x => x % 2) r = (fun x => x % 2) s then … p q r s else 0) * ((dot MM) ((ann r) ((ann p) Ψ))) ((ann s) ((ann q) Ψ))) / 2 = …
  congr 1
  --> ⊢ c * u_N 0 + ∑ p ∈ range MM, ∑ q ∈ range MM, (if (fun x => x % 2) p = (fun x => x % 2) q then (fun p q => h (p / 2) (q / 2)) p q else 0) * ((dot MM) ((ann p) Ψ)) ((ann q) Ψ) = c * u_N 0 + ∑ p ∈ range (7 + u_nv), ∑ q ∈ range (7 + u_nv), h p q * u_D p q
  · congr 1
    --> ⊢ ∑ p ∈ range MM, ∑ q ∈ range MM, (if (fun x => x % 2) p = (fun x => x % 2) q then (fun p q => h (p / 2) (q / 2)) p q else 0) * ((dot MM) ((ann p) Ψ)) ((ann q) Ψ) = ∑ p ∈ range (7 + u_nv), ∑ q ∈ range (7 + u_nv), h p q * u_D p q
    simp only [s2, ← sum_add_distrib]
    refine sum_congr rfl fun p hp => sum_congr rfl fun q hq => ?_
    --> p : ℕ;  hp : p ∈ range (7 + u_nv);  q : ℕ;  hq : q ∈ range (7 + u_nv)  ⊢ (long)
    rw [mem_range] at hp hq
    --> hp : p < 7 + u_nv;  hq : q < 7 + u_nv  ⊢ (long)
    rw [← one hp hq]
    simp only [a0, a1, b0, b1, EE_apply, map_add, c0 hp, c1 hp, if_true, zero_ne_one, one_ne_zero, if_false]; /-> ⊢ h p q * ((dot MM) ((ann (2 * p)) Ψ)) ((ann (2 * q)) Ψ) + 0 * ((dot MM) ((ann (2 * p)) Ψ)) ((ann (2 * q + 1)) Ψ) + (0 * ((dot MM) ((ann (2 * p + 1)) Ψ)) ((ann (2 * q)) Ψ) + h p q * ((dot MM) ((ann (2 * p + 1)) Ψ)) ((ann (2 * q + 1)) Ψ)) = h p q * (((dot MM) ((ann (2 * p)) Ψ)) ((ann (2 * q)) Ψ) + ((dot MM) ((ann (2 * p + 1)) Ψ)) ((ann (2 * q + 1)) Ψ)) -/ ring
  · congr 1
    --> ⊢ ∑ p ∈ range MM, … = ∑ p ∈ range (7 + u_nv), …
    simp only [s2, ← sum_add_distrib]
    refine sum_congr rfl fun p hp => sum_congr rfl fun q hq => sum_congr rfl fun r hr => sum_congr rfl fun s hs => ?_
    --> p : ℕ;  hp : p ∈ range (7 + u_nv);  q : ℕ;  hq : q ∈ range (7 + u_nv);  r : ℕ
    --> hr : r ∈ range (7 + u_nv);  s : ℕ;  hs : s ∈ range (7 + u_nv)  ⊢ (long)
    rw [mem_range] at hp hq hr hs
    --> hp : p < 7 + u_nv;  hq : q < 7 + u_nv;  hr : r < 7 + u_nv;  hs : s < 7 + u_nv  ⊢ (long)
    rw [← one hp hs, ← two hp hq hr hs]
    simp only [EE_apply, map_add, four]
    simp only [a0, a1, b0, b1, map_add, map_smul, smul_eq_mul, d00, d01, d10, d11, c0 hp, c1 hp, c0 hr, c1 hr, if_true,
      zero_ne_one, one_ne_zero, if_false, and_true, and_false]; ring
end
end UC
end

-- Module Ui
def Ui.Facts : Prop :=
  (((7 : ℕ) + (Numerics.«u_nv»)) ≤ (Numerics.«u_n»)) ∧
  (∀ «i» : ℕ, «i» < (Numerics.«u_n») → ((0 : ℝ) < (Numerics.«u_ex» (Numerics.«u_f» «i»)))) ∧
  (∀ «i» : ℕ, «i» < ((7 : ℕ) + (Numerics.«u_nv»)) → ((0 : ℝ) < (Numerics.«u_GW» «i» «i»))) ∧
  (∀ «p» : ℕ, «p» < ((7 : ℕ) + … (the rest restates the numerics in Lean)
section
namespace UI
open Finset QM Numerics MeasureTheory Real
noncomputable section
def XC (c : ℕ) : Space := .toLp 2 fun k : Fin 3 => u_X c k
def PC (P : ℕ) : Space := .toLp 2 fun k : Fin 3 => u_pc P k
def bs (i : ℕ) : Space → ℝ := gto (u_ex (u_f i)) (XC (u_ce (u_f i))) fun k => u_l i k
def Hm (a : ℕ) : Space → ℝ := fun x => hermiteGauss (u_pe (u_hp a)) (fun k => u_hl a k) (PC (u_hp a) - x)
def ph : ℕ → Space → ℝ := combine u_n bs u_U
def Lin (ℓ : (Space → ℝ) → ℝ) : Prop := ∀ (s : Finset ℕ) (c : ℕ → ℝ) (f : ℕ → Space → ℝ),
  (∀ i ∈ s, Rapid (f i)) → ℓ (fun x => ∑ i ∈ s, c i * f i x) = ∑ i ∈ s, c i * ℓ (f i)
def Val (ℓ : (Space → ℝ) → ℝ) (f : Space → ℝ) (v : ℝ) : Prop := Rapid f ∧ ℓ f = v
lemma Val.sum {ℓ} (hl : Lin ℓ) {n : ℕ} {c : ℕ → ℝ} {f : ℕ → Space → ℝ} {v : ℕ → ℝ}
    (h : ∀ i < n, Val ℓ (f i) (v i)) : Val ℓ (fun x => ∑ i ∈ range n, c i * f i x) (∑ i ∈ range n, c i * v i) := by
  have hr : ∀ i ∈ range n, Rapid (f i) := fun i hi => (h i (mem_range.1 hi)).1
  refine ⟨?_, ?_⟩
  --> ⊢ Rapid fun x => ∑ i ∈ range n, c i * f i x
  · clear hr
    induction n with
    --> h : ∀ i < 0, Val ℓ (f i) (v i)  ⊢ Rapid fun x => ∑ i ∈ range 0, c i * f i x
    | zero => simp only [range_zero, sum_empty]; /-> ⊢ Rapid fun x => 0 -/ fun_prop
    | succ n ih =>
      --> ih : (∀ i < n, Val ℓ (f i) (v i)) → Rapid fun x => ∑ i ∈ range n, c i * f i x
      --> h : ∀ i < n + 1, Val ℓ (f i) (v i)  ⊢ Rapid fun x => ∑ i ∈ range (n + 1), c i * f i x
      have h1 := ih fun i hi => h i (by omega)
      --> h1 : Rapid fun x => ∑ i ∈ range n, c i * f i x
      have h2 := (h n (by omega)).1
      --> h2 : Rapid (f n)
      simp only [sum_range_succ]
      --> ⊢ Rapid fun x => ∑ i ∈ range n, c i * f i x + c n * f n x
      generalize hg : (fun x => ∑ i ∈ range n, c i * f i x) = g at h1
      --> g : Space → ℝ;  hg : (fun x => ∑ i ∈ range n, c i * f i x) = g;  h1 : Rapid g
      have : Rapid fun x => g x + c n * f n x := by fun_prop
      subst hg; /-> h1 : Rapid fun x => ∑ i ∈ range n, c i * f i x;  this : Rapid fun x => (fun x => ∑ i ∈ range n, c i * f i x) x + c n * f n x -/ exact this
  --> ⊢ (ℓ fun x => ∑ i ∈ range n, c i * f i x) = ∑ i ∈ range n, c i * v i
  · rw [hl _ _ _ hr]; /-> ⊢ ∑ i ∈ range n, c i * ℓ (f i) = ∑ i ∈ range n, c i * v i -/ exact sum_congr rfl fun i hi => by rw [(h i (mem_range.1 hi)).2]
lemma Val.cg {ℓ} {f g : Space → ℝ} {v} (h : Val ℓ f v) (e : ∀ x, g x = f x) : Val ℓ g v := by
  rwa [funext e]
def aoS (H : ℕ → ℝ) (i j : ℕ) : ℝ := ∑ t ∈ range (u_l i 0 + u_l j 0 + 1), u_E i j 0 t *
  ∑ u ∈ range (u_l i 1 + u_l j 1 + 1), u_E i j 1 u * ∑ v ∈ range (u_l i 2 + u_l j 2 + 1), u_E i j 2 v * H (u_I i j t u v)
def AA (H : ℕ → ℝ) (z : ℕ) : ℝ := aoS H (u_t1 z) (u_t2 z)
def BB (H : ℕ → ℝ) (p j : ℕ) : ℝ := ∑ i ∈ range (u_ln p), u_U p (u_lo p + i) * AA H (u_tr (u_lo p + i) j)
def C0 (H : ℕ → ℝ) (p q : ℕ) : ℝ := ∑ j ∈ range (u_ln q), u_U q (u_lo q + j) * BB H p (u_lo q + j)
def CC (H : ℕ → ℝ) (z : ℕ) : ℝ := C0 H (u_t1 z) (u_t2 z)
def rep (ρ σ : Space → ℝ) : ℝ := ∫ y, ∫ z, ρ y * σ z / ‖y - z‖
lemma lin1 {σ} (hσ : Rapid σ) : Lin (rep · σ) := by
  intro s c f hf
  --> s : Finset ℕ;  c : ℕ → ℝ;  f : ℕ → Space → ℝ;  hf : ∀ i ∈ s, Rapid (f i)
  --> ⊢ ((fun x => rep x σ) fun x => ∑ i ∈ s, c i * f i x) = ∑ i ∈ s, c i * (fun x => rep x σ) (f i)
  have := repulsion_sum_sum s (range 1) c (fun _ => 1) (σ := fun _ => σ) hf (fun _ _ => hσ)
  --> this : ∫ (x : Space) (y : Space), ((∑ i ∈ s, c i * f i x) * ∑ j ∈ range 1, 1 * σ y) / ‖x - y‖ = ∑ i ∈ s, c i * ∑ j ∈ range 1, 1 * ∫ (x : Space) (y : Space), f i x * σ y / ‖x - y‖
  simpa [rep] using this
lemma lin2 {σ} (hσ : Rapid σ) : Lin (rep σ ·) := by
  intro s c f hf
  --> s : Finset ℕ;  c : ℕ → ℝ;  f : ℕ → Space → ℝ;  hf : ∀ i ∈ s, Rapid (f i)
  --> ⊢ ((fun x => rep σ x) fun x => ∑ i ∈ s, c i * f i x) = ∑ i ∈ s, c i * (fun x => rep σ x) (f i)
  have := repulsion_sum_sum (range 1) s (fun _ => 1) c (ρ := fun _ => σ) (fun _ _ => hσ) hf
  --> this : ∫ (x : Space) (y : Space), ((∑ i ∈ range 1, 1 * σ x) * ∑ j ∈ s, c j * f j y) / ‖x - y‖ = ∑ i ∈ range 1, 1 * ∑ j ∈ s, c j * ∫ (x : Space) (y : Space), σ x * f j y / ‖x - y‖
  simpa [rep] using this
lemma intV (C : Space) {f : Space → ℝ} (hf : Rapid f) : Integrable fun x => 1 / ‖x - C‖ * f x := by
  have : Weight fun x : Space => 1 / ‖x - C‖ := HermiteGaussian.weight_coulomb.comp (Onto.id.sub_const C)
  have := (this.mul_rapid hf).integrable
  --> this : Integrable (fun x => 1 / ‖x - C‖ * f x) volume
  first | exact this | simpa [mul_comm, div_eq_mul_inv] using this
lemma lin3 (C : Space) : Lin fun ρ => ∫ x, 1 / ‖x - C‖ * ρ x := by
  intro s c f hf
  --> s : Finset ℕ;  c : ℕ → ℝ;  f : ℕ → Space → ℝ;  hf : ∀ i ∈ s, Rapid (f i)
  --> ⊢ ((fun ρ => ∫ (x : Space), 1 / ‖x - C‖ * ρ x) fun x => ∑ i ∈ s, c i * f i x) = ∑ i ∈ s, c i * (fun ρ => ∫ (x : Space), 1 / ‖x - C‖ * ρ x) (f i)
  simp only [← integral_const_mul]
  --> ⊢ ∫ (x : Space), 1 / ‖x - C‖ * ∑ i ∈ s, c i * f i x = ∑ x ∈ s, ∫ (a : Space), c x * (1 / ‖a - C‖ * f x a)
  rw [← integral_finsetSum _ fun i hi => (intV C (hf i hi)).const_mul _]
  --> ⊢ ∫ (x : Space), 1 / ‖x - C‖ * ∑ i ∈ s, c i * f i x = ∫ (a : Space), ∑ i ∈ s, c i * (1 / ‖a - C‖ * f i a)
  congr 1; funext x; rw [mul_sum]; /-> x : Space  ⊢ ∑ i ∈ s, 1 / ‖x - C‖ * (c i * f i x) = ∑ i ∈ s, c i * (1 / ‖x - C‖ * f i x) -/ exact sum_congr rfl fun _ _ => by ring
lemma nuc : dilated 1 nuclei = nucleiOf 5 u_Z u_X := by
  simp [dilated, nuclei, nucleiOf, List.range_succ, u_Z, u_X]
lemma XC_eq (c : ℕ) : !₂[u_X c 0, u_X c 1, u_X c 2] = XC c := by
  ext k; /-> k : Fin 3  ⊢ !₂[u_X c 0, u_X c 1, u_X c 2].ofLp k = (XC c).ofLp k -/ fin_cases k <;> rfl
variable (h : Ui.Facts)
include h
lemma hex {i} (hi : i < u_n) : 0 < u_ex (u_f i) := by simpa using h.2.1 i hi
lemma tb {i} (hi : i < u_n) : Trial (bs i) := by
  have := hex h hi
  --> this : 0 < u_ex (u_f i)
  unfold bs; apply trial_gto; /-> ⊢ 0 < u_ex (u_f i) -/ exact this
lemma hpe {a} (ha : a < u_nh) : 0 < u_pe (u_hp a) := by simpa using (h.2.2.2.2.1 a ha).1
lemma rH {a} (ha : a < u_nh) : Rapid (Hm a) := by
  have := hpe h ha
  --> this : 0 < u_pe (u_hp a)
  apply Trial.rapid; unfold Hm; /-> ⊢ Trial fun x => hermiteGauss (u_pe (u_hp a)) (fun k => u_hl a ↑k) (PC (u_hp a) - x) -/ fun_prop (disch := assumption)
lemma ao {ℓ} (hl : Lin ℓ) {H : ℕ → ℝ} (hH : ∀ a < u_nh, ℓ (Hm a) = H a) {i j} (hi : i < u_n) (hj : j < u_n) :
    Val ℓ (fun x => bs i x * bs j x) (aoS H i j) := by
  refine Val.cg ?_ fun x => gto_mul (add_pos (hex h hi) (hex h hj)) ..
  --> ⊢ Val ℓ (fun x => hermiteSum (u_ex (u_f i)) (XC (u_ce (u_f i))) (fun k => u_l i ↑k) (u_ex (u_f j)) (XC (u_ce (u_f j))) (fun k => u_l j ↑k) fun t => hermiteGauss (u_ex (u_f i) + u_ex (u_f j)) t (productCentre (u_ex (u_f i)) (XC (u_ce (u_f i))) (u_ex (u_f j)) (XC (u_ce (u_f j))) - x)) (aoS H i j)
  refine Val.sum hl fun t ht => Val.sum hl fun u hu => Val.sum hl fun v hv => ?_
  --> t : ℕ;  ht : t < (fun k => u_l i ↑k) 0 + (fun k => u_l j ↑k) 0 + 1;  u : ℕ
  --> hu : u < (fun k => u_l i ↑k) 1 + (fun k => u_l j ↑k) 1 + 1;  v : ℕ
  --> hv : v < (fun k => u_l i ↑k) 2 + (fun k => u_l j ↑k) 2 + 1
  --> ⊢ Val ℓ (fun x => (fun t => …) ![t, u, v]) (H (u_I i j t u v))
  obtain ⟨h1, h2, h3, h4, h5⟩ := h.2.2.2.2.2.2.1 i hi j hj t ht u hu v hv
  --> h1 : u_I i j t u v < u_nh;  h2 : u_hl (u_I i j t u v) 0 = t;  h3 : u_hl (u_I i j t u v) 1 = u
  --> h4 : u_hl (u_I i j t u v) 2 = v
  --> h5 : u_p1 (u_hp (u_I i j t u v)) = u_f i ∧ u_p2 (u_hp (u_I i j t u v)) = u_f j ∨ u_p1 (u_hp (u_I i j t u v)) = u_f j ∧ u_p2 (u_hp (u_I i j t u v)) = u_f i
  refine Val.cg ⟨rH h h1, hH _ h1⟩ fun x => ?_
  --> x : Space  ⊢ … = Hm (u_I i j t u v) x
  generalize u_I i j t u v = a at *
  --> a : ℕ;  h1 : a < u_nh;  h2 : u_hl a 0 = t;  h3 : u_hl a 1 = u;  h4 : u_hl a 2 = v
  --> h5 : u_p1 (u_hp a) = u_f i ∧ u_p2 (u_hp a) = u_f j ∨ u_p1 (u_hp a) = u_f j ∧ u_p2 (u_hp a) = u_f i
  --> ⊢ (fun t => hermiteGauss (u_ex (u_f i) + u_ex (u_f j)) t (productCentre (u_ex (u_f i)) (XC (u_ce (u_f i))) (u_ex (u_f j)) (XC (u_ce (u_f j))) - x)) ![t, u, v] = Hm a x
  have e1 : u_pe (u_hp a) = u_ex (u_f i) + u_ex (u_f j) := by
    rcases h5 with ⟨p, q⟩ | ⟨p, q⟩ <;> simp only [u_pe, p, q, add_comm]
  have e2 : PC (u_hp a) = productCentre (u_ex (u_f i)) (XC (u_ce (u_f i))) (u_ex (u_f j)) (XC (u_ce (u_f j))) := by
    ext k
    --> k : Fin 3
    --> ⊢ (PC (u_hp a)).ofLp k = (productCentre (u_ex (u_f i)) (XC (u_ce (u_f i))) (u_ex (u_f j)) (XC (u_ce (u_f j)))).ofLp k
    rcases h5 with ⟨p, q⟩ | ⟨p, q⟩ <;> simp [PC, productCentre, XC, u_pc, u_A, p, q, add_comm]
  have e3 : (fun k : Fin 3 => u_hl a k) = ![t, u, v] := by
    ext k; /-> k : Fin 3  ⊢ u_hl a ↑k = ![t, u, v] k -/ fin_cases k <;> simpa
  simp only [Hm, e1, e2, e3]
lemma ph_eq {p} (hp : p < 7 + u_nv) (x) : ph p x = ∑ i ∈ range (u_ln p), u_U p (u_lo p + i) * bs (u_lo p + i) x := by
  obtain ⟨h1, h2⟩ := h.2.2.2.1 p hp
  --> h1 : u_lo p + u_ln p ≤ u_n;  h2 : ∀ i < u_n, u_lo p ≤ i ∧ i < u_lo p + u_ln p ∨ u_U p i = 0
  have := sum_Ico_eq_sum_range (fun i => u_U p i * bs i x) (u_lo p) (u_lo p + u_ln p)
  --> this : ∑ k ∈ Ico (u_lo p) (u_lo p + u_ln p), u_U p k * bs k x = ∑ k ∈ range (u_lo p + u_ln p - u_lo p), u_U p (u_lo p + k) * bs (u_lo p + k) x
  rw [Nat.add_sub_cancel_left] at this
  --> this : … = ∑ k ∈ range (u_ln p), …
  rw [← this]; symm
  --> ⊢ ∑ k ∈ Ico (u_lo p) (u_lo p + u_ln p), u_U p k * bs k x = ph p x
  unfold ph combine
  --> ⊢ ∑ k ∈ Ico (u_lo p) (u_lo p + u_ln p), u_U p k * bs k x = ∑ p_1 ∈ range u_n, u_U p p_1 * bs p_1 x
  apply sum_subset
  --> ⊢ Ico (u_lo p) (u_lo p + u_ln p) ⊆ range u_n
  · intro i hi; simp only [mem_Ico, mem_range] at *; /-> i : ℕ;  hi : u_lo p ≤ i ∧ i < u_lo p + u_ln p  ⊢ i < u_n -/ omega
  --> ⊢ ∀ x_1 ∈ range u_n, x_1 ∉ Ico (u_lo p) (u_lo p + u_ln p) → u_U p x_1 * bs x_1 x = 0
  · intro i hi hn
    --> i : ℕ;  hi : i ∈ range u_n;  hn : i ∉ Ico (u_lo p) (u_lo p + u_ln p)  ⊢ u_U p i * bs i x = 0
    rcases h2 i (mem_range.1 hi) with h3 | h3
    --> h3 : u_lo p ≤ i ∧ i < u_lo p + u_ln p
    · exact absurd (mem_Ico.2 h3) hn
    --> h3 : u_U p i = 0
    · simp [h3]
lemma mo {ℓ} (hl : Lin ℓ) {H : ℕ → ℝ} (hH : ∀ a < u_nh, ℓ (Hm a) = H a) {p q} (hp : p < 7 + u_nv) (hq : q < 7 + u_nv) :
    Val ℓ (ph p * ph q) (CC H (u_tr p q)) := by
  have hA {i j} (hi : i < u_n) (hj : j < u_n) : Val ℓ (fun x => bs i x * bs j x) (AA H (u_tr i j)) := by
    rcases h.2.2.2.2.2.1 i hi j hj with ⟨a, b⟩ | ⟨a, b⟩ <;> rw [AA, a, b]
    --> a : u_t1 (u_tr i j) = i;  b : u_t2 (u_tr i j) = j  ⊢ Val ℓ (fun x => bs i x * bs j x) (aoS H i j)
    · exact ao h hl hH hi hj
    --> a : u_t1 (u_tr i j) = j;  b : u_t2 (u_tr i j) = i  ⊢ Val ℓ (fun x => bs i x * bs j x) (aoS H j i)
    · exact (ao h hl hH hj hi).cg fun x => mul_comm _ _
  have hB {p j} (hp : p < 7 + u_nv) (hj : j < u_n) : Val ℓ (fun x => ph p x * bs j x) (BB H p j) := by
    have := (h.2.2.2.1 p hp).1
    --> this : u_lo p + u_ln p ≤ u_n
    refine (Val.sum hl fun i hi => hA (i := u_lo p + i) (by omega) hj).cg fun x => ?_
    --> x : Space
    --> ⊢ ph p x * bs j x = ∑ i ∈ range (u_ln p), u_U p (u_lo p + i) * (bs (u_lo p + i) x * bs j x)
    simp only [ph_eq h hp, sum_mul, mul_assoc]
  have hC {p q} (hp : p < 7 + u_nv) (hq : q < 7 + u_nv) : Val ℓ (ph p * ph q) (C0 H p q) := by
    have := (h.2.2.2.1 q hq).1
    --> this : u_lo q + u_ln q ≤ u_n
    refine (Val.sum hl fun j hj => hB (j := u_lo q + j) hp (by omega)).cg fun x => ?_
    --> x : Space
    --> ⊢ (ph p * ph q) x = ∑ i ∈ range (u_ln q), u_U q (u_lo q + i) * (ph p x * bs (u_lo q + i) x)
    rw [Pi.mul_apply, ph_eq h hq, mul_sum]; /-> ⊢ ∑ i ∈ range (u_ln q), ph p x * (u_U q (u_lo q + i) * bs (u_lo q + i) x) = … -/ exact sum_congr rfl fun _ _ => by ring
  have := h.1
  --> this : 7 + u_nv ≤ u_n
  rcases h.2.2.2.2.2.1 p (by omega) q (by omega) with ⟨a, b⟩ | ⟨a, b⟩ <;> rw [CC, a, b]
  --> a : u_t1 (u_tr p q) = p;  b : u_t2 (u_tr p q) = q  ⊢ Val ℓ (ph p * ph q) (C0 H p q)
  · exact hC hp hq
  --> a : u_t1 (u_tr p q) = q;  b : u_t2 (u_tr p q) = p  ⊢ Val ℓ (ph p * ph q) (C0 H q p)
  · rw [mul_comm]; /-> ⊢ Val ℓ (ph q * ph p) (C0 H q p) -/ exact hC hq hp
lemma hJ {a b} (ha : a < u_nh) (hb : b < u_nh) : rep (Hm a) (Hm b) = u_J b a := by
  have l1 := (h.2.2.2.2.1 a ha).2
  --> l1 : u_hl a 0 + u_hl a 1 + u_hl a 2 ≤ u_pL (u_hp a)
  have l2 := (h.2.2.2.2.1 b hb).2
  --> l2 : u_hl b 0 + u_hl b 1 + u_hl b 2 ≤ u_pL (u_hp b)
  unfold rep Hm
  --> ⊢ ∫ (y : Space) (z : Space), hermiteGauss (u_pe (u_hp a)) (fun k => u_hl a ↑k) (PC (u_hp a) - y) * hermiteGauss (u_pe (u_hp b)) (fun k => u_hl b ↑k) (PC (u_hp b) - z) / ‖y - z‖ = u_J b a
  rw [hermiteGauss_repulsion (hpe h ha) (hpe h hb), hermiteCoulomb_eq_sum, u_J, u_R]
  refine congrArg₂ _ (by simp [u_pf]) (congrArg₂ _ (by simp) ?_)
  refine sum_congr rfl fun i hi => congrArg₂ _ rfl (sum_congr rfl fun j hj => congrArg₂ _ rfl (sum_congr rfl fun k hk => congrArg₂ _ rfl ?_))
  --> i : ℕ;  hi : i ∈ range (u_hl a 0 + u_hl b 0 + 1);  j : ℕ;  hj : j ∈ range (u_hl a 1 + u_hl b 1 + 1)
  --> k : ℕ;  hk : k ∈ range (u_hl a 2 + u_hl b 2 + 1)
  --> ⊢ (-2 * (u_pe (u_hp a) * u_pe (u_hp b) / (u_pe (u_hp a) + u_pe (u_hp b)))) ^ (0 + i + j + k) * boys (0 + i + j + k) (u_pe (u_hp a) * u_pe (u_hp b) / (u_pe (u_hp a) + u_pe (u_hp b)) * ((PC (u_hp a) - PC (u_hp b)).ofLp 0 ^ 2 + (PC (u_hp a) - PC (u_hp b)).ofLp 1 ^ 2 + (PC (u_hp a) - PC (u_hp b)).ofLp 2 ^ 2)) = u_F (u_hp a) (u_hp b) (i + j + k)
  have : i + j + k ≤ u_pL (u_hp a) + u_pL (u_hp b) := by simp only [mem_range] at *; /-> hi : i < u_hl a 0 + u_hl b 0 + 1;  hj : j < u_hl a 1 + u_hl b 1 + 1;  hk : k < u_hl a 2 + u_hl b 2 + 1 -/ omega
  rw [u_F, if_pos this, u_ee, u_top, boys_down this]
  --> ⊢ … = (-2 * u_al (u_hp a) (u_hp b)) ^ (i + j + k) * boys (i + j + k) (u_xx (u_hp a) (u_hp b))
  simp [u_xx, u_al, u_dx, PC]
lemma hg {p q r s} (hp : p < 7 + u_nv) (hq : q < 7 + u_nv) (hr : r < 7 + u_nv) (hs : s < 7 + u_nv) :
    rep (ph p * ph q) (ph r * ph s) = u_C2 (u_tr p q) (u_tr r s) := by
  have r1 : Rapid (ph p * ph q) := (mo h (lin3 0) (fun _ _ => rfl) hp hq).1
  exact (mo h (lin2 r1) (H := fun b => u_C1 b (u_tr p q))
    (fun b hb => (mo h (lin1 (rH h hb)) (H := u_J b) (fun a ha => hJ h ha hb) hp hq).2) hr hs).2
lemma hh0 {i j} (hi : i < u_n) (hj : j < u_n) :
    form₁ (fun y => -((nucleiOf 5 u_Z u_X).map fun n => n.1 / ‖y - n.2‖).sum) (bs i) (bs j) = u_h0 i j := by
  have hp := add_pos (hex h hi) (hex h hj)
  --> hp : 0 < u_ex (u_f i) + u_ex (u_f j)
  have hv (c) := ao h (lin3 (XC c)) (H := u_HV c) (fun a ha => by
    --> c a : ℕ;  ha : a < u_nh  ⊢ ∫ (x : Space), 1 / ‖x - XC c‖ * Hm a x = u_HV c a
    unfold Hm; rw [hermiteGauss_coulomb (hpe h ha), hermiteCoulomb_eq]; simp [u_HV, PC, XC]) hi hj
  --> hv : ∀ (c : ℕ), Val (fun ρ => ∫ (x : Space), 1 / ‖x - XC c‖ * ρ x) (fun x => bs i x * bs j x) (aoS (u_HV c) i j)
  have hw (c) : Weight fun x : Space => 1 / ‖x - XC c‖ := HermiteGaussian.weight_coulomb.comp (Onto.id.sub_const _)
  have e : (fun y : Space => -((nucleiOf 5 u_Z u_X).map fun n => n.1 / ‖y - n.2‖).sum) = fun y => -∑ c ∈ range 5, u_Z c * (1 / ‖y - XC c‖) := by
    funext y; /-> y : Space  ⊢ -(List.map (fun n => n.1 / ‖y - n.2‖) (nucleiOf 5 u_Z u_X)).sum = -∑ c ∈ range 5, u_Z c * (1 / ‖y - XC c‖) -/ simp only [sum_nucleiOf, XC_eq, mul_one_div]
  rw [e, form₁_eq (by fun_prop) (tb h hi) (tb h hj), u_h0, sub_eq_add_neg]
  --> ⊢ ∑ k, (∫ (x : Space), pd (unit k) (bs i) x * pd (unit k) (bs j) x) / 2 + ∫ (x : Space), (-∑ c ∈ range 5, u_Z c * (1 / ‖x - XC c‖)) * (bs i x * bs j x) = (u_T1 i j 0 * u_S1 i j 1 * u_S1 i j 2 + u_S1 i j 0 * u_T1 i j 1 * u_S1 i j 2 + u_S1 i j 0 * u_S1 i j 1 * u_T1 i j 2) / 2 + -∑ c ∈ range 5, u_Z c * u_AV c i j
  congr 1
  --> ⊢ ∑ k, (∫ (x : Space), pd (unit k) (bs i) x * pd (unit k) (bs j) x) / 2 = (u_T1 i j 0 * u_S1 i j 1 * u_S1 i j 2 + u_S1 i j 0 * u_T1 i j 1 * u_S1 i j 2 + u_S1 i j 0 * u_S1 i j 1 * u_T1 i j 2) / 2
  · unfold bs
    --> ⊢ ∑ k, (∫ (x : Space), pd (unit k) (gto (u_ex (u_f i)) (XC (u_ce (u_f i))) fun k => u_l i ↑k) x * pd (unit k) (gto (u_ex (u_f j)) (XC (u_ce (u_f j))) fun k => u_l j ↑k) x) / 2 = …
    simp only [gto_slopes hp]
    --> ⊢ ∑ x, (∏ x_1, if x_1 = x then qm_slopes (u_ex (u_f i)) ((XC (u_ce (u_f i))).ofLp x_1) (u_l i ↑x_1) (u_ex (u_f j)) ((XC (u_ce (u_f j))).ofLp x_1) (u_l j ↑x_1) else qm_overlap (u_ex (u_f i)) ((XC (u_ce (u_f i))).ofLp x_1) (u_l i ↑x_1) (u_ex (u_f j)) ((XC (u_ce (u_f j))).ofLp x_1) (u_l j ↑x_1)) / 2 = …
    simp [Fin.sum_univ_three, Fin.prod_univ_three, u_T1, u_S1, XC, u_A]; ring
  --> ⊢ … = -∑ c ∈ range 5, u_Z c * u_AV c i j
  · simp only [neg_mul, integral_neg, sum_mul, mul_assoc]
    --> ⊢ -∫ (a : Space), ∑ x ∈ range 5, u_Z x * (1 / ‖a - XC x‖ * (bs i a * bs j a)) = -∑ c ∈ range 5, u_Z c * u_AV c i j
    rw [integral_finsetSum _ fun c _ => (intV _ (hv c).1).const_mul _]
    --> ⊢ -∑ i_1 ∈ range 5, ∫ (a : Space), u_Z i_1 * (1 / ‖a - XC i_1‖ * (bs i a * bs j a)) = -∑ c ∈ range 5, u_Z c * u_AV c i j
    congr 1; refine sum_congr rfl fun c _ => ?_
    --> c : ℕ;  x✝ : c ∈ range 5
    --> ⊢ ∫ (a : Space), u_Z c * (1 / ‖a - XC c‖ * (bs i a * bs j a)) = u_Z c * u_AV c i j
    rw [integral_const_mul]; /-> ⊢ u_Z c * ∫ (a : Space), 1 / ‖a - XC c‖ * (bs i a * bs j a) = u_Z c * u_AV c i j -/ exact congrArg _ (hv c).2
lemma orb : Orbitals (7 + u_nv) ph := by
  refine orbitals_of_gramSchmidt (fun p hp => tb h hp) u_S u_C u_GW (fun p hp q hq => ?_) (fun j _ i _ => ?_) (fun i p => ?_) (fun i hi => by simpa using h.2.2.1 i hi)
  --> p : ℕ;  hp : p < u_n;  q : ℕ;  hq : q < u_n  ⊢ ∫ (y : Space), bs p y * bs q y = u_S p q
  · unfold bs; rw [gto_overlap (add_pos (hex h hp) (hex h hq)), Fin.prod_univ_three]; /-> ⊢ qm_overlap (u_ex (u_f p)) ((XC (u_ce (u_f p))).ofLp 0) (u_l p ↑0) (u_ex (u_f q)) ((XC (u_ce (u_f q))).ofLp 0) (u_l q ↑0) * qm_overlap (u_ex (u_f p)) ((XC (u_ce (u_f p))).ofLp 1) (u_l p ↑1) (u_ex (u_f q)) ((XC (u_ce (u_f q))).ofLp 1) (u_l q ↑1) * qm_overlap (u_ex (u_f p)) ((XC (u_ce (u_f p))).ofLp 2) (u_l p ↑2) (u_ex (u_f q)) ((XC (u_ce (u_f q))).ofLp 2) (u_l q ↑2) = u_S p q -/ rfl
  --> j : ℕ;  x✝¹ : j < 7 + u_nv;  i : ℕ;  x✝ : i ≤ j
  --> ⊢ u_GW i j = ∑ p ∈ range u_n, u_C j p * ∑ q ∈ range u_n, u_S p q * u_C i q - ∑ k ∈ range i, u_GW k j * u_GW k i / u_GW k k
  · rw [u_GW]; /-> ⊢ ∑ p ∈ range u_n, u_C j p * u_SC i p - … = ∑ p ∈ range u_n, u_C j p * ∑ q ∈ range u_n, u_S p q * u_C i q - ∑ k ∈ range i, u_GW k j * u_GW k i / u_GW k k -/ rfl
  --> i p : ℕ  ⊢ u_U i p = (u_C i p - ∑ k ∈ range i, u_GW k i / √(u_GW k k) * u_U k p) / √(u_GW i i)
  · rw [u_U]
theorem ub : curve 1 ≤ u_UB := by
  rw [curve, nuc]
  --> ⊢ (molecule 14 7 (nucleiOf 5 u_Z u_X)).groundEnergy ≤ u_UB
  have so := CI.SpinOrbitals.interleave (φ := fun _ => ph) fun _ _ => orb h
  --> so : CI.SpinOrbitals (2 * (7 + u_nv)) (fun x => x % 2) fun p => ph (p / 2)
  have el := elements_molecule 14 7 (nucleiOf 5 u_Z u_X)
  --> el : Elements (form (molecule 14 7 (nucleiOf 5 u_Z u_X))) (nuclearRepulsion (nucleiOf 5 u_Z u_X)) (form₁ fun y => -(List.map (fun n => n.1 / ‖y - n.2‖) (nucleiOf 5 u_Z u_X)).sum) fun ρ σ => ∫ (y : Space) (z : Space), ρ y * σ z / ‖y - z‖
  have e1 := CI.element_wave el so (N := 14) (up := 7) (down := 7) rfl UC.Ψ_mem UC.Ψ_mem
  have e2 := CI.overlap_wave so (N := 14) (up := 7) (down := 7) rfl UC.Ψ_mem UC.Ψ_mem
  --> e2 : ∫ (x : Config 14), CI.wave 14 7 (2 * (7 + u_nv)) (fun x => x % 2) (fun p => ph (p / 2)) UC.Ψ x * CI.wave 14 7 (2 * (7 + u_nv)) (fun x => x % 2) (fun p => ph (p / 2)) UC.Ψ x = ((CI.dot (2 * (7 + u_nv))) UC.Ψ) UC.Ψ
  have tr := CI.trial_wave (N := 14) (up := 7) (v := UC.Ψ) so
  --> tr : Trial (CI.wave 14 7 (2 * (7 + u_nv)) (fun x => x % 2) (fun p => ph (p / 2)) UC.Ψ)
  have pa : Pauli 7 (CI.wave 14 7 (2 * (7 + u_nv)) (· % 2) (fun p => ph (p / 2)) UC.Ψ) := CI.pauli_wave
  generalize CI.wave 14 7 (2 * (7 + u_nv)) (· % 2) (fun p => ph (p / 2)) UC.Ψ = ψ at *
  --> ψ : Config 14 → ℝ
  --> e1 : form (molecule 14 7 (nucleiOf 5 u_Z u_X)) ψ ψ = CI.element (2 * (7 + u_nv)) (fun x => x % 2) (nuclearRepulsion (nucleiOf 5 u_Z u_X)) (fun p q => form₁ (fun y => -(List.map (fun n => n.1 / ‖y - n.2‖) (nucleiOf 5 u_Z u_X)).sum) (ph (p / 2)) (ph (q / 2))) (fun p q r s => ∫ (y : Space) (z : Space), (ph (p / 2) * ph (q / 2)) y * (ph (r / 2) * ph (s / 2)) z / ‖y - z‖) UC.Ψ UC.Ψ
  --> e2 : ∫ (x : Config 14), ψ x * ψ x = ((CI.dot (2 * (7 + u_nv))) UC.Ψ) UC.Ψ;  tr : Trial ψ
  --> pa : Pauli 7 ψ
  have e3 : ∫ x, ψ x ^ 2 = u_N 0 := by simp only [sq]; rw [e2]; /-> ⊢ ((CI.dot (2 * (7 + u_nv))) UC.Ψ) UC.Ψ = u_N 0 -/ exact UC.nrm
  obtain ⟨n1, n2, -⟩ := h.2.2.2.2.2.2.2
  --> n1 : 0 < u_N 0;  n2 : u_Et 0 ≤ u_UB * u_N 0
  refine (regular_molecule _ _ _).groundEnergy_le (φ := ψ) ?_ (by rw [e3]; simpa using n1) ?_
  --> ⊢ Admits (molecule 14 7 (nucleiOf 5 u_Z u_X)).Allowed ψ
  · have := admits_confined (region := Set.univ) tr pa (by simp)
    --> this : Admits (fun φ => Pauli 7 φ ∧ ∀ (x : Config 14), φ x ≠ 0 → ∀ (i : Fin 14), x i ∈ Set.univ) ψ
    simp only [Set.mem_univ, implies_true, and_true] at this; /-> this : Admits (fun φ => Pauli 7 φ) ψ -/ exact this
  --> ⊢ (molecule 14 7 (nucleiOf 5 u_Z u_X)).energy ψ ≤ u_UB * ∫ (x : Config 14), ψ x ^ 2
  · rw [e3, ← form_self, e1]
    --> ⊢ CI.element (2 * (7 + u_nv)) (fun x => x % 2) (nuclearRepulsion (nucleiOf 5 u_Z u_X)) (fun p q => form₁ (fun y => -(List.map (fun n => n.1 / ‖y - n.2‖) (nucleiOf 5 u_Z u_X)).sum) (ph (p / 2)) (ph (q / 2))) (fun p q r s => ∫ (y : Space) (z : Space), (ph (p / 2) * ph (q / 2)) y * (ph (r / 2) * ph (s / 2)) z / ‖y - z‖) UC.Ψ UC.Ψ ≤ u_UB * u_N 0
    refine le_trans (le_of_eq ?_) n2
    --> ⊢ … = u_Et 0
    refine (UC.elem _ (fun p q => form₁ _ (ph p) (ph q)) (fun p q r s => rep (ph p * ph q) (ph r * ph s))).trans ?_
    --> ⊢ nuclearRepulsion (nucleiOf 5 u_Z u_X) * u_N 0 + ∑ p ∈ range (7 + u_nv), ∑ q ∈ range (7 + u_nv), form₁ … (ph p) (ph q) * u_D p q + (∑ p ∈ range (7 + u_nv), ∑ q ∈ range (7 + u_nv), ∑ r ∈ range (7 + u_nv), ∑ s ∈ range (7 + u_nv), rep (ph p * ph q) (ph r * ph s) * (u_W p q r s - u_d q r * u_D p s)) / 2 = u_Et 0
    rw [u_Et]
    --> ⊢ … = (∑ c ∈ range 5, ∑ d ∈ range c, u_Z c * u_Z d / √((u_X c 0 - u_X d 0) ^ 2 + (u_X c 1 - u_X d 1) ^ 2 + (u_X c 2 - u_X d 2) ^ 2)) * u_N 0 + ∑ p ∈ range (7 + u_nv), ∑ q ∈ range (7 + u_nv), u_h p q * u_D p q + (∑ p ∈ range (7 + u_nv), ∑ q ∈ range (7 + u_nv), u_E2 p q) / 2
    refine congrArg₂ _ (congrArg₂ _ (congrArg₂ _ ?_ rfl) ?_) (congrArg₂ _ ?_ (by simp))
    --> ⊢ … = ∑ c ∈ range 5, …
    · rw [nuclearRepulsion_nucleiOf]
      --> ⊢ ∑ a ∈ range 5, ∑ b ∈ range a, u_Z a * u_Z b / √(∑ k ∈ range 3, (u_X a k - u_X b k) ^ 2) = …
      all_goals (refine sum_congr rfl fun _ _ => sum_congr rfl fun _ _ => ?_; simp [sum_range_succ])
    --> ⊢ ∑ p ∈ range (7 + u_nv), ∑ q ∈ range (7 + u_nv), form₁ (fun y => -(List.map (fun n => n.1 / ‖y - n.2‖) (nucleiOf 5 u_Z u_X)).sum) (ph p) (ph q) * u_D p q = ∑ p ∈ range (7 + u_nv), ∑ q ∈ range (7 + u_nv), u_h p q * u_D p q
    · refine sum_congr rfl fun p _ => sum_congr rfl fun q _ => congrArg₂ _ ?_ rfl
      --> p : ℕ;  x✝¹ : p ∈ range (7 + u_nv);  q : ℕ;  x✝ : q ∈ range (7 + u_nv)
      --> ⊢ form₁ (fun y => -(List.map (fun n => n.1 / ‖y - n.2‖) (nucleiOf 5 u_Z u_X)).sum) (ph p) (ph q) = u_h p q
      rw [ph, el.one_combine (fun p hp => tb h hp), u_h]
      --> ⊢ ∑ p_1 ∈ range u_n, ∑ q_1 ∈ range u_n, u_U p p_1 * form₁ … (bs p_1) (bs q_1) * u_U q q_1 = ∑ i ∈ range u_n, u_U p i * u_h1 q i
      refine sum_congr rfl fun i hi => ?_
      --> i : ℕ;  hi : i ∈ range u_n
      --> ⊢ ∑ q_1 ∈ range u_n, u_U p i * form₁ … (bs i) (bs q_1) * u_U q q_1 = u_U p i * u_h1 q i
      rw [u_h1, mul_sum]
      --> ⊢ … = ∑ i_1 ∈ range u_n, u_U p i * (u_h0 i i_1 * u_U q i_1)
      exact sum_congr rfl fun j hj => by rw [hh0 h (mem_range.1 hi) (mem_range.1 hj), mul_assoc]
    --> ⊢ ∑ p ∈ range (7 + u_nv), … = ∑ p ∈ range (7 + u_nv), ∑ q ∈ range (7 + u_nv), u_E2 p q
    · refine sum_congr rfl fun p hp => sum_congr rfl fun q hq => sum_congr rfl fun r hr => sum_congr rfl fun s hs => ?_
      --> p : ℕ;  hp : p ∈ range (7 + u_nv);  q : ℕ;  hq : q ∈ range (7 + u_nv);  r : ℕ
      --> hr : r ∈ range (7 + u_nv);  s : ℕ;  hs : s ∈ range (7 + u_nv)
      --> ⊢ … = u_C2 (u_tr p q) (u_tr r s) * (u_W p q r s - u_d q r * u_D p s)
      rw [hg h (mem_range.1 hp) (mem_range.1 hq) (mem_range.1 hr) (mem_range.1 hs)]
end
end UI
end

-- Module Cell
section
namespace BN
open Finset QM
def Adm (u p : ℝ → ℝ) : Prop := Continuous p ∧ ∀ x, HasDerivAt u (p x) x
theorem Adm.c {u p} (h : Adm u p) : Continuous u :=
  continuous_iff_continuousAt.2 fun x => (h.2 x).continuousAt
section
variable {f g u p : ℝ → ℝ} {a b : ℝ}
theorem iadd (hf : Continuous f) (hg : Continuous g) :
    ∫ x in a..b, f x + g x = (∫ x in a..b, f x) + ∫ x in a..b, g x :=
  intervalIntegral.integral_add (hf.intervalIntegrable _ _) (hg.intervalIntegrable _ _)
theorem isub (hf : Continuous f) (hg : Continuous g) :
    ∫ x in a..b, f x - g x = (∫ x in a..b, f x) - ∫ x in a..b, g x :=
  intervalIntegral.integral_sub (hf.intervalIntegrable _ _) (hg.intervalIntegrable _ _)
theorem isum {ι} {s : Finset ι} {f : ι → ℝ → ℝ} (hf : ∀ i, Continuous (f i)) :
    ∫ x in a..b, ∑ i ∈ s, f i x = ∑ i ∈ s, ∫ x in a..b, f i x :=
  intervalIntegral.integral_finsetSum fun i _ => (hf i).intervalIntegrable _ _
theorem imul (c : ℝ) : ∫ x in a..b, c * f x = c * ∫ x in a..b, f x := intervalIntegral.integral_const_mul _ _
theorem icon (c : ℝ) : ∫ _ in a..b, c = (b - a) * c := by simp
theorem imono (h : a ≤ b) (hf : Continuous f) (hg : Continuous g) (H : ∀ x, a ≤ x → x ≤ b → f x ≤ g x) :
    ∫ x in a..b, f x ≤ ∫ x in a..b, g x :=
  intervalIntegral.integral_mono_on h (hf.intervalIntegrable _ _) (hg.intervalIntegrable _ _) fun x h => H x h.1 h.2
theorem iadj (hf : Continuous f) (a b c : ℝ) : (∫ x in a..b, f x) + ∫ x in b..c, f x = ∫ x in a..c, f x :=
  intervalIntegral.integral_add_adjacent_intervals (hf.intervalIntegrable _ _) (hf.intervalIntegrable _ _)
theorem icells (hf : Continuous f) (x : ℕ → ℝ) (n : ℕ) : ∑ k ∈ range n, ∫ s in x k..x (k+1), f s = ∫ s in x 0..x n, f s :=
  intervalIntegral.sum_integral_adjacent_intervals fun _ _ => hf.intervalIntegrable _ _
theorem isq (f : ℝ → ℝ) (h : a ≤ b) : 0 ≤ ∫ x in a..b, f x ^ 2 :=
  intervalIntegral.integral_nonneg h fun _ _ => sq_nonneg _
theorem ftc_le (h : a ≤ b) (hd : ∀ x, HasDerivAt u (p x) x) (hg : Continuous g) (H : ∀ x, p x ≤ g x) :
    u b - u a ≤ ∫ x in a..b, g x :=
  intervalIntegral.sub_le_integral_of_hasDeriv_right_of_le h (fun x _ => (hd x).continuousAt.continuousWithinAt)
    (fun x _ => (hd x).hasDerivWithinAt) hg.integrableOn_Icc fun x _ => H x
theorem cs (H : Adm u p) (h : a ≤ b) : (u b - u a) ^ 2 ≤ (b - a) * ∫ x in a..b, p x ^ 2 := by
  rcases h.eq_or_lt with rfl | h'
  --> h : a ≤ a  ⊢ (u a - u a) ^ 2 ≤ (a - a) * ∫ (x : ℝ) in a..a, p x ^ 2
  · simp
  --> h' : a < b
  have hp := H.1
  --> hp : Continuous p
  have h0 : 0 < b - a := by linarith
  obtain ⟨c, hc⟩ : ∃ c, u b = u a + c * (b - a) := ⟨(u b - u a) / (b - a), by field_simp; /-> ⊢ u b = u a + (u b - u a) -/ ring⟩
  have := ftc_le (g := fun x => p x ^ 2) h (fun x => ((H.2 x).const_mul (2*c)).fun_sub ((hasDerivAt_id' x).const_mul (c^2)))
    (by fun_prop) (fun x => by nlinarith [sq_nonneg (p x - c)])
  --> this : 2 * c * u b - c ^ 2 * b - (2 * c * u a - c ^ 2 * a) ≤ ∫ (x : ℝ) in a..b, p x ^ 2
  rw [hc] at this ⊢
  --> this : 2 * c * (u a + c * (b - a)) - c ^ 2 * b - (2 * c * u a - c ^ 2 * a) ≤ ∫ (x : ℝ) in a..b, p x ^ 2
  --> ⊢ (u a + c * (b - a) - u a) ^ 2 ≤ (b - a) * ∫ (x : ℝ) in a..b, p x ^ 2
  nlinarith [mul_le_mul_of_nonneg_left this h0.le]
theorem ends (H : Adm u p) (h : a < b) {m : ℝ} (hm : ∫ x in a..b, u x = (b - a) * m) :
    2 * ((u a - m) ^ 2 + (u b - m) ^ 2) ≤ (b - a) * ∫ x in a..b, p x ^ 2 := by
  have hp := H.1
  --> hp : Continuous p
  have h0 : 0 < b - a := by linarith
  obtain ⟨c, hc⟩ : ∃ c, u a = m - c * (b - a) / 2 := ⟨2 * (m - u a) / (b - a), by field_simp; /-> ⊢ u a = m - (m - u a) -/ ring⟩
  obtain ⟨d, hd⟩ : ∃ d, u b = m + (c + d * (b - a)) * (b - a) / 2 := ⟨(2 * (u b - m) / (b - a) - c) / (b - a), by field_simp; /-> ⊢ u b * 2 = m * 2 + (c * (b - a) + (2 * (u b - m) - c * (b - a))) -/ ring⟩
  have I := fun x : ℝ => (hasDerivAt_id' x).sub_const a
  --> I : ∀ (x : ℝ), HasDerivAt (fun x => x - a) 1 x
  have := ftc_le (g := fun x => p x ^ 2) h.le (fun x =>
    ((((H.2 x).fun_mul (((I x).const_mul d).const_add c)).fun_sub
      ((H.c.integral_hasStrictDerivAt a x).hasDerivAt.const_mul d)).const_mul 2).fun_sub
      ((((I x).const_mul (c^2)).fun_add (((I x).fun_pow 2).const_mul (c*d))).fun_add (((I x).fun_pow 3).const_mul (d^2/3))))
    (by fun_prop) (fun x => by norm_num; /-> x : ℝ  ⊢ 2 * (p x * (c + d * (x - a)) + u x * d - d * u x) ≤ p x ^ 2 + (c ^ 2 + c * d * (2 * (x - a)) + d ^ 2 / 3 * (3 * (x - a) ^ 2)) -/ nlinarith [sq_nonneg (p x - c - d * (x - a))])
  --> this : 2 * (u b * (c + d * (b - a)) - d * ∫ (x : ℝ) in a..b, u x) - (c ^ 2 * (b - a) + c * d * (b - a) ^ 2 + d ^ 2 / 3 * (b - a) ^ 3) - (2 * (u a * (c + d * (a - a)) - d * ∫ (x : ℝ) in a..a, u x) - (c ^ 2 * (a - a) + c * d * (a - a) ^ 2 + d ^ 2 / 3 * (a - a) ^ 3)) ≤ ∫ (x : ℝ) in a..b, p x ^ 2
  simp only [hm, intervalIntegral.integral_same] at this
  --> this : 2 * (u b * (c + d * (b - a)) - d * ((b - a) * m)) - … - (2 * (u a * (c + d * (a - a)) - d * 0) - …) ≤ ∫ (x : ℝ) in a..b, p x ^ 2
  rw [hc, hd] at this ⊢
  --> this : 2 * ((m + (c + d * (b - a)) * (b - a) / 2) * (c + d * (b - a)) - d * ((b - a) * m)) - … - (2 * ((m - c * (b - a) / 2) * (c + d * (a - a)) - d * 0) - …) ≤ ∫ (x : ℝ) in a..b, p x ^ 2
  --> ⊢ 2 * ((m - c * (b - a) / 2 - m) ^ 2 + (m + (c + d * (b - a)) * (b - a) / 2 - m) ^ 2) ≤ …
  nlinarith [mul_le_mul_of_nonneg_left this h0.le, sq_nonneg (d * (b-a)^2)]
theorem poinc (H : Adm u p) (h : a < b) {m : ℝ} (hm : ∫ x in a..b, u x = (b - a) * m) :
    ∫ x in a..b, (u x - m) ^ 2 ≤ (b - a) ^ 2 / 8 * ∫ x in a..b, p x ^ 2 := by
  have hp := H.1
  --> hp : Continuous p
  have hu := H.c
  --> hu : Continuous u
  obtain ⟨c, hc⟩ : ∃ c, c = (a + b) / 2 := ⟨_, rfl⟩
  have A := iadj (f := fun x => p x ^ 2) (by fun_prop)
  --> A : ∀ (a b c : ℝ), (∫ (x : ℝ) in a..b, p x ^ 2) + ∫ (x : ℝ) in b..c, p x ^ 2 = ∫ (x : ℝ) in a..c, p x ^ 2
  have h1 : ∫ x in a..c, (u x - u c) ^ 2 ≤ ∫ x in a..c, (∫ x in a..c, p x ^ 2) * (c - x) :=
    imono (by linarith) (by fun_prop) (by fun_prop) fun x h1 h2 => by
      --> x : ℝ;  h1 : a ≤ x;  h2 : x ≤ c  ⊢ (u x - u c) ^ 2 ≤ (∫ (x : ℝ) in a..c, p x ^ 2) * (c - x)
      rw [← A a x c]; /-> ⊢ (u x - u c) ^ 2 ≤ ((∫ (x : ℝ) in a..x, p x ^ 2) + ∫ (x : ℝ) in x..c, p x ^ 2) * (c - x) -/ nlinarith [cs H h2, mul_nonneg (isq p h1) (sub_nonneg.2 h2)]
  have h2 : ∫ x in c..b, (u x - u c) ^ 2 ≤ ∫ x in c..b, (∫ x in c..b, p x ^ 2) * (x - c) :=
    imono (by linarith) (by fun_prop) (by fun_prop) fun x h1 h2 => by
      --> x : ℝ;  h1 : c ≤ x;  h2 : x ≤ b  ⊢ (u x - u c) ^ 2 ≤ (∫ (x : ℝ) in c..b, p x ^ 2) * (x - c)
      rw [← A c x b]; /-> ⊢ (u x - u c) ^ 2 ≤ ((∫ (x : ℝ) in c..x, p x ^ 2) + ∫ (x : ℝ) in x..b, p x ^ 2) * (x - c) -/ nlinarith [cs H h1, mul_nonneg (isq p h2) (sub_nonneg.2 h1)]
  have h3 : ∫ x in a..b, (u x - m) ^ 2 ≤ ∫ x in a..b, (u x - u c) ^ 2 + (2 * (u c - m)) * (u x - m) :=
    imono h.le (by fun_prop) (by fun_prop) fun x _ _ => by nlinarith [sq_nonneg (u c - m)]
  rw [imul, isub (f := fun _ => c) (g := fun x => x) continuous_const continuous_id', icon, integral_id] at h1
  --> h1 : ∫ (x : ℝ) in a..c, (u x - u c) ^ 2 ≤ (∫ (x : ℝ) in a..c, p x ^ 2) * ((c - a) * c - (c ^ 2 - a ^ 2) / 2)
  rw [imul, isub (g := fun _ => c) (f := fun x => x) continuous_id' continuous_const, icon, integral_id] at h2
  --> h2 : ∫ (x : ℝ) in c..b, (u x - u c) ^ 2 ≤ (∫ (x : ℝ) in c..b, p x ^ 2) * ((b ^ 2 - c ^ 2) / 2 - (b - c) * c)
  simp (disch := fun_prop) only [iadd, imul, isub, icon, hm] at h3
  --> h3 : ∫ (x : ℝ) in a..b, (u x - m) ^ 2 ≤ (∫ (x : ℝ) in a..b, (u x - u c) ^ 2) + 2 * (u c - m) * ((b - a) * m - (b - a) * m)
  rw [← iadj (f := fun x => (u x - u c) ^ 2) (by fun_prop) a c b] at h3
  --> h3 : ∫ (x : ℝ) in a..b, (u x - m) ^ 2 ≤ ((∫ (x : ℝ) in a..c, (u x - u c) ^ 2) + ∫ (x : ℝ) in c..b, (u x - u c) ^ 2) + …
  rw [← A a c b]
  --> ⊢ ∫ (x : ℝ) in a..b, (u x - m) ^ 2 ≤ (b - a) ^ 2 / 8 * ((∫ (x : ℝ) in a..c, p x ^ 2) + ∫ (x : ℝ) in c..b, p x ^ 2)
  rw [show (c - a) * c - (c ^ 2 - a ^ 2) / 2 = (b-a)^2/8 by rw [hc]; ring] at h1
  --> h1 : ∫ (x : ℝ) in a..c, (u x - u c) ^ 2 ≤ (∫ (x : ℝ) in a..c, p x ^ 2) * ((b - a) ^ 2 / 8)
  rw [show (b ^ 2 - c ^ 2) / 2 - (b - c) * c = (b-a)^2/8 by rw [hc]; ring] at h2
  --> h2 : ∫ (x : ℝ) in c..b, (u x - u c) ^ 2 ≤ (∫ (x : ℝ) in c..b, p x ^ 2) * ((b - a) ^ 2 / 8)
  linarith
theorem cellg (H : Adm u p) (h : a < b) {m lo hi μ : ℝ} (hm : ∫ x in a..b, u x = (b - a) * m)
    (hg : Continuous g) (hb : ∀ x, a ≤ x → x ≤ b → lo ≤ g x ∧ g x ≤ hi) (hμ : 0 < μ) (h0 : 0 ≤ hi + (hi - lo) / 2 / μ) :
    ∫ x in a..b, g x * u x ^ 2 ≤ ((∫ x in a..b, g x) + (hi - lo) / 2 * μ * (b - a)) * m ^ 2 +
      (hi + (hi - lo) / 2 / μ) * (b - a) ^ 2 / 8 * ∫ x in a..b, p x ^ 2 := by
  have hu := H.c
  --> hu : Continuous u
  have h3 : ∫ x in a..b, g x * u x ^ 2 ≤ ∫ x in a..b, m ^ 2 * g x + (m * (hi + lo)) * (u x - m) + (hi - lo) / 2 * μ * m ^ 2
      + (hi + (hi - lo) / 2 / μ) * (u x - m) ^ 2 :=
    imono h.le (by fun_prop) (by fun_prop) fun x h1 h2 => by
      --> x : ℝ;  h1 : a ≤ x;  h2 : x ≤ b
      --> ⊢ g x * u x ^ 2 ≤ m ^ 2 * g x + m * (hi + lo) * (u x - m) + (hi - lo) / 2 * μ * m ^ 2 + (hi + (hi - lo) / 2 / μ) * (u x - m) ^ 2
      obtain ⟨h1, h2⟩ := hb x h1 h2
      --> h1 : lo ≤ g x;  h2 : g x ≤ hi
      obtain ⟨v, hv⟩ : ∃ v, u x = m + μ * v := ⟨(u x - m) / μ, by field_simp; /-> ⊢ u x = m + (u x - m) -/ ring⟩
      have : (hi + (hi - lo) / 2 / μ) * (m + μ * v - m) ^ 2 = hi * (μ * v) ^ 2 + (hi - lo) / 2 * μ * v ^ 2 := by field_simp; /-> ⊢ (hi * 2 * μ + (hi - lo)) * (m + μ * v - m) ^ 2 = μ ^ 2 * (hi * 2 * μ + (hi - lo)) * v ^ 2 -/ ring
      rw [hv, this]
      --> ⊢ g x * (m + μ * v) ^ 2 ≤ m ^ 2 * g x + m * (hi + lo) * (m + μ * v - m) + (hi - lo) / 2 * μ * m ^ 2 + (hi * (μ * v) ^ 2 + (hi - lo) / 2 * μ * v ^ 2)
      nlinarith [mul_nonneg (sub_nonneg.2 h2) (sq_nonneg (μ * v)), mul_nonneg (mul_nonneg hμ.le (sub_nonneg.2 h2)) (sq_nonneg (m + v)),
        mul_nonneg (mul_nonneg hμ.le (sub_nonneg.2 h1)) (sq_nonneg (m - v))]
  simp (disch := fun_prop) only [iadd, imul, isub, icon, hm] at h3
  --> h3 : ∫ (x : ℝ) in a..b, g x * u x ^ 2 ≤ (m ^ 2 * ∫ (x : ℝ) in a..b, g x) + m * (hi + lo) * ((b - a) * m - (b - a) * m) + (hi - lo) / 2 * μ * ((b - a) * m ^ 2) + (hi + (hi - lo) / 2 / μ) * ∫ (x : ℝ) in a..b, (u x - m) ^ 2
  nlinarith [mul_le_mul_of_nonneg_left (poinc H h hm) h0]
end
section
variable {ι κ : Type} [Fintype ι] [Fintype κ]
def Qf (A : ι → ι → ℝ) (x : ι → ℝ) : ℝ := ∑ i, ∑ j, x i * A i j * x j
theorem Qf_fin (n : ℕ) (A : ℕ → ℕ → ℝ) (x : ℕ → ℝ) : quad n A x = Qf (fun i j : Fin n => A i j) (fun i => x i) := by
  simp only [quad, Qf, Finset.sum_range]
def Btw (A : ι → ι → ℝ) (D : ℝ) : Prop := (∀ i j, A i j = A j i) ∧ ∀ x, 0 ≤ Qf A x ∧ Qf A x ≤ D * ∑ i, x i ^ 2
open scoped MatrixOrder in
theorem factor {A : ι → ι → ℝ} (hs : ∀ i j, A i j = A j i) (h : ∀ x, 0 ≤ Qf A x) :
    ∃ L : ι → ι → ℝ, A = fun i j => ∑ a, L a i * L a j := by
  classical
  have : (Matrix.of A).PosSemidef := by
    refine Matrix.PosSemidef.of_dotProduct_mulVec_nonneg (by ext i j; simp [hs i j]) fun x => ?_
    --> x : ι → ℝ  ⊢ 0 ≤ star x ⬝ᵥ (Matrix.of A).mulVec x
    simpa [Qf, dotProduct, Matrix.mulVec, mul_sum, mul_assoc] using h x
  obtain ⟨B, hB⟩ := CStarAlgebra.nonneg_iff_eq_star_mul_self.1 this.nonneg
  --> B : Matrix ι ι ℝ;  hB : Matrix.of A = star B * B
  exact ⟨B, by ext i j; /-> i j : ι  ⊢ A i j = ∑ a, B a i * B a j -/ simpa [Matrix.mul_apply] using congrFun (congrFun hB i) j⟩
theorem sum_Qf (A : ι → ι → ℝ) (L : κ → ι → ℝ) : ∑ a, Qf A (L a) = ∑ i, ∑ j, A i j * ∑ a, L a i * L a j := by
  simp only [Qf, mul_sum]
  --> ⊢ ∑ a, ∑ i, ∑ j, L a i * A i j * L a j = ∑ x, ∑ x_1, ∑ i, A x x_1 * (L i x * L i x_1)
  rw [sum_comm]; refine sum_congr rfl fun i _ => ?_
  --> i : ι;  x✝ : i ∈ univ  ⊢ ∑ x, ∑ j, L x i * A i j * L x j = ∑ x, ∑ i_1, A i x * (L i_1 i * L i_1 x)
  rw [sum_comm]; /-> ⊢ ∑ y, ∑ x, L x i * A i y * L x y = ∑ x, ∑ i_1, A i x * (L i_1 i * L i_1 x) -/ exact sum_congr rfl fun j _ => sum_congr rfl fun a _ => by ring
theorem Qf_gram (L : κ → ι → ℝ) (x : ι → ℝ) : Qf (fun i j => ∑ a, L a i * L a j) x = ∑ a, (∑ i, L a i * x i) ^ 2 := by
  simp only [sq, sum_mul_sum]
  simp only [Qf, mul_sum, sum_mul]; symm
  rw [sum_comm]; refine sum_congr rfl fun i _ => ?_
  rw [sum_comm]; exact sum_congr rfl fun j _ => sum_congr rfl fun a _ => by ring
def tens (B : κ → κ → ℝ) (A : ι → ι → ℝ) (p q : κ × ι) : ℝ := B p.1 q.1 * A p.2 q.2
theorem Qf_tens (B : κ → κ → ℝ) (L : ι → ι → ℝ) (x : κ × ι → ℝ) :
    Qf (tens B fun i j => ∑ a, L a i * L a j) x = ∑ a, Qf B fun k => ∑ i, L a i * x (k, i) := by
  have : ∀ a, (Qf B fun k => ∑ i, L a i * x (k, i)) = Qf (fun p q : κ × ι => x p * B p.1 q.1 * x q) fun p => L a p.2 := by
    intro a
    --> a : ι
    simp only [Qf, Fintype.sum_prod_type, sum_mul]
    --> ⊢ ∑ x_1, ∑ x_2, ∑ i, L a i * x (x_1, i) * B x_1 x_2 * ∑ i, L a i * x (x_2, i) = ∑ x_1, ∑ x_2, ∑ x_3, ∑ x_4, L a x_2 * (x (x_1, x_2) * B x_1 x_3 * x (x_3, x_4)) * L a x_4
    refine sum_congr rfl fun k _ => ?_
    --> k : κ;  x✝ : k ∈ univ
    --> ⊢ ∑ x_1, ∑ i, L a i * x (k, i) * B k x_1 * ∑ i, L a i * x (x_1, i) = ∑ x_1, ∑ x_2, ∑ x_3, L a x_1 * (x (k, x_1) * B k x_2 * x (x_2, x_3)) * L a x_3
    rw [sum_comm]; simp only [mul_sum]
    --> ⊢ ∑ x_1, ∑ x_2, ∑ i, L a x_1 * x (k, x_1) * B k x_2 * (L a i * x (x_2, i)) = …
    exact sum_congr rfl fun j _ => sum_congr rfl fun a _ => sum_congr rfl fun a _ => by ring
  simp only [this]; rw [sum_Qf]
  --> ⊢ Qf (tens B fun i j => ∑ a, L a i * L a j) x = ∑ i, ∑ j, x i * B i.1 j.1 * x j * ∑ a, L a i.2 * L a j.2
  exact sum_congr rfl fun j _ => sum_congr rfl fun a _ => by simp only [tens]; /-> j : κ × ι;  x✝¹ : j ∈ univ;  a : κ × ι;  x✝ : a ∈ univ  ⊢ x j * (B j.1 a.1 * ∑ a_1, L a_1 j.2 * L a_1 a.2) * x a = x j * B j.1 a.1 * x a * ∑ a_1, L a_1 j.2 * L a_1 a.2 -/ ring
theorem Btw.tens {B : κ → κ → ℝ} {A : ι → ι → ℝ} {b a : ℝ} (hB : Btw B b) (hA : Btw A a) (hb : 0 ≤ b) : Btw (tens B A) (b * a) := by
  refine ⟨fun p q => by simp only [BN.tens, hB.1 p.1, hA.1 p.2], fun x => ?_⟩
  --> x : κ × ι → ℝ  ⊢ 0 ≤ Qf (BN.tens B A) x ∧ Qf (BN.tens B A) x ≤ b * a * ∑ i, x i ^ 2
  obtain ⟨L, rfl⟩ := factor hA.1 fun x => (hA.2 x).1
  --> L : ι → ι → ℝ;  hA : Btw (fun i j => ∑ a, L a i * L a j) a
  --> ⊢ 0 ≤ Qf (BN.tens B fun i j => ∑ a, L a i * L a j) x ∧ Qf (BN.tens B fun i j => ∑ a, L a i * L a j) x ≤ b * a * ∑ i, x i ^ 2
  rw [Qf_tens]
  --> ⊢ (0 ≤ ∑ a, Qf B fun k => ∑ i, L a i * x (k, i)) ∧ (∑ a, Qf B fun k => ∑ i, L a i * x (k, i)) ≤ b * a * ∑ i, x i ^ 2
  refine ⟨sum_nonneg fun a _ => (hB.2 _).1, (sum_le_sum fun a _ => (hB.2 _).2).trans ?_⟩
  --> ⊢ ∑ i, b * ∑ i_1, (∑ i_2, L i i_2 * x (i_1, i_2)) ^ 2 ≤ b * a * ∑ i, x i ^ 2
  rw [← mul_sum, mul_assoc, sum_comm, Fintype.sum_prod_type]
  --> ⊢ b * ∑ y, ∑ x_1, (∑ i, L x_1 i * x (y, i)) ^ 2 ≤ b * (a * ∑ x_1, ∑ y, x (x_1, y) ^ 2)
  refine mul_le_mul_of_nonneg_left ?_ hb
  --> ⊢ ∑ y, ∑ x_1, (∑ i, L x_1 i * x (y, i)) ^ 2 ≤ a * ∑ x_1, ∑ y, x (x_1, y) ^ 2
  rw [mul_sum]; refine sum_le_sum fun k _ => ?_
  --> k : κ;  x✝ : k ∈ univ  ⊢ ∑ x_1, (∑ i, L x_1 i * x (k, i)) ^ 2 ≤ a * ∑ y, x (k, y) ^ 2
  rw [← Qf_gram]; /-> ⊢ (Qf (fun i j => ∑ a, L a i * L a j) fun i => x (k, i)) ≤ a * ∑ y, x (k, y) ^ 2 -/ exact (hA.2 _).2
def IsQ (f : (ι → ℝ) → ℝ) : Prop := ∃ A, ∀ x, f x = Qf A x
theorem IsQ.add {f g : (ι → ℝ) → ℝ} : IsQ f → IsQ g → IsQ fun x => f x + g x := fun ⟨A, hA⟩ ⟨B, hB⟩ =>
  ⟨A + B, fun x => by simp [hA, hB, Qf, mul_add, add_mul, sum_add_distrib]⟩
theorem IsQ.mul {f : (ι → ℝ) → ℝ} (c : ℝ) : IsQ f → IsQ fun x => c * f x := fun ⟨A, hA⟩ =>
  ⟨fun i j => c * A i j, fun x => by simp only [hA, Qf, mul_sum]; /-> ⊢ ∑ x_1, ∑ i, c * (x x_1 * A x_1 i * x i) = ∑ x_1, ∑ x_2, x x_1 * (c * A x_1 x_2) * x x_2 -/ exact sum_congr rfl fun j _ => sum_congr rfl fun a _ => by ring⟩
theorem IsQ.sum {f : ℕ → (ι → ℝ) → ℝ} (n : ℕ) (h : ∀ k, IsQ (f k)) : IsQ fun x => ∑ k ∈ range n, f k x := by
  induction n with
  --> ⊢ IsQ fun x => ∑ k ∈ range 0, f k x
  | zero => exact ⟨0, by simp [Qf]⟩
  --> ih : IsQ fun x => ∑ k ∈ range n, f k x  ⊢ IsQ fun x => ∑ k ∈ range (n + 1), f k x
  | succ n ih => simpa only [sum_range_succ] using ih.add (h n)
theorem IsQ.int {u : ι → ℝ → ℝ} (h : ∀ i, Continuous (u i)) (a b : ℝ) : IsQ fun x : ι → ℝ => ∫ s in a..b, (∑ i, x i * u i s) ^ 2 := by
  refine ⟨fun i j => ∫ s in a..b, u i s * u j s, fun x => ?_⟩
  --> x : ι → ℝ
  --> ⊢ (fun x => ∫ (s : ℝ) in a..b, (∑ i, x i * u i s) ^ 2) x = Qf (fun i j => ∫ (s : ℝ) in a..b, u i s * u j s) x
  simp only [sq, sum_mul_sum, Qf]
  --> ⊢ ∫ (s : ℝ) in a..b, ∑ i, ∑ j, x i * u i s * (x j * u j s) = ∑ x_1, ∑ x_2, (x x_1 * ∫ (s : ℝ) in a..b, u x_1 s * u x_2 s) * x x_2
  rw [isum (by fun_prop)]; refine sum_congr rfl fun i _ => ?_
  --> i : ι;  x✝ : i ∈ univ
  --> ⊢ ∫ (x_1 : ℝ) in a..b, ∑ j, x i * u i x_1 * (x j * u j x_1) = ∑ x_1, (x i * ∫ (s : ℝ) in a..b, u i s * u x_1 s) * x x_1
  rw [isum (by fun_prop)]; refine sum_congr rfl fun j _ => ?_
  --> j : ι;  x✝ : j ∈ univ
  --> ⊢ ∫ (x_1 : ℝ) in a..b, x i * u i x_1 * (x j * u j x_1) = (x i * ∫ (s : ℝ) in a..b, u i s * u j s) * x j
  rw [mul_right_comm, ← imul]; congr 1; ext; /-> ⊢ x i * u i x✝ * (x j * u j x✝) = x i * x j * (u i x✝ * u j x✝) -/ ring
theorem IsQ.key [DecidableEq ι] {f : (ι → ℝ) → ℝ} (h : IsQ f) (h0 : ∀ x, 0 ≤ f x) {L : ι → ι → ℝ} {D : ℝ}
    (hL : Btw (fun i j => ∑ a, L a i * L a j) D) : ∑ a, f (L a) ≤ D * ∑ s, f fun i => if i = s then 1 else 0 := by
  obtain ⟨A, hA⟩ := h
  --> A : ι → ι → ℝ;  hA : ∀ (x : ι → ℝ), f x = Qf A x
  obtain ⟨N, hN⟩ := factor (A := fun i j => (if i = j then D else 0) - ∑ a, L a i * L a j) (fun i j => by simp [eq_comm, mul_comm]) fun x => by
    --> x : ι → ℝ  ⊢ 0 ≤ Qf (fun i j => (if i = j then D else 0) - ∑ a, L a i * L a j) x
    have := (hL.2 x).2
    --> this : Qf (fun i j => ∑ a, L a i * L a j) x ≤ D * ∑ i, x i ^ 2
    simp only [Qf, mul_sub, sub_mul, sum_sub_distrib, sub_nonneg] at this ⊢
    --> this : ∑ x_1, ∑ x_2, (x x_1 * ∑ a, L a x_1 * L a x_2) * x x_2 ≤ D * ∑ i, x i ^ 2
    --> ⊢ ∑ x_1, ∑ x_2, (x x_1 * ∑ a, L a x_1 * L a x_2) * x x_2 ≤ ∑ x_1, ∑ x_2, (x x_1 * if x_1 = x_2 then D else 0) * x x_2
    refine this.trans_eq ?_
    --> ⊢ D * ∑ i, x i ^ 2 = ∑ x_1, ∑ x_2, (x x_1 * if x_1 = x_2 then D else 0) * x x_2
    simp [mul_sum]; /-> ⊢ ∑ i, D * x i ^ 2 = ∑ x_1, x x_1 * D * x x_1 -/ exact sum_congr rfl fun j _ => by ring
  --> N : ι → ι → ℝ
  --> hN : (fun i j => (if i = j then D else 0) - ∑ a, L a i * L a j) = fun i j => ∑ a, N a i * N a j
  have : 0 ≤ ∑ a, f (N a) := sum_nonneg fun a _ => h0 _
  simp only [hA] at this ⊢
  --> this : 0 ≤ ∑ x, Qf A (N x)  ⊢ ∑ x, Qf A (L x) ≤ D * ∑ x, Qf A fun i => if i = x then 1 else 0
  rw [sum_Qf] at this ⊢
  --> this : 0 ≤ ∑ i, ∑ j, A i j * ∑ a, N a i * N a j
  --> ⊢ ∑ i, ∑ j, A i j * ∑ a, L a i * L a j ≤ D * ∑ x, Qf A fun i => if i = x then 1 else 0
  have e := fun i j => (congrFun (congrFun hN i) j).symm
  --> e : ∀ (i j : ι), ∑ a, N a i * N a j = (if i = j then D else 0) - ∑ a, L a i * L a j
  simp only [e, mul_sub, sum_sub_distrib, sub_nonneg] at this
  --> this : ∑ x, ∑ x_1, A x x_1 * ∑ a, L a x * L a x_1 ≤ ∑ x, ∑ x_1, A x x_1 * if x = x_1 then D else 0
  refine this.trans_eq ?_
  --> ⊢ (∑ x, ∑ x_1, A x x_1 * if x = x_1 then D else 0) = D * ∑ x, Qf A fun i => if i = x then 1 else 0
  simp [Qf, mul_sum, mul_comm]
end
end BN
end

-- Module Base
section
namespace BN
open Finset QM Numerics
theorem dl_eq (a b : ℕ) : dl a b = if a = b then 1 else 0 := by simp [dl]
theorem lw_eq (a b : ℕ) : lw a b = if a = b then 1 else 2 := by simp [lw]
theorem gexp_le {a p q : ℝ} (ha : 0 ≤ a) (h : |p| ≤ |q|) : Real.exp (-a * q ^ 2) ≤ Real.exp (-a * p ^ 2) := by
  have := sq_le_sq.2 h
  --> this : p ^ 2 ≤ q ^ 2
  exact Real.exp_le_exp.2 (by nlinarith)
theorem le_ghi {a c l r s : ℝ} (ha : 0 ≤ a) (h1 : l ≤ s) (h2 : s ≤ r) : Real.exp (-a * (s - c) ^ 2) ≤ ghi a c l r := by
  refine gexp_le ha ?_
  --> ⊢ |max 0 (max (l - c) (c - r))| ≤ |s - c|
  rw [abs_of_nonneg (le_max_left _ _)]
  --> ⊢ max 0 (max (l - c) (c - r)) ≤ |s - c|
  exact max_le (abs_nonneg _) (max_le (by linarith [le_abs_self (s - c)]) (by linarith [neg_abs_le (s - c)]))
theorem glo_le {a c l r s : ℝ} (ha : 0 ≤ a) (h1 : l ≤ s) (h2 : s ≤ r) : glo a c l r ≤ Real.exp (-a * (s - c) ^ 2) := by
  refine gexp_le ha (le_trans (abs_le.2 ⟨?_, ?_⟩) (le_abs_self _))
  --> ⊢ -max (c - l) (r - c) ≤ s - c
  · linarith [le_max_left (c - l) (r - c)]
  --> ⊢ s - c ≤ max (c - l) (r - c)
  · linarith [le_max_right (c - l) (r - c)]
theorem le_gout {a c l r s : ℝ} (ha : 0 ≤ a) (h : s ≤ l ∨ r ≤ s) : Real.exp (-a * (s - c) ^ 2) ≤ gout a c l r := by
  refine gexp_le ha ?_
  --> ⊢ |max 0 (min (c - l) (r - c))| ≤ |s - c|
  rw [abs_of_nonneg (le_max_left _ _)]
  --> ⊢ max 0 (min (c - l) (r - c)) ≤ |s - c|
  refine max_le (abs_nonneg _) ?_
  --> ⊢ min (c - l) (r - c) ≤ |s - c|
  rcases h with h | h
  --> h : s ≤ l
  · linarith [min_le_left (c - l) (r - c), neg_abs_le (s - c)]
  --> h : r ≤ s
  · linarith [min_le_right (c - l) (r - c), le_abs_self (s - c)]
theorem gan_d {a : ℝ} (ha : 0 < a) (s : ℝ) : HasDerivAt (gan a) (Real.exp (-a * s ^ 2)) s := …  -- left out, as it's proved elsewhere
theorem gin_eq {a : ℝ} (ha : 0 < a) (c l r : ℝ) : ∫ s in l..r, Real.exp (-a * (s - c) ^ 2) = gin a c l r :=
  intervalIntegral.integral_eq_sub_of_hasDerivAt (f := fun s => gan a (s - c)) (fun s _ => (gan_d ha _).comp_sub_const s c)
    (Continuous.intervalIntegrable (by fun_prop) _ _)
theorem gph_d {a : ℝ} (ha : 0 < a) (s : ℝ) : HasDerivAt (gph a) (gan a s) s := by
  have h := ((hasDerivAt_id s).mul (gan_d ha s)).add ((((hasDerivAt_pow 2 s).const_mul (-a)).exp).div_const (2 * a))
  refine HasDerivAt.congr_deriv (f := gph a) h ?_
  simp; field_simp; ring
theorem qsym {n : ℕ} {A B : ℕ → ℕ → ℝ} (h : ∀ i < n, ∀ j < n, A i j + A j i = B i j + B j i) (x : ℕ → ℝ) : quad n A x = quad n B x := …  -- left out, as it's proved elsewhere
theorem qlow {n : ℕ} {A : ℕ → ℕ → ℝ} (h : ∀ i < n, ∀ j < n, A i j = A j i) (x : ℕ → ℝ) :
    quad n (fun i j => if j ≤ i then lw i j * A i j else 0) x = quad n A x := by
  refine qsym (fun i hi j hj => ?_) x
  --> i : ℕ;  hi : i < n;  j : ℕ;  hj : j < n
  --> ⊢ ((if j ≤ i then lw i j * A i j else 0) + if i ≤ j then lw j i * A j i else 0) = A i j + A j i
  rw [h j hj i hi]; simp only [lw_eq]; /-> ⊢ ((if j ≤ i then (if i = j then 1 else 2) * A i j else 0) + if i ≤ j then (if j = i then 1 else 2) * A i j else 0) = A i j + A i j -/ split_ifs <;> first | omega | ring
theorem rcon {n : ℕ} {f g : ℕ → ℝ} (h : ∀ i < n, f i = g i) : ∑ i ∈ range n, f i = ∑ i ∈ range n, g i :=
  sum_congr rfl fun i hi => h i (mem_range.1 hi)
theorem rle {n : ℕ} {f g : ℕ → ℝ} (h : ∀ i < n, f i ≤ g i) : ∑ i ∈ range n, f i ≤ ∑ i ∈ range n, g i :=
  sum_le_sum fun i hi => h i (mem_range.1 hi)
theorem rpos {n : ℕ} {g : ℕ → ℝ} (h : ∀ i < n, 0 ≤ g i) : 0 ≤ ∑ i ∈ range n, g i :=
  sum_nonneg fun i hi => h i (mem_range.1 hi)
macro "sring" : tactic => `(tactic| ((repeat (refine Finset.sum_congr rfl fun _ _ => ?_)); ring))
theorem qout (n m : ℕ) (A B : ℕ → ℕ → ℝ) (x : ℕ → ℝ) : quad n (fun k l => ∑ a ∈ range m, A k a * B l a) x =
    ∑ a ∈ range m, (∑ k ∈ range n, A k a * x k) * ∑ k ∈ range n, B k a * x k := by
  simp only [quad, sum_mul_sum]; symm; rw [sum_comm]; refine rcon fun _ _ => ?_
  rw [sum_comm]; simp only [mul_sum, sum_mul]; sring
theorem qdl (n : ℕ) (x : ℕ → ℝ) : quad n (fun a b => dl a b) x = ∑ a ∈ range n, x a ^ 2 :=
  rcon fun a h => by simp [dl_eq, h, sq]
theorem qdg (n : ℕ) (d x : ℕ → ℝ) : quad n (fun a b => if a = b then d a else 0) x = ∑ a ∈ range n, d a * x a ^ 2 :=
  rcon fun a h => by simp [h]; ring
theorem qadd (n : ℕ) (A B : ℕ → ℕ → ℝ) (x : ℕ → ℝ) : quad n (fun a b => A a b + B a b) x = quad n A x + quad n B x := by
  simp [quad, mul_add, add_mul, sum_add_distrib]
theorem qsub (n : ℕ) (A B : ℕ → ℕ → ℝ) (x : ℕ → ℝ) : quad n (fun a b => A a b - B a b) x = quad n A x - quad n B x := by
  simp [quad, mul_sub, sub_mul]
theorem qmul (n : ℕ) (c : ℝ) (A : ℕ → ℕ → ℝ) (x : ℕ → ℝ) : quad n (fun a b => c * A a b) x = c * quad n A x := by
  simp only [quad, mul_sum]; sring
theorem qsum (n m : ℕ) (A : ℕ → ℕ → ℕ → ℝ) (x : ℕ → ℝ) : quad n (fun a b => ∑ j ∈ range m, A j a b) x = ∑ j ∈ range m, quad n (A j) x := by
  simp only [quad, mul_sum, sum_mul]; symm; rw [sum_comm]; exact rcon fun _ _ => sum_comm
theorem qpos {n : ℕ} {A : ℕ → ℕ → ℝ} (h : psd n A) (x : ℕ → ℝ) : 0 ≤ quad n A x := h x
variable {ι : Type} [Fintype ι]
def IsL (f : (ι → ℝ) → ℝ) : Prop := ∃ a : ι → ℝ, ∀ x, f x = ∑ i, x i * a i
theorem IsL.comb {f : (ι → ℝ) → ℕ → ℝ} (h : ∀ k, IsL fun x => f x k) (n : ℕ) (c : ℕ → ℝ) : IsL fun x => ∑ k ∈ range n, c k * f x k := by
  choose a ha using h
  --> a : ℕ → ι → ℝ;  ha : ∀ (k : ℕ) (x : ι → ℝ), (fun x => f x k) x = ∑ i, x i * a k i
  refine ⟨fun i => ∑ k ∈ range n, c k * a k i, fun x => ?_⟩
  --> x : ι → ℝ
  --> ⊢ (fun x => ∑ k ∈ range n, c k * f x k) x = ∑ i, x i * (fun i => ∑ k ∈ range n, c k * a k i) i
  simp only [show ∀ k x, f x k = _ from ha, mul_sum]; rw [sum_comm]; /-> ⊢ ∑ y, ∑ x_1 ∈ range n, c x_1 * (x y * a x_1 y) = ∑ x_1, ∑ i ∈ range n, x x_1 * (c i * a i x_1) -/ sring
theorem IsL.q {f g : (ι → ℝ) → ℝ} (hf : IsL f) (hg : IsL g) : IsQ fun x => f x * g x := by
  obtain ⟨a, ha⟩ := hf; obtain ⟨b, hb⟩ := hg
  --> a : ι → ℝ;  ha : ∀ (x : ι → ℝ), f x = ∑ i, x i * a i;  b : ι → ℝ
  --> hb : ∀ (x : ι → ℝ), g x = ∑ i, x i * b i
  refine ⟨fun i j => a i * b j, fun x => ?_⟩
  --> x : ι → ℝ  ⊢ (fun x => f x * g x) x = Qf (fun i j => a i * b j) x
  simp only [ha, hb, sum_mul_sum, Qf]; /-> ⊢ ∑ i, ∑ j, x i * a i * (x j * b j) = ∑ x_1, ∑ x_2, x x_1 * (a x_1 * b x_2) * x x_2 -/ sring
theorem IsQ.con {f g : (ι → ℝ) → ℝ} (hf : IsQ f) (h : ∀ x, g x = f x) : IsQ g := by rwa [funext h]
theorem IsQ.sub {f g : (ι → ℝ) → ℝ} (hf : IsQ f) (hg : IsQ g) : IsQ fun x => f x - g x :=
  (hf.add (hg.mul (-1))).con fun x => by ring
theorem par_d {f p : ℝ → ℝ → ℝ} (hf : Continuous ↿f) (hp : Continuous ↿p) (h : ∀ t s, HasDerivAt (f · s) (p t s) t) (a b t : ℝ) :
    HasDerivAt (fun t => ∫ s in a..b, f t s) (∫ s in a..b, p t s) t := …  -- left out, as it's proved elsewhere
end BN
end

-- Module Four
section
namespace BN
open Finset QM Numerics
noncomputable section
def S2 (M : ℕ) (f : ℕ → ℕ → ℝ) : ℝ := ∑ p ∈ range M, ∑ q ∈ range M, f p q
def S4 (M : ℕ) (f : ℕ → ℕ → ℕ → ℕ → ℝ) : ℝ := ∑ p ∈ range M, ∑ q ∈ range M, ∑ r ∈ range M, ∑ s ∈ range M, f p q r s
variable {M : ℕ}
theorem S4_12 (f : ℕ → ℕ → ℕ → ℕ → ℝ) : S4 M f = S4 M fun p q r s => f q p r s := sum_comm
theorem S4_23 (f : ℕ → ℕ → ℕ → ℕ → ℝ) : S4 M f = S4 M fun p q r s => f p r q s := rcon fun _ _ => sum_comm
theorem S4_34 (f : ℕ → ℕ → ℕ → ℕ → ℝ) : S4 M f = S4 M fun p q r s => f p q s r := rcon fun _ _ => rcon fun _ _ => sum_comm
theorem S4_add (f g : ℕ → ℕ → ℕ → ℕ → ℝ) : S4 M f + S4 M g = S4 M fun p q r s => f p q r s + g p q r s := by
  simp only [S4, sum_add_distrib]
theorem S4_mul (c : ℝ) (f : ℕ → ℕ → ℕ → ℕ → ℝ) : c * S4 M f = S4 M fun p q r s => c * f p q r s := by
  simp only [S4, mul_sum]
theorem S2_add (f g : ℕ → ℕ → ℝ) : S2 M f + S2 M g = S2 M fun p q => f p q + g p q := by
  simp only [S2, sum_add_distrib]
theorem S4_con {f g : ℕ → ℕ → ℕ → ℕ → ℝ} (h : ∀ p < M, ∀ q < M, ∀ r < M, ∀ s < M, f p q r s = g p q r s) : S4 M f = S4 M g :=
  rcon fun p hp => rcon fun q hq => rcon fun r hr => rcon fun s hs => h p hp q hq r hr s hs
theorem S4_dm (f : ℕ → ℕ → ℕ → ℕ → ℝ) : S4 M f = ∑ i ∈ range (M*M), ∑ j ∈ range (M*M), f (i/M) (i%M) (j/M) (j%M) := by
  rw [sum_range_div_mod M M fun p q => ∑ j ∈ range (M*M), f p q (j/M) (j%M)]
  exact rcon fun p _ => rcon fun q _ => (sum_range_div_mod M M _).symm
theorem S4_dl (A : ℕ → ℕ → ℕ → ℕ → ℝ) : (S4 M fun p q r s => dl p r * A p q r s) = S2 M fun q s => ∑ p ∈ range M, A p q p s := by
  rw [S4_12, S4_34, S4_23]
  refine rcon fun q _ => rcon fun s _ => rcon fun p hp => ?_
  simp [dl_eq, hp]
theorem S4_dd (A : ℕ → ℕ → ℕ → ℕ → ℝ) : (S4 M fun p q r s => dl p r * (dl q s * A p q r s)) = S2 M fun p q => A p q p q := by
  refine rcon fun p hp => rcon fun q hq => ?_
  --> p : ℕ;  hp : p < M;  q : ℕ;  hq : q < M
  --> ⊢ ∑ r ∈ range M, ∑ s ∈ range M, (fun p q r s => dl p r * (dl q s * A p q r s)) p q r s = (fun p q => A p q p q) p q
  simp [dl_eq, hp, hq]
theorem dl_comm (a b : ℕ) : dl a b = dl b a := by simp [dl_eq, eq_comm]
variable {V : Type*} [SeminormedAddCommGroup V] [InnerProductSpace ℝ V]
theorem gram1 {n : ℕ} {Y : ℕ → ℕ → ℝ} (h : psd n Y) (v : ℕ → V) : 0 ≤ ∑ i ∈ range n, ∑ j ∈ range n, Y i j * inner ℝ (v i) (v j) := by
  refine psd_trace h (B := fun i j => inner ℝ (v i) (v j)) (fun x => ?_) fun _ _ _ _ => real_inner_comm _ _
  have := real_inner_self_nonneg (x := ∑ i ∈ range n, x i • v i)
  rw [sum_inner] at this
  simp only [inner_sum, real_inner_smul_left, real_inner_smul_right] at this
  refine this.trans_eq ?_; sring
theorem gram4 {Y : ℕ → ℕ → ℝ} (h : psd (M*M+1) Y) (v : ℕ → ℕ → V) (w : V) :
    0 ≤ (S4 M fun p q r s => Y (p*M+q) (r*M+s) * inner ℝ (v p q) (v r s)) +
      (S2 M fun p q => (Y (M*M) (p*M+q) + Y (p*M+q) (M*M)) * inner ℝ (v p q) w) + Y (M*M) (M*M) * inner ℝ w w := by
  obtain ⟨u, h1, h2⟩ : ∃ u : ℕ → V, u (M*M) = w ∧ ∀ i < M*M, v (i/M) (i%M) = u i :=
    ⟨fun i => if i < M*M then v (i/M) (i%M) else w, by simp, fun i hi => by simp [hi]⟩
  refine (gram1 h u).trans_eq ?_
  --> ⊢ ∑ i ∈ range (M * M + 1), ∑ j ∈ range (M * M + 1), Y i j * inner ℝ (u i) (u j) = …
  rw [S4_dm, S2, ← sum_range_div_mod M M]
  --> ⊢ … = ∑ i ∈ range (M * M), ∑ j ∈ range (M * M), Y (i / M * M + i % M) (j / M * M + j % M) * inner ℝ (v (i / M) (i % M)) (v (j / M) (j % M)) + ∑ p ∈ range (M * M), (Y (M * M) (p / M * M + p % M) + Y (p / M * M + p % M) (M * M)) * inner ℝ (v (p / M) (p % M)) w + Y (M * M) (M * M) * inner ℝ w w
  simp only [Nat.div_add_mod', sum_range_succ, h1, ← add_assoc, ← sum_add_distrib]
  --> ⊢ ∑ x ∈ range (M * M), (∑ j ∈ range (M * M), Y x j * inner ℝ (u x) (u j) + Y x (M * M) * inner ℝ (u x) w + Y (M * M) x * inner ℝ w (u x)) + Y (M * M) (M * M) * inner ℝ w w = ∑ x ∈ range (M * M), (∑ x_1 ∈ range (M * M), Y x x_1 * inner ℝ (v (x / M) (x % M)) (v (x_1 / M) (x_1 % M)) + (Y (M * M) x + Y x (M * M)) * inner ℝ (v (x / M) (x % M)) w) + Y (M * M) (M * M) * inner ℝ w w
  congr 1
  --> ⊢ ∑ x ∈ range (M * M), (∑ j ∈ range (M * M), Y x j * inner ℝ (u x) (u j) + Y x (M * M) * inner ℝ (u x) w + Y (M * M) x * inner ℝ w (u x)) = ∑ x ∈ range (M * M), (∑ x_1 ∈ range (M * M), Y x x_1 * inner ℝ (v (x / M) (x % M)) (v (x_1 / M) (x_1 % M)) + (Y (M * M) x + Y x (M * M)) * inner ℝ (v (x / M) (x % M)) w)
  refine rcon fun i hi => ?_
  --> i : ℕ;  hi : i < M * M
  --> ⊢ ∑ j ∈ range (M * M), Y i j * inner ℝ (u i) (u j) + Y i (M * M) * inner ℝ (u i) w + Y (M * M) i * inner ℝ w (u i) = ∑ x ∈ range (M * M), Y i x * inner ℝ (v (i / M) (i % M)) (v (x / M) (x % M)) + (Y (M * M) i + Y i (M * M)) * inner ℝ (v (i / M) (i % M)) w
  rw [h2 i hi, add_assoc]; congr 1
  --> ⊢ … = ∑ x ∈ range (M * M), Y i x * inner ℝ (u i) (v (x / M) (x % M))
  · exact rcon fun j hj => by rw [h2 j hj]
  --> ⊢ Y i (M * M) * inner ℝ (u i) w + Y (M * M) i * inner ℝ w (u i) = (Y (M * M) i + Y i (M * M)) * inner ℝ (u i) w
  · rw [real_inner_comm w]; /-> ⊢ Y i (M * M) * inner ℝ w (u i) + Y (M * M) i * inner ℝ w (u i) = (Y (M * M) i + Y i (M * M)) * inner ℝ w (u i) -/ ring
end
end BN
end

-- Module Sos
section
class SD where
  M : ℕ
  m1 : ℕ → ℕ → ℝ
  z2 : ℕ → ℕ → ℕ → ℕ → ℝ
  blk : ℕ → ℕ → ℕ
  rk : ℕ → ℕ → ℕ
  F : ℕ → ℕ → ℕ → ℝ
  nu : ℝ
  de : ℝ
namespace SD
variable [SD]
noncomputable def Yh (f : ℕ) (i : ℕ) (j : ℕ) : ℝ := ((if ((j ≤ i) ∧ ((SD.blk f i) = (SD.blk f j))) then (∑ k ∈ Finset.range (SD.rk f (SD.blk f i)), ((SD.F f i k) * (SD.F f j k))) else (0 : ℝ)))
noncomputable def Y (f : ℕ) (i : ℕ) (j : ℕ) : ℝ := ((if (j ≤ i) then (SD.Yh f i j) else (SD.Yh f j i)))
noncomputable def Y4 (f : ℕ) (p : ℕ) (q : ℕ) (r : ℕ) (s : ℕ) : ℝ := ((SD.Y f ((p * (SD.M)) + q) ((r * (SD.M)) + s)))
noncomputable def R2 (a : ℕ) (b : ℕ) (c : ℕ) (d : ℕ) : ℝ := ((((((((SD.z2 a b c d) / (2 : ℝ)) - (SD.Y4 (0 : ℕ) c a b d)) + ((2 : ℝ) * (SD.Y4 (1 : ℕ) d a b c))) + (SD.Y4 (1 : ℕ) c a b d)) - (SD.Y4 (2 : ℕ) a b c d)) + ((SD.de) * ((Numerics.dl a c) * (Numerics.dl b d)))))
noncomputable def R2s (a : ℕ) (b : ℕ) (c : ℕ) (d : ℕ) : ℝ := (((SD.R2 a b c d) + (SD.R2 b a d c)))
noncomputable def R1 (q : ℕ) (s : ℕ) : ℝ := (((((SD.m1 q s) + ((SD.nu) * (Numerics.dl q s))) - ((SD.Y (0 : ℕ) ((SD.M) * (SD.M)) ((q * (SD.M)) + s)) + (SD.Y (0 : ℕ) ((q * (SD.M)) + s) ((SD.M) * (SD.M))))) - (∑ p ∈ Finset.range (SD.M), ((((((SD.Y4 (0 : ℕ) p q p s) + ((3 : ℝ) * (SD.Y4 (1 : ℕ) p q p s))) - ((2 : ℝ) * (SD.Y4 (2 : ℕ) p q p s))) - ((2 : ℝ) * (SD.Y4 (2 : ℕ) q p s p))) + (SD.Y4 (2 : ℕ) p q s p)) + (SD.Y4 (2 : ℕ) q p p s)))))
noncomputable def bound : ℝ := (((((-(SD.Y (0 : ℕ) ((SD.M) * (SD.M)) ((SD.M) * (SD.M)))) - (∑ p ∈ Finset.range (SD.M), (∑ q ∈ Finset.range (SD.M), (((4 : ℝ) * (SD.Y4 (2 : ℕ) p q p q)) - ((2 : ℝ) * (SD.Y4 (2 : ℕ) p q q p)))))) - ((14 : ℝ) * (SD.nu))) - ((182 : ℝ) * (SD.de))))
def OK : Prop :=
  (((0 : ℝ) ≤ (SD.nu)) ∧ ((0 : ℝ) ≤ (SD.de))) ∧
  (Numerics.psd (SD.M) fun i j : ℕ => (SD.R1 i j)) ∧
  (Numerics.psd ((SD.M) * (SD.M)) fun i j : ℕ => (SD.R2s (i / (SD.M)) (i % (SD.M)) (j / (SD.M)) (j % (SD.M)))) ∧
  True
end SD
namespace BN
open Finset QM Numerics SpinOrbitals
noncomputable section
abbrev SO := SpinOrbitals (fun p => p % 2) (spinCount 14 7)
variable (m : SO)
def ga (p q : ℕ) : ℝ := ∑ a ∈ range 2, m.γ (2*p+a) (2*q+a)
def Ga (p q r s : ℕ) : ℝ := ∑ a ∈ range 2, ∑ b ∈ range 2, m.Γ (2*p+a) (2*q+b) (2*r+a) (2*s+b)
theorem d00 (p q : ℕ) : δ (2*p) (2*q) = dl p q := by simp [δ, dl_eq]
theorem d11 (p q : ℕ) : δ (2*p+1) (2*q+1) = dl p q := by simp [δ, dl_eq]
theorem d01 (p q : ℕ) : δ (2*p) (2*q+1) = 0 := by simp only [δ]; rw [if_neg]; omega
theorem d10 (p q : ℕ) : δ (2*p+1) (2*q) = 0 := by simp only [δ]; rw [if_neg]; omega
theorem ica (p q r s : ℕ) : inner ℝ (m.c p (m.a q m.Ψ)) (m.c r (m.a s m.Ψ)) = δ p r * m.γ q s + m.Γ q r p s := by
  rw [m.inner_c, m.Γ_swap_right q r p s]; simp only [SpinOrbitals.γ, SpinOrbitals.Γ]; /-> ⊢ δ p r * inner ℝ ((m.a q) m.Ψ) ((m.a s) m.Ψ) - inner ℝ ((m.a r) ((m.a q) m.Ψ)) ((m.a p) ((m.a s) m.Ψ)) = δ p r * inner ℝ ((m.a q) m.Ψ) ((m.a s) m.Ψ) + -inner ℝ ((m.a r) ((m.a q) m.Ψ)) ((m.a p) ((m.a s) m.Ψ)) -/ ring
theorem icc (p q r s : ℕ) : inner ℝ (m.c p (m.c q m.Ψ)) (m.c r (m.c s m.Ψ)) = δ p r * δ q s - δ p s * δ q r - δ p r * m.γ q s - δ q s * m.γ p r + δ p s * m.γ q r + δ q r * m.γ p s + m.Γ p q r s := by
  rw [m.inner_cc, m.normal, m.γ_comm q s, m.γ_comm p r, m.γ_comm q r, m.γ_comm p s, m.Γ_comm p q r s]; simp only [SpinOrbitals.γ, SpinOrbitals.Γ]; ring
variable {M : ℕ} {Y : ℕ → ℕ → ℝ}
theorem g4 (h : psd (M*M+1) Y) (v : ℕ → ℕ → Fock) : 0 ≤ S4 M fun p q r s => Y (p*M+q) (r*M+s) * inner ℝ (v p q) (v r s) := by
  simpa [S2] using gram4 h v 0
theorem cS (h : psd (M*M+1) Y) : 0 ≤ (S4 M fun p q r s => Y (p*M+q) (r*M+s) * (dl p r * ga m q s + Ga m q r p s)) +
      (S2 M fun p q => (Y (M*M) (p*M+q) + Y (p*M+q) (M*M)) * ga m p q) + Y (M*M) (M*M) := by
  refine (gram4 h (fun p q => m.c (2*p) (m.a (2*q) m.Ψ) + m.c (2*p+1) (m.a (2*q+1) m.Ψ)) m.Ψ).trans_eq ?_
  rw [m.normal, mul_one]; congr 2
  --> ⊢ (S4 M fun p q r s => Y (p * M + q) (r * M + s) * inner ℝ ((m.c (2 * p)) ((m.a (2 * q)) m.Ψ) + (m.c (2 * p + 1)) ((m.a (2 * q + 1)) m.Ψ)) ((m.c (2 * r)) ((m.a (2 * s)) m.Ψ) + (m.c (2 * r + 1)) ((m.a (2 * s + 1)) m.Ψ))) = S4 M …
  · refine S4_con fun p _ q _ r _ s _ => ?_
    --> p : ℕ;  x✝³ : p < M;  q : ℕ;  x✝² : q < M;  r : ℕ;  x✝¹ : r < M;  s : ℕ;  x✝ : s < M
    --> ⊢ Y (p * M + q) (r * M + s) * inner ℝ ((m.c (2 * p)) ((m.a (2 * q)) m.Ψ) + (m.c (2 * p + 1)) ((m.a (2 * q + 1)) m.Ψ)) ((m.c (2 * r)) ((m.a (2 * s)) m.Ψ) + (m.c (2 * r + 1)) ((m.a (2 * s + 1)) m.Ψ)) = Y (p * M + q) (r * M + s) * (dl p r * ga m q s + Ga m q r p s)
    simp only [inner_add_left, inner_add_right, ica, ga, Ga, sum_range_succ, sum_range_zero, add_zero, d00, d01, d10, d11]; ring
  --> ⊢ (S2 M fun p q => … * inner ℝ ((m.c (2 * p)) ((m.a (2 * q)) m.Ψ) + (m.c (2 * p + 1)) ((m.a (2 * q + 1)) m.Ψ)) m.Ψ) = S2 M fun p q => (Y (M * M) (p * M + q) + Y (p * M + q) (M * M)) * ga m p q
  · refine rcon fun p _ => rcon fun q _ => ?_
    --> p : ℕ;  x✝¹ : p < M;  q : ℕ;  x✝ : q < M  ⊢ (fun p q => …) p q = (fun p q => …) p q
    simp only [inner_add_left, m.adjoint, ga, sum_range_succ, sum_range_zero, add_zero, zero_add]
    --> ⊢ … * (inner ℝ ((m.a (2 * q)) m.Ψ) ((m.a (2 * p)) m.Ψ) + inner ℝ ((m.a (2 * q + 1)) m.Ψ) ((m.a (2 * p + 1)) m.Ψ)) = … * (γ m (2 * p) (2 * q) + γ m (2 * p + 1) (2 * q + 1))
    rw [m.γ_comm (2*p), m.γ_comm (2*p+1)]; /-> ⊢ … = … * (γ m (2 * q) (2 * p) + γ m (2 * q + 1) (2 * p + 1)) -/ rfl
theorem cT (h : psd (M*M+1) Y) : 0 ≤ S4 M fun p q r s => Y (p*M+q) (r*M+s) * (3 * dl p r * ga m q s - 2 * Ga m q r s p - Ga m q r p s) := by
  have a := g4 h fun p q => m.c (2*p) (m.a (2*q) m.Ψ) - m.c (2*p+1) (m.a (2*q+1) m.Ψ)
  --> a : 0 ≤ S4 M fun p q r s => Y (p * M + q) (r * M + s) * inner ℝ ((m.c (2 * p)) ((m.a (2 * q)) m.Ψ) - (m.c (2 * p + 1)) ((m.a (2 * q + 1)) m.Ψ)) ((m.c (2 * r)) ((m.a (2 * s)) m.Ψ) - (m.c (2 * r + 1)) ((m.a (2 * s + 1)) m.Ψ))
  have b := add_nonneg (g4 h fun p q => m.c (2*p) (m.a (2*q+1) m.Ψ)) (g4 h fun p q => m.c (2*p+1) (m.a (2*q) m.Ψ))
  --> b : 0 ≤ (S4 M fun p q r s => Y (p * M + q) (r * M + s) * inner ℝ ((m.c (2 * p)) ((m.a (2 * q + 1)) m.Ψ)) ((m.c (2 * r)) ((m.a (2 * s + 1)) m.Ψ))) + S4 M fun p q r s => Y (p * M + q) (r * M + s) * inner ℝ ((m.c (2 * p + 1)) ((m.a (2 * q)) m.Ψ)) ((m.c (2 * r + 1)) ((m.a (2 * s)) m.Ψ))
  refine (add_nonneg a (add_nonneg b b)).trans_eq ?_
  simp only [S4_add]
  refine S4_con fun p _ q _ r _ s _ => ?_
  --> p : ℕ;  x✝³ : p < M;  q : ℕ;  x✝² : q < M;  r : ℕ;  x✝¹ : r < M;  s : ℕ;  x✝ : s < M  ⊢ (long)
  simp only [inner_sub_left, inner_sub_right, ica, ga, Ga, sum_range_succ, sum_range_zero, add_zero, d00, d01, d10, d11]
  rw [m.Γ_swap_right _ _ (2*s) (2*p), m.Γ_swap_right _ _ (2*s+1) (2*p), m.Γ_swap_right _ _ (2*s) (2*p+1), m.Γ_swap_right _ _ (2*s+1) (2*p+1)]; ring
theorem cQ (h : psd (M*M+1) Y) : 0 ≤ S4 M fun p q r s => Y (p*M+q) (r*M+s) * (4 * dl p r * dl q s - 2 * dl p s * dl q r - 2 * dl p r * ga m q s - 2 * dl q s * ga m p r + dl p s * ga m q r + dl q r * ga m p s + Ga m p q r s) := …  -- left out, as it's much like another proof
theorem trs (M a : ℕ) (ha : a < 2) : (∀ r ∈ (range M).image (fun p => 2*p+a), r % 2 = a) ∧ (spinCount 14 7 a : ℝ) = 7 ∧
    ∀ f : ℕ → ℝ, ∑ r ∈ (range M).image (fun p => 2*p+a), f r = ∑ p ∈ range M, f (2*p+a) := by
  refine ⟨?_, ?_, fun f => sum_image fun _ _ _ _ h => by simpa using h⟩
  --> ⊢ ∀ r ∈ image (fun p => 2 * p + a) (range M), r % 2 = a
  · simp only [mem_image]; rintro r ⟨p, _, rfl⟩; /-> p : ℕ;  left✝ : p ∈ range M  ⊢ (2 * p + a) % 2 = a -/ omega
  --> ⊢ ↑(spinCount 14 7 a) = 7
  · interval_cases a <;> norm_num [spinCount]
theorem tr1 (M : ℕ) : ∑ p ∈ range M, ga m p p ≤ 14 := by
  have h (a : ℕ) (ha : a < 2) : ∑ p ∈ range M, m.γ (2*p+a) (2*p+a) ≤ 7 := by
    obtain ⟨h1, h2, h3⟩ := trs M a ha
    --> h1 : ∀ r ∈ image (fun p => 2 * p + a) (range M), r % 2 = a;  h2 : ↑(spinCount 14 7 a) = 7
    --> h3 : ∀ (f : ℕ → ℝ), ∑ r ∈ image (fun p => 2 * p + a) (range M), f r = ∑ p ∈ range M, f (2 * p + a)
    have := m.trace_le a h1
    --> this : ∑ r ∈ image (fun p => 2 * p + a) (range M), γ m r r ≤ ↑(spinCount 14 7 a)
    rwa [h2, h3] at this
  unfold ga; rw [sum_comm]; /-> ⊢ ∑ y ∈ range 2, ∑ x ∈ range M, γ m (2 * x + y) (2 * x + y) ≤ 14 -/ exact (rle h).trans (by norm_num)
theorem tr2 (M : ℕ) : (S2 M fun p q => Ga m p q p q) ≤ 182 := by
  have h (e a : ℕ) (ha : a < 2) : ∑ q ∈ range M, m.Γ e (2*q+a) e (2*q+a) ≤ (7 - δ (e%2) a) * m.γ e e := by
    obtain ⟨h1, h2, h3⟩ := trs M a ha
    --> h1 : ∀ r ∈ image (fun p => 2 * p + a) (range M), r % 2 = a;  h2 : ↑(spinCount 14 7 a) = 7
    --> h3 : ∀ (f : ℕ → ℝ), ∑ r ∈ image (fun p => 2 * p + a) (range M), f r = ∑ p ∈ range M, f (2 * p + a)
    have := m.psd_contraction a h1 1 (fun _ => e) (fun _ => 1)
    --> this : 0 ≤ ∑ i ∈ range 1, ∑ j ∈ range 1, 1 * (fun i j => (↑(spinCount 14 7 a) - δ (e % 2) a) * γ m e e - ∑ r ∈ image (fun p => 2 * p + a) (range M), Γ m e r e r) i j * 1
    simp only [h2, h3, sum_range_one] at this; /-> this : 0 ≤ 1 * ((7 - δ (e % 2) a) * γ m e e - ∑ p ∈ range M, Γ m e (2 * p + a) e (2 * p + a)) * 1 -/ linarith
  have k (p : ℕ) (_ : p < M) : ∑ q ∈ range M, Ga m p q p q ≤ 13 * ga m p p := by
    unfold Ga ga; rw [sum_comm, mul_sum]; refine rle fun a ha => ?_
    --> a : ℕ;  ha : a < 2
    --> ⊢ ∑ x ∈ range M, ∑ b ∈ range 2, Γ m (2 * p + a) (2 * x + b) (2 * p + a) (2 * x + b) ≤ 13 * γ m (2 * p + a) (2 * p + a)
    rw [sum_comm]; refine (rle (h _)).trans_eq ?_
    --> ⊢ ∑ i ∈ range 2, (7 - δ ((2 * p + a) % 2) i) * γ m (2 * p + a) (2 * p + a) = 13 * γ m (2 * p + a) (2 * p + a)
    rw [← sum_mul]; congr 1
    --> ⊢ ∑ i ∈ range 2, (7 - δ ((2 * p + a) % 2) i) = 13
    interval_cases a <;> norm_num [sum_range_succ, δ]
  refine (rle k).trans ?_
  --> ⊢ ∑ i ∈ range M, 13 * ga m i i ≤ 182
  rw [← mul_sum]; /-> ⊢ 13 * ∑ i ∈ range M, ga m i i ≤ 182 -/ linarith [tr1 m M]
theorem Ga_sw (p q r s : ℕ) : Ga m q p s r = Ga m p q r s := by
  unfold Ga; rw [sum_comm]; refine rcon fun a _ => rcon fun b _ => ?_
  rw [m.Γ_swap_left, m.Γ_swap_right, neg_neg]
theorem c1 (h : psd M Y) : 0 ≤ S2 M fun p q => Y p q * ga m p q := by
  have a (a : ℕ) : 0 ≤ S2 M fun p q => Y p q * m.γ (2*p+a) (2*q+a) := gram1 h fun p => m.a (2*p+a) m.Ψ
  refine (add_nonneg (a 0) (a 1)).trans_eq ?_
  --> ⊢ ((S2 M fun p q => Y p q * γ m (2 * p + 0) (2 * q + 0)) + S2 M fun p q => Y p q * γ m (2 * p + 1) (2 * q + 1)) = S2 M fun p q => Y p q * ga m p q
  simp only [S2_add, ga, sum_range_succ, sum_range_zero, zero_add, mul_add]
theorem cD {R : ℕ → ℕ → ℕ → ℕ → ℝ} (h : psd (M*M) fun i j => R (i/M) (i%M) (j/M) (j%M)) : 0 ≤ S4 M fun p q r s => R p q r s * Ga m p q r s := by
  have a (a b : ℕ) : 0 ≤ S4 M fun p q r s => R p q r s * m.Γ (2*p+a) (2*q+b) (2*r+a) (2*s+b) := by
    rw [S4_dm]; /-> ⊢ 0 ≤ ∑ i ∈ range (M * M), ∑ j ∈ range (M * M), R (i / M) (i % M) (j / M) (j % M) * Γ m (2 * (i / M) + a) (2 * (i % M) + b) (2 * (j / M) + a) (2 * (j % M) + b) -/ exact gram1 h fun i => m.a (2*(i%M)+b) (m.a (2*(i/M)+a) m.Ψ)
  refine (add_nonneg (add_nonneg (a 0 0) (a 0 1)) (add_nonneg (a 1 0) (a 1 1))).trans_eq ?_
  --> ⊢ ((S4 M fun p q r s => R p q r s * Γ m (2 * p + 0) (2 * q + 0) (2 * r + 0) (2 * s + 0)) + S4 M fun p q r s => R p q r s * Γ m (2 * p + 0) (2 * q + 1) (2 * r + 0) (2 * s + 1)) + ((S4 M fun p q r s => R p q r s * Γ m (2 * p + 1) (2 * q + 0) (2 * r + 1) (2 * s + 0)) + S4 M fun p q r s => R p q r s * Γ m (2 * p + 1) (2 * q + 1) (2 * r + 1) (2 * s + 1)) = …
  simp only [S4_add, Ga, sum_range_succ, sum_range_zero, zero_add, mul_add]
def g1 (ψ : Config 14 → ℝ) (f g : Space → ℝ) : ℝ := ∑ a ∈ range 2, spinRdm₁ 7 ψ a f g
def g2 (ψ : Config 14 → ℝ) (f g h k : Space → ℝ) : ℝ := ∑ a ∈ range 2, ∑ b ∈ range 2, spinRdm₂ 7 ψ a b f g h k
end
end BN
namespace SD
open Finset QM BN Numerics SpinOrbitals
variable [SD]
theorem Y_psd (f : ℕ) : psd (M*M+1) (Y f) := by
  have := psd_sum (n := M*M+1) (s := (range (M*M+1)).image (blk f)) fun b _ => psd_gram (M*M+1) (range (rk f b)) fun i k => if blk f i = b then F f i k else 0
  --> this : psd (M * M + 1) fun i j => ∑ a ∈ image (blk f) (range (M * M + 1)), ∑ a_1 ∈ range (rk f a), (if blk f i = a then F f i a_1 else 0) * if blk f j = a then F f j a_1 else 0
  refine psd_congr this fun i hi j hj => ?_
  --> i : ℕ;  hi : i < M * M + 1;  j : ℕ;  hj : j < M * M + 1
  --> ⊢ (∑ a ∈ image (blk f) (range (M * M + 1)), ∑ a_1 ∈ range (rk f a), (if blk f i = a then F f i a_1 else 0) * if blk f j = a then F f j a_1 else 0) = Y f i j
  rw [sum_eq_single_of_mem (blk f i) (mem_image_of_mem _ (mem_range.2 hi)) (fun b _ hb => by simp [hb.symm])]
  --> ⊢ (∑ a ∈ range (rk f (blk f i)), (if blk f i = blk f i then F f i a else 0) * if blk f j = blk f i then F f j a else 0) = Y f i j
  unfold Y Yh
  --> ⊢ … = if j ≤ i then if j ≤ i ∧ blk f i = blk f j then ∑ k ∈ range (rk f (blk f i)), F f i k * F f j k else 0 else if i ≤ j ∧ blk f j = blk f i then ∑ k ∈ range (rk f (blk f j)), F f j k * F f i k else 0
  by_cases h : blk f i = blk f j
  --> h : blk f i = blk f j
  · by_cases k : j ≤ i
    --> k : j ≤ i
    · simp [h, k]
    --> k : ¬j ≤ i
    · simp [h, k, (not_le.1 k).le, mul_comm]
  --> h : ¬blk f i = blk f j
  · simp [h, Ne.symm h]
theorem sos0 (H : OK) (m : SO) : bound ≤ (S2 M fun p q => m1 p q * ga m p q) + (S4 M fun p q r s => z2 p q r s * Ga m p q r s) / 2 := by
  obtain ⟨⟨n0, d0⟩, h1, h2, -⟩ := H
  --> n0 : 0 ≤ nu;  d0 : 0 ≤ de;  h1 : psd M fun i j => R1 i j
  --> h2 : psd (M * M) fun i j => R2s (i / M) (i % M) (j / M) (j % M)
  have a1 := c1 m h1
  --> a1 : 0 ≤ S2 M fun p q => R1 p q * ga m p q
  have a2 := cD m (R := R2s) h2
  --> a2 : 0 ≤ S4 M fun p q r s => R2s p q r s * Ga m p q r s
  have a3 := cS m (Y_psd 0)
  --> a3 : 0 ≤ ((S4 M fun p q r s => Y 0 (p * M + q) (r * M + s) * (dl p r * ga m q s + Ga m q r p s)) + S2 M fun p q => (Y 0 (M * M) (p * M + q) + Y 0 (p * M + q) (M * M)) * ga m p q) + Y 0 (M * M) (M * M)
  have a4 := cT m (Y_psd 1)
  --> a4 : 0 ≤ S4 M fun p q r s => Y 1 (p * M + q) (r * M + s) * (3 * dl p r * ga m q s - 2 * Ga m q r s p - Ga m q r p s)
  have a5 := cQ m (Y_psd 2)
  --> a5 : 0 ≤ S4 M fun p q r s => Y 2 (p * M + q) (r * M + s) * (4 * dl p r * dl q s - 2 * dl p s * dl q r - 2 * dl p r * ga m q s - 2 * dl q s * ga m p r + dl p s * ga m q r + dl q r * ga m p s + Ga m p q r s)
  have a6 := mul_le_mul_of_nonneg_left (tr1 m M) (show 0 ≤ nu by simpa using n0)
  --> a6 : nu * ∑ p ∈ range M, ga m p p ≤ nu * 14
  have a7 := mul_le_mul_of_nonneg_left (tr2 m M) (show 0 ≤ de by simpa using d0)
  --> a7 : (de * S2 M fun p q => Ga m p q p q) ≤ de * 182
  have sw := Ga_sw m
  --> sw : ∀ (p q r s : ℕ), Ga m q p s r = Ga m p q r s
  generalize ga m = g at *
  --> g : ℕ → ℕ → ℝ;  a1 : 0 ≤ S2 M fun p q => R1 p q * g p q
  --> a3 : 0 ≤ ((S4 M fun p q r s => Y 0 (p * M + q) (r * M + s) * (dl p r * g q s + Ga m q r p s)) + S2 M fun p q => … * g p q) + Y 0 (M * M) (M * M)
  --> a4 : 0 ≤ S4 M fun p q r s => Y 1 (p * M + q) (r * M + s) * (3 * dl p r * g q s - 2 * Ga m q r s p - Ga m q r p s)
  --> a5 : 0 ≤ S4 M fun p q r s => Y 2 (p * M + q) (r * M + s) * (… - 2 * dl p r * g q s - 2 * dl q s * g p r + dl p s * g q r + dl q r * g p s + Ga m p q r s)
  --> a6 : nu * ∑ p ∈ range M, g p p ≤ nu * 14
  --> ⊢ bound ≤ (S2 M fun p q => m1 p q * g p q) + (S4 M fun p q r s => z2 p q r s * Ga m p q r s) / 2
  generalize Ga m = G at *
  --> G : ℕ → ℕ → ℕ → ℕ → ℝ;  a2 : 0 ≤ S4 M fun p q r s => R2s p q r s * G p q r s
  --> a7 : (de * S2 M fun p q => G p q p q) ≤ de * 182;  sw : ∀ (p q r s : ℕ), G q p s r = G p q r s
  --> a3 : 0 ≤ ((S4 M fun p q r s => Y 0 (p * M + q) (r * M + s) * (dl p r * g q s + G q r p s)) + …) + Y 0 (M * M) (M * M)
  --> a4 : 0 ≤ S4 M fun p q r s => Y 1 (p * M + q) (r * M + s) * (3 * dl p r * g q s - 2 * G q r s p - G q r p s)
  --> a5 : 0 ≤ S4 M fun p q r s => Y 2 (p * M + q) (r * M + s) * (… + G p q r s)
  --> ⊢ bound ≤ (S2 M fun p q => m1 p q * g p q) + (S4 M fun p q r s => z2 p q r s * G p q r s) / 2
  have b2 : (S4 M fun p q r s => R2s p q r s * G p q r s) = 2 * S4 M fun p q r s => R2 p q r s * G p q r s := by
    rw [two_mul]; conv_rhs => arg 2; rw [S4_12, S4_34]
    --> ⊢ … = (S4 M …) + S4 M fun p q r s => R2 q p s r * G q p s r
    rw [S4_add]; /-> ⊢ … = S4 M fun p q r s => R2 p q r s * G p q r s + R2 q p s r * G q p s r -/ exact S4_con fun p _ q _ r _ s _ => by simp only [R2s]; rw [sw p q r s]; /-> p : ℕ;  x✝³ : p < M;  q : ℕ;  x✝² : q < M;  r : ℕ;  x✝¹ : r < M;  s : ℕ;  x✝ : s < M  ⊢ (R2 p q r s + R2 q p s r) * G p q r s = R2 p q r s * G p q r s + R2 q p s r * G p q r s -/ ring
  have e1 : (S4 M fun p q r s => (Y4 0 p q r s - Y4 1 p q r s) * G q r p s) = S4 M fun a b c d => (Y4 0 c a b d - Y4 1 c a b d) * G a b c d := by
    rw [S4_12, S4_23]
  have e2 : (S4 M fun p q r s => -2 * Y4 1 p q r s * G q r s p) = S4 M fun a b c d => -2 * Y4 1 d a b c * G a b c d := by
    rw [S4_12, S4_23, S4_34]
  have e3 := (S4_12 (M := M) fun p q r s => -2 * Y4 2 p q r s * dl q s * g p r).trans (S4_34 _)
  --> e3 : (S4 M fun p q r s => -2 * Y4 2 p q r s * dl q s * g p r) = S4 M fun p q r s => -2 * Y4 2 q p s r * dl p r * g q s
  have e4 := S4_34 (M := M) fun p q r s => Y4 2 p q r s * dl p s * (g q r - 2 * dl q r)
  --> e4 : (S4 M fun p q r s => Y4 2 p q r s * dl p s * (g q r - 2 * dl q r)) = S4 M fun p q r s => Y4 2 p q s r * dl p r * (g q s - 2 * dl q s)
  have e5 := S4_12 (M := M) fun p q r s => Y4 2 p q r s * dl q r * g p s
  --> e5 : (S4 M fun p q r s => Y4 2 p q r s * dl q r * g p s) = S4 M fun p q r s => Y4 2 q p r s * dl p r * g q s
  have e6 := S4_dl (M := M) fun p q r s => (Y4 0 p q r s + 3 * Y4 1 p q r s - 2 * Y4 2 p q r s - 2 * Y4 2 q p s r + Y4 2 p q s r + Y4 2 q p r s) * g q s
  --> e6 : (S4 M fun p q r s => dl p r * ((Y4 0 p q r s + 3 * Y4 1 p q r s - 2 * Y4 2 p q r s - 2 * Y4 2 q p s r + Y4 2 p q s r + Y4 2 q p r s) * g q s)) = S2 M fun q s => ∑ p ∈ range M, (Y4 0 p q p s + 3 * Y4 1 p q p s - 2 * Y4 2 p q p s - 2 * Y4 2 q p s p + Y4 2 p q s p + Y4 2 q p p s) * g q s
  have e7 := S4_dd (M := M) fun p q r s => 4 * Y4 2 p q r s - 2 * Y4 2 p q s r
  --> e7 : (S4 M fun p q r s => dl p r * (dl q s * (4 * Y4 2 p q r s - 2 * Y4 2 p q s r))) = S2 M fun p q => 4 * Y4 2 p q p q - 2 * Y4 2 p q q p
  have e8 := congrArg (de * ·) (S4_dd (M := M) G)
  --> e8 : (de * S4 M fun p q r s => dl p r * (dl q s * G p q r s)) = de * S2 M fun p q => G p q p q
  have e9 : (S2 M fun p q => m1 p q * g p q) + nu * ∑ p ∈ range M, g p p = (S2 M fun p q => R1 p q * g p q) + (S2 M fun p q => (Y 0 (M*M) (p*M+q) + Y 0 (p*M+q) (M*M)) * g p q) +
      S2 M fun q s => ∑ p ∈ range M, (Y4 0 p q p s + 3 * Y4 1 p q p s - 2 * Y4 2 p q p s - 2 * Y4 2 q p s p + Y4 2 p q s p + Y4 2 q p p s) * g q s := by
    have : nu * ∑ p ∈ range M, g p p = S2 M fun p q => nu * dl p q * g p q := by
      rw [mul_sum]; /-> ⊢ ∑ i ∈ range M, nu * g i i = S2 M fun p q => nu * dl p q * g p q -/ exact rcon fun p hp => by simp [dl_eq, hp]
    simp only [this, S2_add]; refine rcon fun p _ => rcon fun q _ => ?_
    --> p : ℕ;  x✝¹ : p < M;  q : ℕ;  x✝ : q < M
    --> ⊢ (fun p q => m1 p q * g p q + nu * dl p q * g p q) p q = (fun p q => R1 p q * g p q + … + ∑ p_1 ∈ range M, (Y4 0 p_1 p p_1 q + 3 * Y4 1 p_1 p p_1 q - 2 * Y4 2 p_1 p p_1 q - 2 * Y4 2 p p_1 q p_1 + Y4 2 p_1 p q p_1 + Y4 2 p p_1 p_1 q) * g p q) p q
    simp only [R1, ← sum_mul]; /-> ⊢ … = (m1 p q + nu * dl p q - … - ∑ p_1 ∈ range M, …) * g p q + (Y 0 (M * M) (p * M + q) + Y 0 (p * M + q) (M * M)) * g p q + (∑ i ∈ range M, (Y4 0 i p i q + 3 * Y4 1 i p i q - 2 * Y4 2 i p i q - 2 * Y4 2 p i q i + Y4 2 i p q i + Y4 2 p i i q)) * g p q -/ ring
  have e10 : bound = -Y 0 (M*M) (M*M) - (S2 M fun p q => 4 * Y4 2 p q p q - 2 * Y4 2 p q q p) - 14 * nu - 182 * de := rfl
  have key {x1 y1 x2 y2 x3 y3 x4 y4 x5 y5 x6 y6 x7 y7 x8 y8 s s' s'' t q r r' : ℝ} (z : ℝ) (_ : x1 = y1) (_ : x2 = y2) (_ : x3 = y3) (_ : x4 = y4) (_ : x5 = y5) (_ : x6 = y6) (_ : x7 = y7) (_ : x8 = y8)
      (_ : 0 ≤ s + s' + s'') (_ : 0 ≤ t) (_ : 0 ≤ q) (_ : r' = 2 * r) (_ : 0 ≤ r') (_ : s + t + q + r + y1 + y2 + y3 + y4 + y5 = (1/2) * z + x1 + x2 + x3 + x4 + x5 + x6 + x7 + x8) : 0 ≤ z / 2 + y6 + y7 + y8 + s' + s'' := by
    linarith
  have := key (S4 M fun p q r s => z2 p q r s * G p q r s) e1 e2 e3 e4 e5 e6 e7 e8 a3 a4 a5 b2 a2 (by
    simp only [S4_mul, S4_add]
    exact S4_con fun p _ q _ r _ s _ => by simp only [R2, Y4]; /-> p : ℕ;  x✝³ : p < M;  q : ℕ;  x✝² : q < M;  r : ℕ;  x✝¹ : r < M;  s : ℕ;  x✝ : s < M  ⊢ (long) -/ ring)
  --> this : 0 ≤ (((((S4 M fun p q r s => z2 p q r s * G p q r s) / 2 + S2 M fun q s => ∑ p ∈ range M, (Y4 0 p q p s + 3 * Y4 1 p q p s - 2 * Y4 2 p q p s - 2 * Y4 2 q p s p + Y4 2 p q s p + Y4 2 q p p s) * g q s) + S2 M fun p q => 4 * Y4 2 p q p q - 2 * Y4 2 p q q p) + de * S2 M fun p q => G p q p q) + S2 M fun p q => (Y 0 (M * M) (p * M + q) + Y 0 (p * M + q) (M * M)) * g p q) + Y 0 (M * M) (M * M)
  beta_reduce at this a1
  linarith
theorem sos (H : OK) {ψ : Config 14 → ℝ} (hP : Pauli 7 ψ) (hψ : Rapid ψ) (h1 : ∫ x, ψ x ^ 2 = 1) {φ : ℕ → Space → ℝ} (hφ : ∀ p, Rapid (φ p))
    (hG : psd M fun p q => dl p q - ∫ y, φ p y * φ q y) :
    bound ≤ (S2 M fun p q => m1 p q * g1 ψ (φ p) (φ q)) + (S4 M fun p q r s => z2 p q r s * g2 ψ (φ p) (φ q) (φ r) (φ s)) / 2 := by
  obtain ⟨m, m1, m2⟩ := exists_spinOrbitals (N := 14) (up := 7) (n := 2*M) (f := fun p => φ (p/2)) (fun p => p % 2) (by norm_num) hP hψ h1 (fun p _ => hφ _) (by
    --> ⊢ psd (2 * M) fun p q => δ p q - δ (p % 2) (q % 2) * ∫ (y : Space), φ (p / 2) y * φ (q / 2) y
    refine psd_congr (psd_of_blocks (m := 2) (size := fun _ => M) (n := 2*M) (fun _ _ => hG) (fun p => p % 2) (fun p => p / 2) (fun i hi => by omega)) fun i _ j _ => ?_
    --> i : ℕ;  x✝¹ : i < 2 * M;  j : ℕ;  x✝ : j < 2 * M
    --> ⊢ (if i % 2 = j % 2 then dl (i / 2) (j / 2) - ∫ (y : Space), φ (i / 2) y * φ (j / 2) y else 0) = δ i j - δ (i % 2) (j % 2) * ∫ (y : Space), φ (i / 2) y * φ (j / 2) y
    simp only [δ, dl_eq]; /-> ⊢ (if i % 2 = j % 2 then (if i / 2 = j / 2 then 1 else 0) - … else 0) = (if i = j then 1 else 0) - (if i % 2 = j % 2 then 1 else 0) * … -/ split_ifs <;> first | omega | ring)
  --> m : SpinOrbitals (fun p => p % 2) (spinCount 14 7)
  --> m1 : ∀ p < 2 * M, ∀ q < 2 * M, p % 2 = q % 2 → m.γ p q = spinRdm₁ 7 ψ (p % 2) (φ (p / 2)) (φ (q / 2))
  --> m2 : ∀ p < 2 * M, ∀ q < 2 * M, ∀ r < 2 * M, ∀ s < 2 * M, p % 2 = r % 2 → q % 2 = s % 2 → m.Γ p q r s = spinRdm₂ 7 ψ (p % 2) (q % 2) (φ (p / 2)) (φ (q / 2)) (φ (r / 2)) (φ (s / 2))
  have d (p a : ℕ) (ha : a < 2) : (2*p+a)/2 = p ∧ (2*p+a)%2 = a := by omega
  --> ⊢ bound ≤ (S2 M fun p q => SD.m1 p q * g1 ψ (φ p) (φ q)) + …
  refine (sos0 H m).trans_eq ?_
  --> ⊢ (S2 M fun p q => SD.m1 p q * ga m p q) + (S4 M fun p q r s => z2 p q r s * Ga m p q r s) / 2 = …
  congr 1
  --> ⊢ (S2 M fun p q => SD.m1 p q * ga m p q) = S2 M fun p q => SD.m1 p q * g1 ψ (φ p) (φ q)
  · refine rcon fun p hp => rcon fun q hq => congrArg _ (rcon fun a ha => ?_)
    --> p : ℕ;  hp : p < M;  q : ℕ;  hq : q < M;  a : ℕ;  ha : a < 2
    --> ⊢ m.γ (2 * p + a) (2 * q + a) = spinRdm₁ 7 ψ a (φ p) (φ q)
    rw [m1 _ (by omega) _ (by omega) (by omega)]; /-> ⊢ spinRdm₁ 7 ψ ((2 * p + a) % 2) (φ ((2 * p + a) / 2)) (φ ((2 * q + a) / 2)) = spinRdm₁ 7 ψ a (φ p) (φ q) -/ simp only [d _ a ha]
  --> ⊢ (S4 M fun p q r s => z2 p q r s * Ga m p q r s) / 2 = (S4 M fun p q r s => z2 p q r s * g2 ψ (φ p) (φ q) (φ r) (φ s)) / 2
  · congr 1
    --> ⊢ (S4 M fun p q r s => z2 p q r s * Ga m p q r s) = S4 M fun p q r s => z2 p q r s * g2 ψ (φ p) (φ q) (φ r) (φ s)
    refine S4_con fun p hp q hq r hr s hs => congrArg _ (rcon fun a ha => rcon fun b hb => ?_)
    --> p : ℕ;  hp : p < M;  q : ℕ;  hq : q < M;  r : ℕ;  hr : r < M;  s : ℕ;  hs : s < M;  a : ℕ;  ha : a < 2
    --> b : ℕ;  hb : b < 2
    --> ⊢ m.Γ (2 * p + a) (2 * q + b) (2 * r + a) (2 * s + b) = spinRdm₂ 7 ψ a b (φ p) (φ q) (φ r) (φ s)
    rw [m2 _ (by omega) _ (by omega) _ (by omega) _ (by omega) (by omega) (by omega)]; /-> ⊢ spinRdm₂ 7 ψ ((2 * p + a) % 2) ((2 * q + b) % 2) (φ ((2 * p + a) / 2)) (φ ((2 * q + b) / 2)) (φ ((2 * r + a) / 2)) (φ ((2 * s + b) / 2)) = … -/ simp only [d _ a ha, d _ b hb]
end SD
end

-- Module Lat
section
class LD where
  n : ℕ
  ne : ℕ
  J : ℕ
  x : ℕ → ℝ
  e : ℕ → ℕ → ℝ
  al : ℕ → ℝ
  ca : ℕ → ℝ
  cb : ℕ → ℝ
  mi : ℕ → ℕ → ℝ
  chi : ℕ → ℕ → ℕ → ℝ
  gh : ℕ → ℕ → ℕ → ℝ
  Z : ℕ → ℕ → ℕ → ℝ
  D : ℕ → ℝ
  lam : ℕ → ℝ
  nr : ℕ → ℝ
  alpha : ℝ
  kap : ℝ
namespace LD
variable [LD]
noncomputable def hh (k : ℕ) : ℝ := (((LD.x (k + (1 : ℕ))) - (LD.x k)))
noncomputable def hi (j : ℕ) (k : ℕ) : ℝ := ((((Numerics.ghi (LD.al j) (LD.ca j) (LD.x k) (LD.x (k + (1 : ℕ)))) + (Numerics.ghi (LD.al j) (LD.cb j) (LD.x k) (LD.x (k + (1 : ℕ))))) / (2 : ℝ)))
noncomputable def de (j : ℕ) (k : ℕ) : ℝ := ((((LD.hi j k) - (((Numerics.glo (LD.al j) (LD.ca j) (LD.x k) (LD.x (k + (1 : ℕ)))) + (Numerics.glo (LD.al j) (LD.cb j) (LD.x k) (LD.x (k + (1 : ℕ))))) / (2 : ℝ))) / (2 : ℝ)))
noncomputable def G (j : ℕ) (k : ℕ) : ℝ := (((((Numerics.gin (LD.al j) (LD.ca j) (LD.x k) (LD.x (k + (1 : ℕ)))) + (Numerics.gin (LD.al j) (LD.cb j) (LD.x k) (LD.x (k + (1 : ℕ))))) / (2 : ℝ)) + (((LD.de j k) * (Real.exp (LD.mi j k))) * (LD.hh k))))
noncomputable def be (j : ℕ) (k : ℕ) : ℝ := (((((LD.hi j k) + ((LD.de j k) / (Real.exp (LD.mi j k)))) * ((LD.hh k) ^ (2 : ℕ))) / (8 : ℝ)))
noncomputable def th (k : ℕ) : ℝ := (((LD.alpha) - (∑ j ∈ Finset.range (LD.J), ((LD.D j) * (LD.be j k)))))
noncomputable def w (k : ℕ) : ℝ := (((1 : ℝ) / ((((LD.hh k) / (2 : ℝ)) / (LD.th k)) + (((LD.hh (k + (1 : ℕ))) / (2 : ℝ)) / (LD.th (k + (1 : ℕ)))))))
noncomputable def gam (j : ℕ) : ℝ := ((((Numerics.gout (LD.al j) (LD.ca j) (LD.x (0 : ℕ)) (LD.x (LD.n))) + (Numerics.gout (LD.al j) (LD.cb j) (LD.x (0 : ℕ)) (LD.x (LD.n)))) / (2 : ℝ)))
noncomputable def kp (o : ℕ) : ℝ := (((LD.kap) - (∑ j ∈ Finset.range (LD.J), ((LD.D j) * (LD.gam j)))))
noncomputable def eh (k : ℕ) (a : ℕ) : ℝ := (((LD.e k a) * (LD.hh k)))
noncomputable def Gc (j : ℕ) (k : ℕ) (a : ℕ) : ℝ := (((LD.G j k) * (LD.chi j k a)))
noncomputable def X (j : ℕ) (a : ℕ) (b : ℕ) : ℝ := ((∑ k ∈ Finset.range (LD.n), ((LD.chi j k a) * (LD.Gc j k b))))
noncomputable def B (k : ℕ) (j : ℕ) (a : ℕ) : ℝ := (((LD.Gc j k a) - (∑ b ∈ Finset.range (LD.ne), ((LD.eh k b) * (LD.X j b a)))))
noncomputable def BZ (k : ℕ) (j : ℕ) (a : ℕ) : ℝ := ((∑ b ∈ Finset.range (LD.ne), ((LD.B k j b) * (LD.Z j b a))))
noncomputable def F (k : ℕ) (a : ℕ) : ℝ := (((∑ j ∈ Finset.range (LD.J), ((LD.D j) * ((LD.B k j a) + (LD.Gc j k a)))) - ((LD.lam a) * (LD.eh k a))))
noncomputable def big (k : ℕ) (l : ℕ) : ℝ := (((((if (k = l) then ((((if ((k + (1 : ℕ)) < (LD.n)) then (LD.w k) else (0 : ℝ)) + (if ((0 : ℕ) < k) then (LD.w (k - (1 : ℕ))) else (0 : ℝ))) + ((LD.kp (0 : ℕ)) * (LD.hh k))) - (∑ j ∈ Finset.range (LD.J), ((LD.D j) * (LD.G j k)))) else (0 : ℝ)) - (if ((k + (1 : ℕ)) = l) then ((2 : ℝ) * (LD.w k)) else (0 : ℝ))) + (∑ a ∈ Finset.range (LD.ne), ((LD.eh k a) * (LD.F l a)))) - (if (l ≤ k) then ((Numerics.lw k l) * (∑ j ∈ Finset.range (LD.J), ((LD.D j) * (∑ a ∈ Finset.range (LD.ne), ((LD.BZ k j a) * (LD.B l j a)))))) else (0 : ℝ))))
def OK : Prop :=
  (((0 : ℕ) < (LD.n)) ∧ (((0 : ℝ) ≤ (LD.kp (0 : ℕ))) ∧ ((0 : ℝ) ≤ (LD.alpha)))) ∧
  (∀ k : ℕ, k < (LD.n) → (((0 : ℝ) < (LD.hh k)) ∧ ((0 : ℝ) < (LD.th k)))) ∧
  (∀ j : ℕ, j < (LD.J) → (((0 : ℝ) < (LD.al j)) ∧ (((0 : ℝ) ≤ (LD.D j)) ∧ ((0 : ℝ) ≤ (LD.nr j))))) ∧
  (∀ j : ℕ, j < (LD.J) → (Numerics.psd ((LD.ne) + (LD.ne)) fun a b : ℕ => (if (a < (LD.ne)) then (if (b < (LD.ne)) then ((LD.gh j a b) - (LD.X j a b)) else (Numerics.dl a (b - (LD.ne)))) else (if (b < (LD.ne)) then (Numerics.dl b (a - (LD.ne))) else (LD.Z j (a - (LD.ne)) (b - (LD.ne))))))) ∧
  (∀ j : ℕ, j < (LD.J) → ((Numerics.psd (LD.ne) fun a b : ℕ => (LD.gh j a b)) ∧ (Numerics.psd (LD.ne) fun a b : ℕ => (((LD.nr j) * (Numerics.dl a b)) - (LD.gh j a b))))) ∧
  (Numerics.psd (LD.n) fun k l : ℕ => (LD.big k l)) ∧
  (Numerics.psd (LD.ne) fun a b : ℕ => ((Numerics.dl a b) - (∑ k ∈ Finset.range (LD.n), ((LD.e k a) * (LD.eh k b))))) ∧
  (∀ j : ℕ, j < (LD.J) → (∀ a : ℕ, a < (LD.ne) → (∀ b : ℕ, b < (LD.ne) → (((LD.Z j a b) = (LD.Z j b a)) ∧ ((LD.gh j a b) = (LD.gh j b a)))))) ∧
  True
end LD
namespace LD
open Finset QM BN
variable [LD]
noncomputable section
def g (j : ℕ) (s : ℝ) : ℝ := (Real.exp (-al j * (s - ca j) ^ 2) + Real.exp (-al j * (s - cb j) ^ 2)) / 2
@[fun_prop] theorem g_c (j : ℕ) : Continuous (g j) := by unfold g; /-> ⊢ Continuous fun s => (Real.exp (-al j * (s - ca j) ^ 2) + Real.exp (-al j * (s - cb j) ^ 2)) / 2 -/ fun_prop
theorem g_0 (j s) : 0 ≤ g j s := by unfold g; /-> ⊢ 0 ≤ (Real.exp (-al j * (s - ca j) ^ 2) + Real.exp (-al j * (s - cb j) ^ 2)) / 2 -/ positivity
theorem g_1 (H : OK) {j} (hj : j < J) (s) : g j s ≤ 1 := by
  have k (c) : Real.exp (-al j * (s - c) ^ 2) ≤ 1 := Real.exp_le_one_iff.2 (by nlinarith [sq_nonneg (s - c), (H.2.2.1 j hj).1])
  unfold g; /-> ⊢ (Real.exp (-al j * (s - ca j) ^ 2) + Real.exp (-al j * (s - cb j) ^ 2)) / 2 ≤ 1 -/ linarith [k (ca j), k (cb j)]
def mV (u : ℝ → ℝ) (k : ℕ) : ℝ := (∫ s in x k..x (k + 1), u s) / hh k
def co (a : ℕ) (u : ℝ → ℝ) : ℝ := ∑ k ∈ range n, e k a * ∫ s in x k..x (k + 1), u s
def cv (V : ℕ → ℝ) (a : ℕ) : ℝ := ∑ k ∈ range n, eh k a * V k
def yv (j : ℕ) (V : ℕ → ℝ) (a : ℕ) : ℝ := ∑ k ∈ range n, B k j a * V k
def zv (j : ℕ) (V : ℕ → ℝ) (a : ℕ) : ℝ := ∑ k ∈ range n, Gc j k a * V k
def rr (j : ℕ) (V : ℕ → ℝ) : ℝ := ∑ k ∈ range n, G j k * V k ^ 2 - (∑ a ∈ range ne, cv V a * yv j V a + ∑ a ∈ range ne, cv V a * zv j V a) + quad ne (Z j) (yv j V)
theorem cv_mV (H : OK) (u) : cv (mV u) = fun a => co a u := funext fun a => rcon fun k hk => by
  --> ⊢ eh k a * mV u k = e k a * ∫ (s : ℝ) in x k..x (k + 1), u s
  have := (H.2.1 k hk).1; unfold eh mV; /-> this : 0 < hh k  ⊢ e k a * hh k * ((∫ (s : ℝ) in x k..x (k + 1), u s) / hh k) = e k a * ∫ (s : ℝ) in x k..x (k + 1), u s -/ field_simp
theorem cy (j V) : ∑ a ∈ range ne, cv V a * yv j V a = ∑ a ∈ range ne, cv V a * zv j V a - quad ne (X j) (cv V) := by
  have this (a : ℕ) : yv j V a = zv j V a - ∑ b ∈ range ne, cv V b * X j b a := by
    simp only [yv, zv, B, cv, sub_mul, sum_sub_distrib, sum_mul]; congr 1; rw [sum_comm]; /-> ⊢ ∑ y ∈ range ne, ∑ x ∈ range n, eh x y * X j y a * V x = ∑ b ∈ range ne, ∑ i ∈ range n, eh i b * V i * X j b a -/ sring
  simp only [this, mul_sub, sum_sub_distrib, quad, mul_sum]; congr 1; rw [sum_comm]; /-> ⊢ ∑ y ∈ range ne, ∑ x ∈ range ne, cv V x * (cv V y * X j y x) = ∑ i ∈ range ne, ∑ j_1 ∈ range ne, cv V i * X j i j_1 * cv V j_1 -/ sring
theorem sch (H : OK) {j} (hj : j < J) (c y : ℕ → ℝ) : 2 * ∑ a ∈ range ne, c a * y a ≤ quad ne (gh j) c - quad ne (X j) c + quad ne (Z j) y := by
  have := psd_schur (A := fun a b => gh j a b - X j a b) (C := Numerics.dl) (B := Z j) (H.2.2.2.1 j hj) c y
  --> this : 2 * ∑ i ∈ range ne, ∑ j ∈ range ne, c i * Numerics.dl i j * y j ≤ quad ne (fun a b => gh j a b - X j a b) c + quad ne (Z j) y
  rw [qsub] at this; refine le_trans (le_of_eq ?_) this
  --> this : … ≤ quad ne (gh j) c - quad ne (X j) c + quad ne (Z j) y
  --> ⊢ 2 * ∑ a ∈ range ne, c a * y a = 2 * ∑ i ∈ range ne, ∑ j ∈ range ne, c i * Numerics.dl i j * y j
  congr 1; /-> ⊢ ∑ a ∈ range ne, c a * y a = ∑ i ∈ range ne, ∑ j ∈ range ne, c i * Numerics.dl i j * y j -/ exact rcon fun a h => by simp [dl_eq, h]
theorem g_b (H : OK) {j} (hj : j < J) (k s) (h1 : x k ≤ s) (h2 : s ≤ x (k + 1)) : hi j k - 2 * de j k ≤ g j s ∧ g j s ≤ hi j k := by
  have a := (H.2.2.1 j hj).1.le
  --> a : 0 ≤ al j
  unfold de hi g; constructor
  --> ⊢ (Numerics.ghi (al j) (ca j) (x k) (x (k + 1)) + Numerics.ghi (al j) (cb j) (x k) (x (k + 1))) / 2 - 2 * (((Numerics.ghi (al j) (ca j) (x k) (x (k + 1)) + Numerics.ghi (al j) (cb j) (x k) (x (k + 1))) / 2 - (Numerics.glo (al j) (ca j) (x k) (x (k + 1)) + Numerics.glo (al j) (cb j) (x k) (x (k + 1))) / 2) / 2) ≤ (Real.exp (-al j * (s - ca j) ^ 2) + Real.exp (-al j * (s - cb j) ^ 2)) / 2
  · linarith [glo_le (c := ca j) a h1 h2, glo_le (c := cb j) a h1 h2]
  --> ⊢ (Real.exp (-al j * (s - ca j) ^ 2) + Real.exp (-al j * (s - cb j) ^ 2)) / 2 ≤ (Numerics.ghi (al j) (ca j) (x k) (x (k + 1)) + Numerics.ghi (al j) (cb j) (x k) (x (k + 1))) / 2
  · linarith [le_ghi (c := ca j) a h1 h2, le_ghi (c := cb j) a h1 h2]
theorem x_lt (H : OK) {k} (hk : k < n) : x k < x (k + 1) := sub_pos.1 (H.2.1 k hk).1
theorem x_mono (H : OK) {k l} (h : k ≤ l) (hl : l ≤ n) : x k ≤ x l := by
  induction l, h using Nat.le_induction with
  --> hl : k ≤ n  ⊢ x k ≤ x k
  | base => rfl
  --> ih : l ≤ n → x k ≤ x l;  hl : l + 1 ≤ n  ⊢ x k ≤ x (l + 1)
  | succ l _ ih => exact (ih (by omega)).trans (x_lt H hl).le
theorem g_i (H : OK) {j} (hj : j < J) (k) : G j k = (∫ s in x k..x (k + 1), g j s) + de j k * Real.exp (mi j k) * hh k := by
  have a := (H.2.2.1 j hj).1
  --> a : 0 < al j
  unfold g G; /-> ⊢ (Numerics.gin (al j) (ca j) (x k) (x (k + 1)) + Numerics.gin (al j) (cb j) (x k) (x (k + 1))) / 2 + de j k * Real.exp (mi j k) * hh k = (∫ (s : ℝ) in x k..x (k + 1), (Real.exp (-al j * (s - ca j) ^ 2) + Real.exp (-al j * (s - cb j) ^ 2)) / 2) + de j k * Real.exp (mi j k) * hh k -/ rw [intervalIntegral.integral_div, iadd (by fun_prop) (by fun_prop), gin_eq a, gin_eq a]
theorem nn (H : OK) {j k} (hj : j < J) (hk : k < n) : 0 ≤ G j k ∧ 0 ≤ be j k ∧ 0 ≤ hi j k + de j k / Real.exp (mi j k) := by
  have b := g_b H hj k _ le_rfl (x_lt H hk).le
  --> b : hi j k - 2 * de j k ≤ g j (x k) ∧ g j (x k) ≤ hi j k
  have : 0 ≤ de j k := by linarith
  have : 0 ≤ hi j k := (g_0 _ _).trans b.2
  have := (H.2.1 k hk).1
  --> this : 0 < hh k
  have : 0 ≤ ∫ s in x k..x (k + 1), g j s := intervalIntegral.integral_nonneg (x_lt H hk).le fun _ _ => g_0 _ _
  rw [g_i H hj, be]; /-> ⊢ 0 ≤ (∫ (s : ℝ) in x k..x (k + 1), g j s) + de j k * Real.exp (mi j k) * hh k ∧ 0 ≤ (hi j k + de j k / Real.exp (mi j k)) * hh k ^ 2 / 8 ∧ … -/ refine ⟨?_, ?_, ?_⟩ <;> positivity
theorem rr_0 (H : OK) {j} (hj : j < J) (V) : 0 ≤ rr j V := by
  have h1 : 0 ≤ quad ne (Z j) (yv j V) := by simpa [quad] using sch H hj 0 (yv j V)
  have h2 : 0 ≤ ∑ k ∈ range n, (G j k * V k ^ 2 - 2 * (∑ a ∈ range ne, cv V a * (Gc j k a * V k)) + (∑ a ∈ range ne, chi j k a * cv V a) * ∑ a ∈ range ne, Gc j k a * cv V a) := rpos fun k hk => by
    --> k : ℕ;  hk : k < n
    --> ⊢ 0 ≤ G j k * V k ^ 2 - 2 * ∑ a ∈ range ne, cv V a * (Gc j k a * V k) + (∑ a ∈ range ne, chi j k a * cv V a) * ∑ a ∈ range ne, Gc j k a * cv V a
    have e1 : ∑ a ∈ range ne, cv V a * (Gc j k a * V k) = G j k * V k * ∑ a ∈ range ne, chi j k a * cv V a := by simp only [mul_sum, Gc]; /-> ⊢ ∑ a ∈ range ne, cv V a * (G j k * chi j k a * V k) = ∑ i ∈ range ne, G j k * V k * (chi j k i * cv V i) -/ sring
    have e2 : ∑ a ∈ range ne, Gc j k a * cv V a = G j k * ∑ a ∈ range ne, chi j k a * cv V a := by simp only [mul_sum, Gc]; /-> ⊢ ∑ a ∈ range ne, G j k * chi j k a * cv V a = ∑ i ∈ range ne, G j k * (chi j k i * cv V i) -/ sring
    rw [e1, e2]; /-> ⊢ 0 ≤ G j k * V k ^ 2 - 2 * (G j k * V k * ∑ a ∈ range ne, chi j k a * cv V a) + … * (G j k * ∑ a ∈ range ne, chi j k a * cv V a) -/ nlinarith [mul_nonneg (nn H hj hk).1 (sq_nonneg (V k - ∑ a ∈ range ne, chi j k a * cv V a))]
  rw [sum_add_distrib, sum_sub_distrib, ← mul_sum, sum_comm, ← qout ne n (fun a k => chi j k a) (fun a k => Gc j k a)] at h2
  --> h2 : 0 ≤ ∑ x ∈ range n, G j x * V x ^ 2 - 2 * ∑ y ∈ range ne, ∑ x ∈ range n, cv V y * (Gc j x y * V x) + quad ne (fun k l => ∑ a ∈ range n, chi j a k * Gc j a l) (cv V)
  simp only [← mul_sum] at h2
  --> h2 : 0 ≤ ∑ x ∈ range n, G j x * V x ^ 2 - 2 * ∑ x ∈ range ne, cv V x * ∑ i ∈ range n, Gc j i x * V i + …
  change 0 ≤ _ - 2 * ∑ a ∈ range ne, cv V a * zv j V a + quad ne (X j) (cv V) at h2
  --> h2 : 0 ≤ ∑ x ∈ range n, G j x * V x ^ 2 - 2 * ∑ a ∈ range ne, cv V a * zv j V a + quad ne (X j) (cv V)
  rw [rr, cy]; /-> ⊢ 0 ≤ ∑ k ∈ range n, G j k * V k ^ 2 - (∑ a ∈ range ne, cv V a * zv j V a - quad ne (X j) (cv V) + ∑ a ∈ range ne, cv V a * zv j V a) + quad ne (Z j) (yv j V) -/ linarith
theorem lapq (m : ℕ) (w V : ℕ → ℝ) : ∑ k ∈ range (m + 1), (if k + 1 < m + 1 then w k else 0) * V k ^ 2 + ∑ k ∈ range (m + 1), (if 0 < k then w (k - 1) else 0) * V k ^ 2
    - quad (m + 1) (fun k l => if k + 1 = l then 2 * w k else 0) V = ∑ k ∈ range m, w k * (V k - V (k + 1)) ^ 2 := by
  simp only [quad, mul_ite, ite_mul, mul_zero, zero_mul, sum_ite_eq, mem_range]
  --> ⊢ (((∑ x ∈ range (m + 1), if x + 1 < m + 1 then w x * V x ^ 2 else 0) + ∑ x ∈ range (m + 1), if 0 < x then w (x - 1) * V x ^ 2 else 0) - ∑ x ∈ range (m + 1), if x + 1 < m + 1 then V x * (2 * w x) * V (x + 1) else 0) = …
  rw [sum_range_succ, sum_range_succ', sum_range_succ]
  --> ⊢ ((∑ x ∈ range m, …) + if m + 1 < m + 1 then w m * V m ^ 2 else 0) + ((∑ k ∈ range m, if 0 < k + 1 then w (k + 1 - 1) * V (k + 1) ^ 2 else 0) + if 0 < 0 then w (0 - 1) * V 0 ^ 2 else 0) - ((∑ x ∈ range m, …) + if m + 1 < m + 1 then V m * (2 * w m) * V (m + 1) else 0) = …
  simp only [lt_irrefl, if_false, add_zero, ← sum_add_distrib, ← sum_sub_distrib]
  --> ⊢ ∑ x ∈ range m, (((if x + 1 < m + 1 then w x * V x ^ 2 else 0) + if 0 < x + 1 then w (x + 1 - 1) * V (x + 1) ^ 2 else 0) - …) = …
  exact rcon fun k h => by simp [h]; /-> k : ℕ;  h : k < m  ⊢ w k * V k ^ 2 + w k * V (k + 1) ^ 2 - V k * (2 * w k) * V (k + 1) = w k * (V k - V (k + 1)) ^ 2 -/ ring
theorem big_q (H : OK) (V : ℕ → ℝ) : ∑ j ∈ range J, D j * rr j V + ∑ a ∈ range ne, lam a * cv V a ^ 2 ≤
    ∑ k ∈ range (n - 1), w k * (V k - V (k + 1)) ^ 2 + kp 0 * ∑ k ∈ range n, hh k * V k ^ 2 := by
  have h := qpos H.2.2.2.2.2.1 V
  --> h : 0 ≤ quad n (fun k l => big k l) V
  simp only [big, qsub, qadd] at h
  --> h : 0 ≤ quad n (fun a b => if a = b then ((if a + 1 < n then w a else 0) + if 0 < a then w (a - 1) else 0) + kp 0 * hh a - ∑ j ∈ range J, D j * G j a else 0) V - quad n (fun a b => if a + 1 = b then 2 * w a else 0) V + quad n (fun a b => ∑ a_1 ∈ range ne, eh a a_1 * F b a_1) V - quad n (fun a b => if b ≤ a then Numerics.lw a b * ∑ j ∈ range J, D j * ∑ a_1 ∈ range ne, BZ a j a_1 * B b j a_1 else 0) V
  rw [qlow, qdg, qout, qsum] at h
  --> h : 0 ≤ ∑ a ∈ range n, (… - ∑ j ∈ range J, D j * G j a) * V a ^ 2 - … + ∑ a ∈ range ne, (∑ k ∈ range n, eh k a * V k) * ∑ k ∈ range n, F k a * V k - ∑ j ∈ range J, quad n (fun a b => …) V
  · have l := lapq (n - 1) w V
    --> l : ∑ k ∈ range (n - 1 + 1), (if k + 1 < n - 1 + 1 then w k else 0) * V k ^ 2 + ∑ k ∈ range (n - 1 + 1), (if 0 < k then w (k - 1) else 0) * V k ^ 2 - quad (n - 1 + 1) (fun k l => if k + 1 = l then 2 * w k else 0) V = ∑ k ∈ range (n - 1), w k * (V k - V (k + 1)) ^ 2
    rw [Nat.sub_add_cancel H.1.1] at l
    --> l : ∑ k ∈ range n, (if k + 1 < n then w k else 0) * V k ^ 2 + ∑ k ∈ range n, … - quad n … V = …
    simp only [qmul, qout, add_mul, sub_mul, sum_add_distrib, sum_sub_distrib] at h
    --> h : 0 ≤ ∑ x ∈ range n, (if x + 1 < n then w x else 0) * V x ^ 2 + ∑ x ∈ range n, (if 0 < x then w (x - 1) else 0) * V x ^ 2 + ∑ x ∈ range n, kp 0 * hh x * V x ^ 2 - ∑ x ∈ range n, (∑ j ∈ range J, D j * G j x) * V x ^ 2 - … + … - ∑ x ∈ range J, D x * ∑ a ∈ range ne, (∑ k ∈ range n, BZ k x a * V k) * ∑ k ∈ range n, B k x a * V k
    have e1 : ∑ k ∈ range n, (∑ j ∈ range J, D j * G j k) * V k ^ 2 = ∑ j ∈ range J, D j * ∑ k ∈ range n, G j k * V k ^ 2 := by
      simp only [mul_sum, sum_mul]; rw [sum_comm]; /-> ⊢ ∑ y ∈ range J, ∑ x ∈ range n, D y * G y x * V x ^ 2 = ∑ x ∈ range J, ∑ i ∈ range n, D x * (G x i * V i ^ 2) -/ sring
    have e2 (j) : ∑ a ∈ range ne, (∑ k ∈ range n, BZ k j a * V k) * ∑ k ∈ range n, B k j a * V k = quad ne (Z j) (yv j V) := by
      rw [quad, sum_comm]; refine rcon fun a _ => ?_
      --> a : ℕ;  x✝ : a < ne
      --> ⊢ (∑ k ∈ range n, BZ k j a * V k) * ∑ k ∈ range n, B k j a * V k = ∑ x ∈ range ne, yv j V x * Z j x a * yv j V a
      rw [← sum_mul]; congr 1; simp only [BZ, yv, sum_mul]; rw [sum_comm]; /-> ⊢ ∑ y ∈ range ne, ∑ x ∈ range n, B x j y * Z j y a * V x = ∑ i ∈ range ne, ∑ i_1 ∈ range n, B i_1 j i * V i_1 * Z j i a -/ sring
    have e3 (a) : ∑ k ∈ range n, F k a * V k = ∑ j ∈ range J, D j * (yv j V a + zv j V a) - lam a * cv V a := by
      simp only [F, yv, zv, cv, sub_mul, sum_sub_distrib, ← sum_add_distrib, mul_sum, sum_mul]; rw [sum_comm]; /-> ⊢ ∑ y ∈ range J, ∑ x ∈ range n, D y * (B x y a + Gc y x a) * V x - ∑ x ∈ range n, lam a * eh x a * V x = ∑ x ∈ range J, ∑ i ∈ range n, D x * (B i x a * V i + Gc x i a * V i) - ∑ i ∈ range n, lam a * (eh i a * V i) -/ congr 1 <;> sring
    have e4 : ∑ a ∈ range ne, (∑ k ∈ range n, eh k a * V k) * ∑ k ∈ range n, F k a * V k = ∑ j ∈ range J, D j * (∑ a ∈ range ne, cv V a * yv j V a + ∑ a ∈ range ne, cv V a * zv j V a) - ∑ a ∈ range ne, lam a * cv V a ^ 2 := by
      change ∑ a ∈ range ne, cv V a * _ = _
      --> ⊢ ∑ a ∈ range ne, cv V a * ∑ k ∈ range n, F k a * V k = …
      simp only [e3, mul_sub, sum_sub_distrib, ← sum_add_distrib, mul_sum]; rw [sum_comm]; /-> ⊢ ∑ y ∈ range J, ∑ x ∈ range ne, cv V x * (D y * (yv y V x + zv y V x)) - ∑ x ∈ range ne, cv V x * (lam x * cv V x) = ∑ x ∈ range J, ∑ i ∈ range ne, D x * (cv V i * yv x V i + cv V i * zv x V i) - ∑ a ∈ range ne, lam a * cv V a ^ 2 -/ congr 1 <;> sring
    rw [e1, e4] at h; simp only [e2, mul_assoc (kp 0), ← mul_sum] at h
    --> h : 0 ≤ … + kp 0 * ∑ i ∈ range n, hh i * V i ^ 2 - ∑ j ∈ range J, D j * ∑ k ∈ range n, G j k * V k ^ 2 - … + (∑ j ∈ range J, D j * (∑ a ∈ range ne, cv V a * yv j V a + ∑ a ∈ range ne, cv V a * zv j V a) - ∑ a ∈ range ne, lam a * cv V a ^ 2) - ∑ x ∈ range J, D x * quad ne (Z x) (yv x V)
    simp only [rr, mul_add, mul_sub, sum_add_distrib, sum_sub_distrib] at h ⊢
    --> h : 0 ≤ … + (∑ x ∈ range J, D x * ∑ a ∈ range ne, cv V a * yv x V a + ∑ x ∈ range J, D x * ∑ a ∈ range ne, cv V a * zv x V a - ∑ a ∈ range ne, lam a * cv V a ^ 2) - …
    --> ⊢ ∑ x ∈ range J, D x * ∑ k ∈ range n, G x k * V k ^ 2 - (∑ x ∈ range J, D x * ∑ a ∈ range ne, cv V a * yv x V a + ∑ x ∈ range J, D x * ∑ a ∈ range ne, cv V a * zv x V a) + ∑ x ∈ range J, D x * quad ne (Z x) (yv x V) + ∑ a ∈ range ne, lam a * cv V a ^ 2 ≤ …
    linarith
  --> ⊢ ∀ i < n, ∀ j < n, ∑ j_1 ∈ range J, D j_1 * ∑ a ∈ range ne, BZ i j_1 a * B j j_1 a = ∑ j_1 ∈ range J, D j_1 * ∑ a ∈ range ne, BZ j j_1 a * B i j_1 a
  · refine fun k _ l _ => rcon fun j hj => ?_
    --> k : ℕ;  x✝¹ : k < n;  l : ℕ;  x✝ : l < n;  j : ℕ;  hj : j < J
    --> ⊢ D j * ∑ a ∈ range ne, BZ k j a * B l j a = D j * ∑ a ∈ range ne, BZ l j a * B k j a
    congr 1; simp only [BZ, sum_mul]; rw [sum_comm]
    --> ⊢ ∑ y ∈ range ne, ∑ x ∈ range ne, B k j y * Z j y x * B l j x = ∑ a ∈ range ne, ∑ i ∈ range ne, B l j i * Z j i a * B k j a
    exact rcon fun a ha => rcon fun b hb => by rw [(H.2.2.2.2.2.2.2.1 j hj a ha b hb).1]; /-> a : ℕ;  ha : a < ne;  b : ℕ;  hb : b < ne  ⊢ B k j a * Z j b a * B l j b = B l j b * Z j b a * B k j a -/ ring
def rho (L : ℝ) (j : ℕ) (u p : ℝ → ℝ) : ℝ := gam j * (∫ s in -L..L, u s ^ 2) + ∑ k ∈ range n, be j k * (∫ s in x k..x (k + 1), p s ^ 2) + rr j (mV u)
def Big (L : ℝ) : Prop := -L ≤ x 0 ∧ x n ≤ L ∧ -L ≤ L
theorem ev_big : ∀ᶠ L in Filter.atTop, Big L := by
  filter_upwards [Filter.eventually_ge_atTop (-x 0), Filter.eventually_ge_atTop (x n), Filter.eventually_ge_atTop 0] with L a b c
  --> L : ℝ;  a : -x 0 ≤ L;  b : x n ≤ L;  c : 0 ≤ L
  exact ⟨by linarith, b, by linarith⟩
theorem gam_0 (j) : 0 ≤ gam j := by unfold gam Numerics.gout; /-> ⊢ 0 ≤ (Real.exp (-al j * max 0 (min (ca j - x 0) (x n - ca j)) ^ 2) + Real.exp (-al j * max 0 (min (cb j - x 0) (x n - cb j)) ^ 2)) / 2 -/ positivity
variable {L : ℝ} {u p : ℝ → ℝ}
theorem rho_0 (H : OK) (hL : Big L) {j} (hj : j < J) (u p) : 0 ≤ rho L j u p :=
  add_nonneg (add_nonneg (mul_nonneg (gam_0 j) (isq u hL.2.2)) (rpos fun k hk => mul_nonneg (nn H hj hk).2.1 (isq p (x_lt H hk).le))) (rr_0 H hj _)
theorem spl (L : ℝ) (hu : Continuous u) : ∫ s in -L..L, u s = (∫ s in -L..x 0, u s) + ∑ k ∈ range n, (∫ s in x k..x (k + 1), u s) + ∫ s in x n..L, u s := by
  rw [icells hu, iadj hu, iadj hu]
theorem cle (hL : Big L) (hu : Continuous u) : ∑ k ∈ range n, ∫ s in x k..x (k + 1), u s ^ 2 ≤ ∫ s in -L..L, u s ^ 2 := by
  rw [spl L (by fun_prop)]; /-> ⊢ … ≤ ((∫ (s : ℝ) in -L..x 0, u s ^ 2) + ∑ k ∈ range n, ∫ (s : ℝ) in x k..x (k + 1), u s ^ 2) + ∫ (s : ℝ) in x n..L, u s ^ 2 -/ linarith [isq u hL.1, isq u hL.2.1]
theorem mV_eq (H : OK) {k} (hk : k < n) (u) : ∫ s in x k..x (k + 1), u s = (x (k + 1) - x k) * mV u k :=
  (mul_div_cancel₀ _ (H.2.1 k hk).1.ne').symm
theorem vle (H : OK) (hL : Big L) (hu : Continuous u) : ∑ k ∈ range n, hh k * mV u k ^ 2 ≤ ∫ s in -L..L, u s ^ 2 := by
  refine le_trans (rle fun k hk => ?_) (cle hL hu)
  --> k : ℕ;  hk : k < n  ⊢ hh k * mV u k ^ 2 ≤ ∫ (s : ℝ) in x k..x (k + 1), u s ^ 2
  have := imono (x_lt H hk).le (f := fun s => 2 * mV u k * u s - mV u k ^ 2) (g := fun s => u s ^ 2) (by fun_prop) (by fun_prop)
    fun s _ _ => by nlinarith [sq_nonneg (u s - mV u k)]
  --> this : ∫ (x : ℝ) in x k..x (k + 1), 2 * mV u k * u x - mV u k ^ 2 ≤ ∫ (x : ℝ) in x k..x (k + 1), u x ^ 2
  rw [isub (by fun_prop) (by fun_prop), imul, icon, mV_eq H hk] at this
  --> this : 2 * mV u k * ((x (k + 1) - x k) * mV u k) - (x (k + 1) - x k) * mV u k ^ 2 ≤ …
  unfold hh; /-> ⊢ (x (k + 1) - x k) * mV u k ^ 2 ≤ ∫ (s : ℝ) in x k..x (k + 1), u s ^ 2 -/ linarith
theorem claim1 (H : OK) (hL : Big L) {j} (hj : j < J) (A : Adm u p) : ∫ s in -L..L, g j s * u s ^ 2 ≤ quad ne (gh j) (fun a => co a u) + rho L j u p := by
  have cu := A.c
  --> cu : Continuous u
  have o {a b : ℝ} (h : a ≤ b) (k : b ≤ x 0 ∨ x n ≤ a) : ∫ s in a..b, g j s * u s ^ 2 ≤ gam j * ∫ s in a..b, u s ^ 2 := by
    rw [← imul]; refine imono h (by fun_prop) (by fun_prop) fun s h1 h2 => mul_le_mul_of_nonneg_right ?_ (sq_nonneg _)
    --> s : ℝ;  h1 : a ≤ s;  h2 : s ≤ b  ⊢ g j s ≤ gam j
    have k : s ≤ x 0 ∨ x n ≤ s := k.imp h2.trans (·.trans h1)
    have a := (H.2.2.1 j hj).1.le
    --> h : a✝ ≤ b;  k✝ : b ≤ x 0 ∨ x n ≤ a✝;  h1 : a✝ ≤ s;  a : 0 ≤ al j
    unfold g gam; /-> ⊢ (Real.exp (-al j * (s - ca j) ^ 2) + Real.exp (-al j * (s - cb j) ^ 2)) / 2 ≤ (Numerics.gout (al j) (ca j) (x 0) (x n) + Numerics.gout (al j) (cb j) (x 0) (x n)) / 2 -/ linarith [le_gout (c := ca j) a k, le_gout (c := cb j) a k]
  have c : ∑ k ∈ range n, ∫ s in x k..x (k + 1), g j s * u s ^ 2 ≤ ∑ k ∈ range n, (G j k * mV u k ^ 2 + be j k * ∫ s in x k..x (k + 1), p s ^ 2) := rle fun k hk => by
    --> k : ℕ;  hk : k < n
    --> ⊢ ∫ (s : ℝ) in x k..x (k + 1), g j s * u s ^ 2 ≤ G j k * mV u k ^ 2 + be j k * ∫ (s : ℝ) in x k..x (k + 1), p s ^ 2
    have e : (hi j k - (hi j k - 2 * de j k)) / 2 = de j k := by ring
    have := cellg A (x_lt H hk) (mV_eq H hk u) (g_c j) (g_b H hj k) (Real.exp_pos (mi j k)) (by rw [e]; /-> ⊢ 0 ≤ hi j k + de j k / Real.exp (mi j k) -/ exact (nn H hj hk).2.2)
    --> this : ∫ (x : ℝ) in x k..x (k + 1), g j x * u x ^ 2 ≤ ((∫ (x : ℝ) in x k..x (k + 1), g j x) + (hi j k - (hi j k - 2 * de j k)) / 2 * Real.exp (mi j k) * (x (k + 1) - x k)) * mV u k ^ 2 + (hi j k + (hi j k - (hi j k - 2 * de j k)) / 2 / Real.exp (mi j k)) * (x (k + 1) - x k) ^ 2 / 8 * ∫ (x : ℝ) in x k..x (k + 1), p x ^ 2
    rw [e] at this; rw [g_i H hj]; /-> this : … ≤ (… + de j k * Real.exp (mi j k) * (x (k + 1) - x k)) * mV u k ^ 2 + (hi j k + de j k / Real.exp (mi j k)) * (x (k + 1) - x k) ^ 2 / 8 * …  ⊢ … ≤ ((∫ (s : ℝ) in x k..x (k + 1), g j s) + de j k * Real.exp (mi j k) * hh k) * mV u k ^ 2 + … -/ exact this
  have s := sch H hj (cv (mV u)) (yv j (mV u))
  --> s : 2 * ∑ a ∈ range ne, cv (mV u) a * yv j (mV u) a ≤ quad ne (gh j) (cv (mV u)) - quad ne (X j) (cv (mV u)) + quad ne (Z j) (yv j (mV u))
  have z := mul_nonneg (gam_0 j) (rpos fun k hk => isq u (x_lt H hk).le)
  --> z : 0 ≤ gam j * ∑ i ∈ range n, ∫ (x : ℝ) in x i..x (i + 1), u x ^ 2
  rw [sum_add_distrib] at c
  --> c : … ≤ ∑ x ∈ range n, G j x * mV u x ^ 2 + ∑ x ∈ range n, be j x * ∫ (s : ℝ) in LD.x x..LD.x (x + 1), p s ^ 2
  rw [rho, spl L (by fun_prop), spl L (by fun_prop), ← cv_mV H, rr]
  linarith [o hL.1 (.inl le_rfl), o hL.2.1 (.inr le_rfl), cy j (mV u)]
theorem kin (H : OK) (A : Adm u p) : ∑ k ∈ range (n - 1), w k * (mV u k - mV u (k + 1)) ^ 2 ≤ ∑ k ∈ range n, th k * ∫ s in x k..x (k + 1), p s ^ 2 := by
  obtain ⟨R, hR⟩ : ∃ R : ℕ → ℝ, ∀ k, hh k / 2 / th k = R k := ⟨_, fun _ => rfl⟩
  have R0 (k) (hk : k < n) : 0 < R k := by obtain ⟨a, b⟩ := H.2.1 k hk; rw [← hR]; /-> a : 0 < hh k;  b : 0 < th k  ⊢ 0 < hh k / 2 / th k -/ positivity
  have c (k) (hk : k < n) : (u (x k) - mV u k) ^ 2 / R k + (u (x (k + 1)) - mV u k) ^ 2 / R k ≤ th k * ∫ s in x k..x (k + 1), p s ^ 2 := by
    have := ends A (x_lt H hk) (mV_eq H hk u)
    --> this : 2 * ((u (x k) - mV u k) ^ 2 + (u (x (k + 1)) - mV u k) ^ 2) ≤ (x (k + 1) - x k) * ∫ (x : ℝ) in x k..x (k + 1), p x ^ 2
    have b := (H.2.1 k hk).2
    --> b : 0 < th k
    rw [← add_div, div_le_iff₀ (R0 k hk), ← hR, mul_right_comm, mul_div_cancel₀ _ b.ne', hh]; /-> ⊢ (u (x k) - mV u k) ^ 2 + (u (x (k + 1)) - mV u k) ^ 2 ≤ (x (k + 1) - x k) / 2 * … -/ linarith
  have (m) (hm : m < n) : ∑ k ∈ range m, w k * (mV u k - mV u (k + 1)) ^ 2 + (u (x (m + 1)) - mV u m) ^ 2 / R m ≤ ∑ k ∈ range (m + 1), th k * ∫ s in x k..x (k + 1), p s ^ 2 := by
    induction m with
    --> hm : 0 < n
    --> ⊢ ∑ k ∈ range 0, w k * (mV u k - mV u (k + 1)) ^ 2 + (u (x (0 + 1)) - mV u 0) ^ 2 / R 0 ≤ ∑ k ∈ range (0 + 1), …
    | zero => rw [sum_range_succ]; simp only [sum_range_zero]; /-> ⊢ 0 + (u (x (0 + 1)) - mV u 0) ^ 2 / R 0 ≤ 0 + th 0 * ∫ (s : ℝ) in x 0..x (0 + 1), p s ^ 2 -/ linarith [c 0 hm, div_nonneg (sq_nonneg (u (x 0) - mV u 0)) (R0 0 hm).le]
    | succ m ih =>
      --> ih : m < n → ∑ k ∈ range m, w k * (mV u k - mV u (k + 1)) ^ 2 + (u (x (m + 1)) - mV u m) ^ 2 / R m ≤ ∑ k ∈ range (m + 1), th k * ∫ (s : ℝ) in x k..x (k + 1), p s ^ 2
      --> hm : m + 1 < n
      --> ⊢ ∑ k ∈ range (m + 1), w k * (mV u k - mV u (k + 1)) ^ 2 + (u (x (m + 1 + 1)) - mV u (m + 1)) ^ 2 / R (m + 1) ≤ ∑ k ∈ range (m + 1 + 1), …
      have q (a b r s : ℝ) (hr : 0 < r) (hs : 0 < s) : 1 / (r + s) * (b - a) ^ 2 ≤ a ^ 2 / r + b ^ 2 / s := by
        field_simp; /-> ⊢ r * s * (b - a) ^ 2 ≤ (r + s) * (s * a ^ 2 + r * b ^ 2) -/ nlinarith [sq_nonneg (a * s + b * r)]
      have := q (u (x (m + 1)) - mV u m) (u (x (m + 1)) - mV u (m + 1)) _ _ (R0 m (by omega)) (R0 _ hm)
      --> this : 1 / (R m + R (m + 1)) * (u (x (m + 1)) - mV u (m + 1) - (u (x (m + 1)) - mV u m)) ^ 2 ≤ (u (x (m + 1)) - mV u m) ^ 2 / R m + (u (x (m + 1)) - mV u (m + 1)) ^ 2 / R (m + 1)
      rw [sum_range_succ, sum_range_succ _ (m + 1), w, hR, hR]; /-> ⊢ ∑ x ∈ range m, w x * (mV u x - mV u (x + 1)) ^ 2 + 1 / (R m + R (m + 1)) * (mV u m - mV u (m + 1)) ^ 2 + … ≤ (∑ x ∈ range (m + 1), th x * ∫ (s : ℝ) in LD.x x..LD.x (x + 1), p s ^ 2) + th (m + 1) * ∫ (s : ℝ) in x (m + 1)..x (m + 1 + 1), p s ^ 2 -/ linarith [ih (by omega), c _ hm]
  have h : n - 1 < n := by have := H.1.1; /-> this : 0 < n -/ omega
  have := this _ h
  --> this : ∑ k ∈ range (n - 1), w k * (mV u k - mV u (k + 1)) ^ 2 + (u (x (n - 1 + 1)) - mV u (n - 1)) ^ 2 / R (n - 1) ≤ ∑ k ∈ range (n - 1 + 1), …
  rw [Nat.sub_add_cancel H.1.1] at this
  --> this : … + (u (x n) - mV u (n - 1)) ^ 2 / R (n - 1) ≤ ∑ k ∈ range n, …
  exact le_trans (le_add_of_nonneg_right (div_nonneg (sq_nonneg _) (R0 _ h).le)) this
theorem claim2 (H : OK) (hL : Big L) (A : Adm u p) : ∑ j ∈ range J, D j * rho L j u p + ∑ a ∈ range ne, lam a * co a u ^ 2 ≤ alpha * (∫ s in -L..L, p s ^ 2) + kap * ∫ s in -L..L, u s ^ 2 := by
  have b := big_q H (mV u)
  --> b : ∑ j ∈ range J, D j * rr j (mV u) + ∑ a ∈ range ne, lam a * cv (mV u) a ^ 2 ≤ ∑ k ∈ range (n - 1), w k * (mV u k - mV u (k + 1)) ^ 2 + kp 0 * ∑ k ∈ range n, hh k * mV u k ^ 2
  rw [cv_mV H] at b
  --> b : ∑ j ∈ range J, D j * rr j (mV u) + ∑ a ∈ range ne, lam a * (fun a => co a u) a ^ 2 ≤ …
  have k := kin H A
  --> k : ∑ k ∈ range (n - 1), w k * (mV u k - mV u (k + 1)) ^ 2 ≤ ∑ k ∈ range n, th k * ∫ (s : ℝ) in x k..x (k + 1), p s ^ 2
  have v := mul_le_mul_of_nonneg_left (vle H hL A.c) H.1.2.1
  --> v : kp 0 * ∑ k ∈ range n, hh k * mV u k ^ 2 ≤ kp 0 * ∫ (s : ℝ) in -L..L, u s ^ 2
  have c := mul_le_mul_of_nonneg_left (cle hL A.1) H.1.2.2
  --> c : alpha * ∑ k ∈ range n, ∫ (s : ℝ) in x k..x (k + 1), p s ^ 2 ≤ alpha * ∫ (s : ℝ) in -L..L, p s ^ 2
  have e1 (I : ℝ) : ∑ j ∈ range J, D j * (gam j * I) = (kap - kp 0) * I := by simp [kp, sum_mul, mul_assoc]
  have e2 (T : ℕ → ℝ) : ∑ j ∈ range J, D j * ∑ k ∈ range n, be j k * T k = alpha * ∑ k ∈ range n, T k - ∑ k ∈ range n, th k * T k := by
    simp only [th, sub_mul, sum_sub_distrib, mul_sum, sub_sub_cancel, sum_mul]; rw [sum_comm]; /-> ⊢ ∑ y ∈ range n, ∑ x ∈ range J, D x * (be x y * T y) = ∑ x ∈ range n, ∑ i ∈ range J, D i * be i x * T x -/ sring
  simp only [rho, mul_add, sum_add_distrib, e1, e2]; /-> ⊢ ((kap - kp 0) * ∫ (s : ℝ) in -L..L, u s ^ 2) + ((alpha * ∑ k ∈ range n, ∫ (s : ℝ) in x k..x (k + 1), p s ^ 2) - ∑ k ∈ range n, th k * ∫ (s : ℝ) in x k..x (k + 1), p s ^ 2) + ∑ x ∈ range J, D x * rr x (mV u) + ∑ a ∈ range ne, lam a * co a u ^ 2 ≤ … -/ linarith
theorem bes (H : OK) (hL : Big L) (hu : Continuous u) : ∑ a ∈ range ne, co a u ^ 2 ≤ ∫ s in -L..L, u s ^ 2 := by
  have h := qpos H.2.2.2.2.2.2.1 (fun a => co a u)
  --> h : 0 ≤ quad ne (fun a b => Numerics.dl a b - ∑ k ∈ range n, e k a * eh k b) fun a => co a u
  rw [qsub, qdl, qout ne n (fun a k => e k a) (fun a k => eh k a)] at h
  --> h : 0 ≤ ∑ a ∈ range ne, co a u ^ 2 - ∑ a ∈ range n, (∑ k ∈ range ne, e a k * co k u) * ∑ k ∈ range ne, eh a k * co k u
  have e1 : ∑ a ∈ range ne, co a u ^ 2 = ∑ k ∈ range n, mV u k * ∑ a ∈ range ne, eh k a * co a u := by
    simp only [mul_sum]; rw [sum_comm]; refine rcon fun a _ => ?_
    --> a : ℕ;  x✝ : a < ne  ⊢ co a u ^ 2 = ∑ x ∈ range n, mV u x * (eh x a * co a u)
    rw [sq]; nth_rw 1 [← congrFun (cv_mV H u) a]; rw [cv, sum_mul]; /-> ⊢ ∑ i ∈ range n, eh i a * mV u i * co a u = ∑ x ∈ range n, mV u x * (eh x a * co a u) -/ sring
  have : ∑ k ∈ range n, 2 * (mV u k * ∑ a ∈ range ne, eh k a * co a u) ≤ ∑ k ∈ range n, (hh k * mV u k ^ 2 + (∑ a ∈ range ne, e k a * co a u) * ∑ a ∈ range ne, eh k a * co a u) := rle fun k hk => by
    --> k : ℕ;  hk : k < n
    --> ⊢ 2 * (mV u k * ∑ a ∈ range ne, eh k a * co a u) ≤ hh k * mV u k ^ 2 + (∑ a ∈ range ne, e k a * co a u) * ∑ a ∈ range ne, eh k a * co a u
    have : ∑ a ∈ range ne, eh k a * co a u = hh k * ∑ a ∈ range ne, e k a * co a u := by simp only [eh, mul_sum]; /-> ⊢ ∑ a ∈ range ne, e k a * hh k * co a u = ∑ i ∈ range ne, hh k * (e k i * co i u) -/ sring
    rw [this]; /-> ⊢ 2 * (mV u k * (hh k * ∑ a ∈ range ne, e k a * co a u)) ≤ hh k * mV u k ^ 2 + (∑ a ∈ range ne, e k a * co a u) * (hh k * ∑ a ∈ range ne, e k a * co a u) -/ nlinarith [mul_nonneg (H.2.1 k hk).1.le (sq_nonneg (mV u k - ∑ a ∈ range ne, e k a * co a u))]
  rw [← mul_sum, sum_add_distrib] at this; /-> this : 2 * ∑ i ∈ range n, mV u i * ∑ a ∈ range ne, eh i a * co a u ≤ ∑ x ∈ range n, hh x * mV u x ^ 2 + ∑ x ∈ range n, (∑ a ∈ range ne, e x a * co a u) * ∑ a ∈ range ne, eh x a * co a u -/ linarith [vle H hL hu]
@[fun_prop] theorem co_c {T : Type} [TopologicalSpace T] {f : T → ℝ → ℝ} (a : ℕ) (h : Continuous ↿f) : Continuous fun t => co a (f t) :=
  continuous_finsetSum _ fun _ _ => continuous_const.mul (intervalIntegral.continuous_parametric_intervalIntegral_of_continuous' h _ _)
theorem co_d {f p : ℝ → ℝ → ℝ} (hf : Continuous ↿f) (hp : Continuous ↿p) (h : ∀ t s, HasDerivAt (f · s) (p t s) t) (a : ℕ) :
    Adm (fun t => co a (f t)) fun t => co a (p t) :=
  ⟨co_c a hp, fun t => HasDerivAt.fun_sum fun _ _ => (par_d hf hp h _ _ t).const_mul _⟩
end
end LD
end

-- Module Tens
section
namespace BN
open Finset QM
noncomputable section
variable {ι : Type} [Fintype ι] {L : ℝ}
def Nn (v : ι → ℝ) : ℝ := ∑ s, v s ^ 2
def Pot (J : ℕ) (Λ : ι → ℝ) (M : ℕ → ι → ι → ℝ) (w : ℕ → ℝ) (v : ι → ℝ) : ℝ :=
  ∑ s, Λ s * v s ^ 2 - ∑ j ∈ range J, w j * Qf (M j) v
def Le (L a : ℝ) (f : ℝ → ℝ) : Prop := Continuous f ∧ a ≤ ∫ s in -L..L, f s
theorem Le.add {a b f g} (h : Le L a f) (k : Le L b g) : Le L (a + b) fun s => f s + g s :=
  ⟨h.1.add k.1, by rw [iadd h.1 k.1]; /-> ⊢ a + b ≤ (∫ (x : ℝ) in -L..L, f x) + ∫ (x : ℝ) in -L..L, g x -/ exact add_le_add h.2 k.2⟩
theorem Le.mul {a c f} (h : Le L a f) (k : 0 ≤ c) : Le L (c * a) fun s => c * f s :=
  ⟨continuous_const.mul h.1, by rw [imul]; /-> ⊢ c * a ≤ c * ∫ (x : ℝ) in -L..L, f x -/ exact mul_le_mul_of_nonneg_left h.2 k⟩
theorem Le.sum {κ : Type} (t : Finset κ) {a : κ → ℝ} {f : κ → ℝ → ℝ} (h : ∀ i ∈ t, Le L (a i) (f i)) : Le L (∑ i ∈ t, a i) fun s => ∑ i ∈ t, f i s :=
  ⟨continuous_finsetSum _ fun i hi => (h i hi).1, by
    --> ⊢ ∑ i ∈ t, a i ≤ ∫ (s : ℝ) in -L..L, (fun s => ∑ i ∈ t, f i s) s
    rw [intervalIntegral.integral_finsetSum fun i hi => (h i hi).1.intervalIntegrable _ _]; /-> ⊢ ∑ i ∈ t, a i ≤ ∑ i ∈ t, ∫ (x : ℝ) in -L..L, f i x -/ exact sum_le_sum fun i hi => (h i hi).2⟩
theorem Le.con {a b f g} (h : Le L a f) (k : b ≤ a) (e : ∀ s, g s = f s) : Le L b g := by
  rw [funext e]; /-> ⊢ Le L b f -/ exact ⟨h.1, k.trans h.2⟩
theorem Le.mono {a f} {g : ℝ → ℝ} (h : Le L a f) (hL : -L ≤ L) (hg : Continuous g) (e : ∀ s, f s ≤ g s) : a ≤ ∫ s in -L..L, g s :=
  h.2.trans (imono hL h.1 hg fun s _ _ => e s)
theorem Btw.mono {A : ι → ι → ℝ} {a b} (h : Btw A a) (k : a ≤ b) : Btw A b :=
  ⟨h.1, fun x => ⟨(h.2 x).1, (h.2 x).2.trans (mul_le_mul_of_nonneg_right k (by positivity))⟩⟩
end
end BN
namespace LD
open Finset QM BN
noncomputable section
variable [LD] {ι : Type} [Fintype ι] {L : ℝ} {u p : ι → ℝ → ℝ}
theorem rho_q (A : ∀ i, Adm (u i) (p i)) (j : ℕ) : IsQ fun v : ι → ℝ => rho L j (fun s => ∑ i, v i * u i s) fun s => ∑ i, v i * p i s := by
  have m (k) : IsL fun v : ι → ℝ => mV (fun s => ∑ i, v i * u i s) k := ⟨fun i => mV (u i) k, fun v => by
    --> k : ℕ;  v : ι → ℝ
    --> ⊢ (fun v => mV (fun s => ∑ i, v i * u i s) k) v = ∑ i, v i * (fun i => mV (u i) k) i
    have := fun i => (A i).c
    --> this : ∀ (i : ι), Continuous (u i)
    simp only [mV]; rw [isum (by fun_prop), sum_div]; /-> ⊢ ∑ i, (∫ (x : ℝ) in x k..x (k + 1), v i * u i x) / hh k = ∑ i, v i * ((∫ (s : ℝ) in x k..x (k + 1), u i s) / hh k) -/ simp only [imul, mul_div_assoc]⟩
  have c := IsL.comb (f := fun (v : ι → ℝ) k => mV (fun s => ∑ i, v i * u i s) k) m n
  --> c : ∀ (c : ℕ → ℝ), IsL fun x => ∑ k ∈ range n, c k * mV (fun s => ∑ i, x i * u i s) k
  unfold rho rr
  refine ((IsQ.mul _ (IsQ.int (fun i => (A i).c) _ _)).add (IsQ.sum _ fun k => IsQ.mul _ (IsQ.int (fun i => (A i).1) _ _))).add ?_
  --> ⊢ IsQ fun v => ∑ k ∈ range n, G j k * mV (fun s => ∑ i, v i * u i s) k ^ 2 - (∑ a ∈ range ne, cv (mV fun s => ∑ i, v i * u i s) a * yv j (mV fun s => ∑ i, v i * u i s) a + ∑ a ∈ range ne, cv (mV fun s => ∑ i, v i * u i s) a * zv j (mV fun s => ∑ i, v i * u i s) a) + quad ne (Z j) (yv j (mV fun s => ∑ i, v i * u i s))
  refine ((IsQ.sum _ fun k => IsQ.mul _ (((m k).q (m k)).con fun _ => sq _)).sub ((IsQ.sum _ fun a => (c _).q (c _)).add (IsQ.sum _ fun a => (c _).q (c _)))).add ?_
  --> ⊢ IsQ fun v => quad ne (Z j) (yv j (mV fun s => ∑ i, v i * u i s))
  refine IsQ.sum _ fun a => IsQ.sum _ fun b => ?_
  --> a b : ℕ
  --> ⊢ IsQ fun v => yv j (mV fun s => ∑ i, v i * u i s) a * Z j a b * yv j (mV fun s => ∑ i, v i * u i s) b
  have y (a) : IsL fun v : ι → ℝ => yv j (mV fun s => ∑ i, v i * u i s) a := c _
  exact (IsQ.mul (Z j a b) ((y a).q (y b))).con fun v => by ring
def GH (j : ℕ) (a b : Fin ne) : ℝ := gh j a b
def CO (u : ι → ℝ → ℝ) (q : Fin ne × ι) : ℝ := co q.1 (u q.2)
theorem gh_b (H : OK) {j} (hj : j < J) : Btw (GH j) (nr j) := by
  refine ⟨fun a b => (H.2.2.2.2.2.2.2.1 j hj a a.2 b b.2).2, fun v => ?_⟩
  --> v : Fin ne → ℝ  ⊢ 0 ≤ Qf (GH j) v ∧ Qf (GH j) v ≤ nr j * ∑ i, v i ^ 2
  obtain ⟨y, rfl⟩ : ∃ y : ℕ → ℝ, v = fun i : Fin ne => y i := ⟨fun i => if h : i < ne then v ⟨i, h⟩ else 0, by simp⟩
  --> ⊢ (0 ≤ Qf (GH j) fun i => y ↑i) ∧ (Qf (GH j) fun i => y ↑i) ≤ nr j * ∑ i, (fun i => y ↑i) i ^ 2
  unfold GH; rw [← Qf_fin]
  --> ⊢ 0 ≤ quad ne (gh j) y ∧ quad ne (gh j) y ≤ nr j * ∑ i, (fun i => y ↑i) i ^ 2
  have h := H.2.2.2.2.1 j hj
  --> h : (Numerics.psd ne fun a b => gh j a b) ∧ Numerics.psd ne fun a b => nr j * Numerics.dl a b - gh j a b
  refine ⟨qpos h.1 y, ?_⟩
  --> ⊢ quad ne (gh j) y ≤ nr j * ∑ i, (fun i => y ↑i) i ^ 2
  have := qpos h.2 y
  --> this : 0 ≤ quad ne (fun a b => nr j * Numerics.dl a b - gh j a b) y
  rw [qsub, qmul, qdl, sum_range] at this
  --> this : 0 ≤ nr j * ∑ i, y ↑i ^ 2 - quad ne (gh j) y
  linarith
theorem stepj (H : OK) (hL : Big L) (A : ∀ i, Adm (u i) (p i)) {j} (hj : j < J) {M : ι → ι → ℝ} (hM : Btw M (D j)) :
    ∫ s in -L..L, g j s * Qf M (u · s) ≤ Qf (tens (GH j) M) (CO u) + D j * ∑ i, rho L j (u i) (p i) := by
  classical
  obtain ⟨F, rfl⟩ := factor hM.1 fun x => (hM.2 x).1
  --> F : ι → ι → ℝ;  hM : BN.Btw (fun i j => ∑ a, F a i * F a j) (D j)
  --> ⊢ (∫ (s : ℝ) in -L..L, g j s * Qf (fun i j => ∑ a, F a i * F a j) fun x => u x s) ≤ Qf (tens (GH j) fun i j => ∑ a, F a i * F a j) (CO u) + D j * ∑ i, rho L j (u i) (p i)
  have k := (rho_q (L := L) A j).key (fun v => rho_0 H hL hj _ _) hM
  --> k : (∑ a, rho L j (fun s => ∑ i, F a i * u i s) fun s => ∑ i, F a i * p i s) ≤ D j * ∑ s, rho L j (fun s_1 => ∑ i, (fun i => if i = s then 1 else 0) i * u i s_1) fun s_1 => ∑ i, (fun i => if i = s then 1 else 0) i * p i s_1
  simp only [ite_mul, one_mul, zero_mul, sum_ite_eq', mem_univ, if_true] at k
  --> k : … ≤ D j * ∑ x, rho L j (fun s => u x s) fun s => p x s
  have cu := fun i => (A i).c
  --> cu : ∀ (i : ι), Continuous (u i)
  have cp := fun i => (A i).1
  --> cp : ∀ (i : ι), Continuous (p i)
  refine le_trans ?_ (add_le_add le_rfl k)
  --> ⊢ … ≤ … + ∑ a, rho L j (fun s => ∑ i, F a i * u i s) fun s => ∑ i, F a i * p i s
  rw [Qf_tens, ← sum_add_distrib]
  --> ⊢ … ≤ ∑ x, ((Qf (GH j) fun k => ∑ i, F x i * CO u (k, i)) + rho L j (fun s => ∑ i, F x i * u i s) fun s => ∑ i, F x i * p i s)
  simp only [Qf_gram, mul_sum]
  --> ⊢ ∫ (s : ℝ) in -L..L, ∑ i, g j s * (∑ i_1, F i i_1 * u i_1 s) ^ 2 ≤ …
  rw [isum (by fun_prop)]
  --> ⊢ ∑ i, ∫ (x : ℝ) in -L..L, g j x * (∑ i_1, F i i_1 * u i_1 x) ^ 2 ≤ …
  refine sum_le_sum fun a _ => (claim1 H hL hj (p := fun s => ∑ i, F a i * p i s) ⟨by fun_prop, fun s => HasDerivAt.fun_sum fun i _ => ((A i).2 s).const_mul _⟩).trans (le_of_eq ?_)
  --> a : ι;  x✝ : a ∈ univ
  --> ⊢ ((quad ne (gh j) fun a_1 => co a_1 fun y => ∑ i, F a i * u i y) + rho L j (fun y => ∑ i, F a i * u i y) fun s => ∑ i, F a i * p i s) = (Qf (GH j) fun k => ∑ i, F a i * CO u (k, i)) + rho L j (fun s => ∑ i, F a i * u i s) fun s => ∑ i, F a i * p i s
  rw [Qf_fin]; congr 2; funext b
  --> b : Fin ne  ⊢ (co ↑b fun y => ∑ i, F a i * u i y) = ∑ i, F a i * CO u (b, i)
  simp only [CO, co, mul_sum]
  --> ⊢ ∑ x ∈ range n, e x ↑b * ∫ (s : ℝ) in LD.x x..LD.x (x + 1), ∑ i, F a i * u i s = ∑ x, ∑ i ∈ range n, F a x * (e i ↑b * ∫ (s : ℝ) in LD.x i..LD.x (i + 1), u x s)
  rw [sum_comm]; refine rcon fun k _ => ?_
  --> k : ℕ;  x✝ : k < n
  --> ⊢ e k ↑b * ∫ (s : ℝ) in x k..x (k + 1), ∑ i, F a i * u i s = ∑ x, F a x * (e k ↑b * ∫ (s : ℝ) in LD.x k..LD.x (k + 1), u x s)
  rw [isum (by fun_prop), mul_sum]; simp only [imul]; /-> ⊢ ∑ x, e k ↑b * (F a x * ∫ (x_1 : ℝ) in LD.x k..LD.x (k + 1), u x x_1) = … -/ sring
theorem besN (H : OK) (hL : Big L) (cu : ∀ i, Continuous (u i)) : Le L (Nn (CO u)) fun s => Nn (u · s) := by
  unfold Nn; rw [Fintype.sum_prod_type_right]
  --> ⊢ Le L (∑ y, ∑ x, CO u (x, y) ^ 2) fun s => ∑ s_1, (fun x => u x s) s_1 ^ 2
  exact Le.sum _ fun i _ => ⟨by fun_prop, by have := bes H hL (cu i); /-> i : ι;  x✝ : i ∈ univ;  this : ∑ a ∈ range ne, co a (u i) ^ 2 ≤ ∫ (s : ℝ) in -L..L, u i s ^ 2  ⊢ ∑ x, CO u (x, i) ^ 2 ≤ ∫ (s : ℝ) in -L..L, (fun s => (fun x => u x s) i ^ 2) s -/ rwa [sum_range] at this⟩
theorem step (H : OK) (hL : Big L) (A : ∀ i, Adm (u i) (p i)) {M : ℕ → ι → ι → ℝ} (hM : ∀ j < J, Btw (M j) (D j))
    {w : ℕ → ℝ} (hw : ∀ j < J, 0 ≤ w j ∧ w j ≤ 1) {Λ : ι → ℝ} (hΛ : ∀ i, kap ≤ Λ i) :
    Le L (Pot J (fun q : Fin ne × ι => Λ q.2 + (lam q.1 - kap)) (fun j => tens (GH j) (M j)) w (CO u))
      fun s => Pot J Λ M (fun j => w j * g j s) (u · s) + alpha * Nn (p · s) := by
  have cu := fun i => (A i).c
  --> cu : ∀ (i : ι), Continuous (u i)
  have cp := fun i => (A i).1
  --> cp : ∀ (i : ι), Continuous (p i)
  have h1 : ∀ j ∈ range J, Le L (-(w j * Qf (tens (GH j) (M j)) (CO u) + D j * ∑ i, rho L j (u i) (p i))) fun s => -(w j * (g j s * Qf (M j) (u · s))) := fun j hj => by
    --> j : ℕ;  hj : j ∈ range J
    --> ⊢ Le L (-(w j * Qf (tens (GH j) (M j)) (CO u) + D j * ∑ i, rho L j (u i) (p i))) fun s => -(w j * (g j s * Qf (M j) fun x => u x s))
    rw [mem_range] at hj
    --> hj : j < J
    refine ⟨by unfold Qf; fun_prop, ?_⟩
    --> ⊢ -… ≤ ∫ (s : ℝ) in -L..L, (fun s => …) s
    rw [intervalIntegral.integral_neg, imul]
    --> ⊢ … ≤ -(w j * ∫ (x : ℝ) in -L..L, g j x * Qf (M j) fun x_1 => u x_1 x)
    have a := stepj H hL A hj (hM j hj)
    --> a : (∫ (s : ℝ) in -L..L, g j s * Qf (M j) fun x => u x s) ≤ Qf (tens (GH j) (M j)) (CO u) + D j * ∑ i, rho L j (u i) (p i)
    have b : 0 ≤ D j * ∑ i, rho L j (u i) (p i) := mul_nonneg (H.2.2.1 j hj).2.1 (sum_nonneg fun i _ => rho_0 H hL hj _ _)
    nlinarith [hw j hj]
  have h2 : ∀ i ∈ univ, Le L (∑ j ∈ range J, D j * rho L j (u i) (p i) + ∑ a ∈ range ne, (Λ i + (lam a - kap)) * co a (u i) ^ 2) fun s => Λ i * u i s ^ 2 + alpha * p i s ^ 2 := fun i _ => by
    --> i : ι;  x✝ : i ∈ univ
    --> ⊢ Le L (∑ j ∈ range J, D j * rho L j (u i) (p i) + ∑ a ∈ range ne, (Λ i + (lam a - kap)) * co a (u i) ^ 2) fun s => Λ i * u i s ^ 2 + alpha * p i s ^ 2
    refine ⟨by fun_prop, ?_⟩
    --> ⊢ … + … ≤ ∫ (s : ℝ) in -L..L, (fun s => Λ i * u i s ^ 2 + alpha * p i s ^ 2) s
    rw [iadd (by fun_prop) (by fun_prop), imul, imul]
    --> ⊢ … ≤ (Λ i * ∫ (x : ℝ) in -L..L, u i x ^ 2) + alpha * ∫ (x : ℝ) in -L..L, p i x ^ 2
    have e : ∑ a ∈ range ne, (Λ i + (lam a - kap)) * co a (u i) ^ 2 = ∑ a ∈ range ne, lam a * co a (u i) ^ 2 + (Λ i - kap) * ∑ a ∈ range ne, co a (u i) ^ 2 := by
      rw [mul_sum, ← sum_add_distrib]; /-> ⊢ … = ∑ x ∈ range ne, (lam x * co x (u i) ^ 2 + (Λ i - kap) * co x (u i) ^ 2) -/ sring
    nlinarith [claim2 H hL (A i), bes H hL (cu i), hΛ i]
  refine ((Le.sum _ h1).add (Le.sum _ h2)).con (le_of_eq ?_) fun s => ?_
  --> ⊢ Pot J (fun q => Λ q.2 + (lam ↑q.1 - kap)) (fun j => tens (GH j) (M j)) w (CO u) = ∑ i ∈ range J, -(w i * Qf (tens (GH i) (M i)) (CO u) + D i * ∑ i_1, rho L i (u i_1) (p i_1)) + ∑ i, (∑ j ∈ range J, D j * rho L j (u i) (p i) + ∑ a ∈ range ne, (Λ i + (lam a - kap)) * co a (u i) ^ 2)
  · simp only [Pot, Fintype.sum_prod_type_right, sum_neg_distrib, sum_add_distrib, mul_sum, sum_range (n := ne)]
    --> ⊢ ∑ x, ∑ x_1, (Λ x + (lam ↑x_1 - kap)) * CO u (x_1, x) ^ 2 - ∑ x ∈ range J, w x * Qf (tens (GH x) (M x)) (CO u) = -(∑ x ∈ range J, w x * Qf (tens (GH x) (M x)) (CO u) + ∑ x ∈ range J, ∑ i, D x * rho L x (u i) (p i)) + (∑ x, ∑ j ∈ range J, D j * rho L j (u x) (p x) + ∑ x, ∑ i, (Λ x + (lam ↑i - kap)) * co (↑i) (u x) ^ 2)
    rw [sum_comm (s := range J) (t := univ)]; simp only [CO]; /-> ⊢ ∑ x, ∑ x_1, (Λ x + (lam ↑x_1 - kap)) * co (↑x_1) (u x) ^ 2 - … = -(… + ∑ y, ∑ x ∈ range J, D x * rho L x (u y) (p y)) + (… + ∑ x, ∑ x_1, (Λ x + (lam ↑x_1 - kap)) * co (↑x_1) (u x) ^ 2) -/ ring
  --> s : ℝ
  --> ⊢ (… + alpha * Nn fun x => p x s) = ∑ i ∈ range J, -(w i * (g i s * Qf (M i) fun x => u x s)) + ∑ i, (Λ i * u i s ^ 2 + alpha * p i s ^ 2)
  · simp only [Pot, Nn, sum_neg_distrib, sum_add_distrib, mul_sum, mul_assoc]; /-> ⊢ ∑ x, Λ x * u x s ^ 2 - ∑ x ∈ range J, w x * (g x s * Qf (M x) fun x => u x s) + ∑ i, alpha * p i s ^ 2 = -∑ x ∈ range J, w x * (g x s * Qf (M x) fun x => u x s) + (∑ x, Λ x * u x s ^ 2 + ∑ x, alpha * p x s ^ 2) -/ ring
@[fun_prop] theorem CO_c {T : Type} [TopologicalSpace T] {f : T → ι → ℝ → ℝ} (q) (h : ∀ i, Continuous fun t : T × ℝ => f t.1 i t.2) : Continuous fun t => CO (f t) q :=
  co_c _ (h _)
end
end LD
namespace BN
open Finset QM
noncomputable section
structure Comp (X Y Z : LD) : Prop where
  x : X.OK
  y : Y.OK
  z : Z.OK
  jx : X.J = Z.J
  jy : Y.J = Z.J
  ax : X.alpha = Z.alpha
  ay : Y.alpha = Z.alpha
  d : ∀ j < Z.J, Z.nr j * Z.D j ≤ Y.D j ∧ Y.nr j * Y.D j ≤ X.D j
  lz : ∀ a < Z.ne, Y.kap ≤ Z.lam a
  ly : ∀ a < Y.ne, X.kap ≤ Y.lam a
variable {X Y Z : LD}
def c3 (X Y Z : LD) (u : ℝ → ℝ → ℝ → ℝ) (a b c : ℕ) : ℝ := X.co a fun x => Y.co b fun y => Z.co c fun z => u x y z
def H3 (X Y Z : LD) (v : ℕ → ℕ → ℕ → ℝ) : ℝ :=
  (∑ a ∈ range X.ne, ∑ b ∈ range Y.ne, ∑ c ∈ range Z.ne, (Z.lam c + (Y.lam b - Y.kap) + (X.lam a - X.kap)) * v a b c ^ 2) -
  ∑ j ∈ range Z.J, ∑ a ∈ range X.ne, ∑ b ∈ range Y.ne, ∑ c ∈ range Z.ne, ∑ a' ∈ range X.ne, ∑ b' ∈ range Y.ne, ∑ c' ∈ range Z.ne,
    v a b c * (X.gh j a a' * (Y.gh j b b' * (Z.gh j c c' * Z.D j))) * v a' b' c'
theorem three (C : Comp X Y Z) {L : ℝ} (bx : X.Big L) (bY : Y.Big L) (bz : Z.Big L) {u p q r : ℝ → ℝ → ℝ → ℝ}
    (cu : Continuous ↿u) (cp : Continuous ↿p) (cq : Continuous ↿q) (cr : Continuous ↿r)
    (dp : ∀ x y z, HasDerivAt (u · y z) (p x y z) x) (dq : ∀ x y z, HasDerivAt (u x · z) (q x y z) y) (dr : ∀ x y z, HasDerivAt (u x y ·) (r x y z) z) :
    H3 X Y Z (c3 X Y Z u) ≤ ∫ x in -L..L, ∫ y in -L..L, ∫ z in -L..L,
      (Z.alpha * (p x y z ^ 2 + q x y z ^ 2 + r x y z ^ 2) + (Z.kap - ∑ j ∈ range Z.J, Z.D j * (X.g j x * Y.g j y * Z.g j z)) * u x y z ^ 2) := by
  have a0 : 0 ≤ Z.alpha := C.z.1.2.2
  have m0 : ∀ j < Z.J, Btw (fun _ _ : Unit => Z.D j) (Z.D j) := fun j hj => ⟨fun _ _ => rfl, fun v => by
    --> j : ℕ;  hj : j < LD.J;  v : Unit → ℝ
    --> ⊢ 0 ≤ Qf (fun x x_1 => LD.D j) v ∧ Qf (fun x x_1 => LD.D j) v ≤ LD.D j * ∑ i, v i ^ 2
    have := (C.z.2.2.1 j hj).2.1
    --> this : 0 ≤ LD.D j
    simp [Qf]; /-> ⊢ 0 ≤ v PUnit.unit * LD.D j * v PUnit.unit ∧ v PUnit.unit * LD.D j * v PUnit.unit ≤ LD.D j * v PUnit.unit ^ 2 -/ constructor <;> nlinarith [mul_nonneg this (sq_nonneg (v ()))]⟩
  --> m0 : ∀ j < LD.J, Btw (fun x x_1 => LD.D j) (LD.D j)
  have m1 := fun j (hj : j < Y.J) => ((Z.gh_b C.z (C.jy ▸ hj)).tens (m0 j (C.jy ▸ hj)) (C.z.2.2.1 j (C.jy ▸ hj)).2.2).mono (C.d j (C.jy ▸ hj)).1
  --> m1 : ∀ j < LD.J, Btw (tens (LD.GH j) fun x x_1 => LD.D j) (LD.D j)
  have xy : X.J = Y.J := C.jx.trans C.jy.symm
  have m2 := fun j (hj : j < X.J) => ((Y.gh_b C.y (xy ▸ hj)).tens (m1 j (xy ▸ hj)) (C.y.2.2.1 j (xy ▸ hj)).2.2).mono (C.d j (C.jx ▸ hj)).2
  --> m2 : ∀ j < LD.J, Btw (tens (LD.GH j) (tens (LD.GH j) fun x x_1 => LD.D j)) (LD.D j)
  have sz (x y) := Z.step C.z bz (u := fun (_ : Unit) z => u x y z) (p := fun _ z => r x y z) (fun _ => ⟨by fun_prop, dr x y⟩) m0
    (w := fun j => 1 * X.g j x * Y.g j y) (fun j hj => by
      --> x y : ℝ;  j : ℕ;  hj : j < LD.J  ⊢ 0 ≤ 1 * LD.g j x * LD.g j y ∧ 1 * LD.g j x * LD.g j y ≤ 1
      rw [one_mul]; exact ⟨mul_nonneg (X.g_0 _ _) (Y.g_0 _ _), mul_le_one₀ (X.g_1 C.x (C.jx ▸ hj) _) (Y.g_0 _ _) (Y.g_1 C.y (C.jy ▸ hj) _)⟩) (Λ := fun _ => Z.kap) (fun _ => le_rfl)
  --> sz : ∀ (x y : ℝ), Le L (Pot LD.J (fun q => LD.kap + (LD.lam ↑q.1 - LD.kap)) (fun j => tens (LD.GH j) fun x x_1 => LD.D j) (fun j => 1 * LD.g j x * LD.g j y) (LD.CO fun x_1 z => u x y z)) fun s => (Pot LD.J (fun x => LD.kap) (fun j x x_1 => LD.D j) (fun j => 1 * LD.g j x * LD.g j y * LD.g j s) fun x_1 => u x y s) + LD.alpha * Nn fun x_1 => r x y s
  let F1 (u : ℝ → ℝ → ℝ → ℝ) (x : ℝ) (i) (y : ℝ) := Z.CO (fun (_ : Unit) z => u x y z) i
  have c1 {u : ℝ → ℝ → ℝ → ℝ} (h : Continuous ↿u) (i) : Continuous fun t : ℝ × ℝ => F1 u t.1 i t.2 := Z.co_c _ (by fun_prop)
  have c1' {u : ℝ → ℝ → ℝ → ℝ} (h : Continuous ↿u) (x i) : Continuous (F1 u x i) := Z.co_c _ (by fun_prop)
  have sy (x) := Y.step C.y bY (u := F1 u x) (p := F1 q x) (fun i => Z.co_d (by fun_prop) (by fun_prop) (dq x) _) m1
    (w := fun j => 1 * X.g j x) (fun j hj => by rw [one_mul]; /-> x : ℝ;  j : ℕ;  hj : j < LD.J  ⊢ 0 ≤ LD.g j x ∧ LD.g j x ≤ 1 -/ exact ⟨X.g_0 _ _, X.g_1 C.x (xy ▸ hj) _⟩)
    (Λ := fun i => Z.kap + (Z.lam i.1 - Z.kap)) (fun i => by linarith [C.lz _ i.1.2])
  --> sy : ∀ (x : ℝ), Le L (Pot LD.J (fun q => LD.kap + (LD.lam ↑q.2.1 - LD.kap) + (LD.lam ↑q.1 - LD.kap)) (fun j => tens (LD.GH j) (tens (LD.GH j) fun x x_1 => LD.D j)) (fun j => 1 * LD.g j x) (LD.CO (F1 u x))) fun s => (Pot LD.J (fun i => LD.kap + (LD.lam ↑i.1 - LD.kap)) (fun j => tens (LD.GH j) fun x x_1 => LD.D j) (fun j => 1 * LD.g j x * LD.g j s) fun x_1 => F1 u x x_1 s) + LD.alpha * Nn fun x_1 => F1 q x x_1 s
  have sx := X.step C.x bx (u := fun i x => Y.CO (F1 u x) i) (p := fun i x => Y.CO (F1 p x) i)
    (fun i => Y.co_d (c1 cu _) (c1 cp _) (fun x y => (Z.co_d (f := fun x z => u x y z) (p := fun x z => p x y z) (by fun_prop) (by fun_prop) (fun x z => dp x y z) _).2 x) _) m2
    (w := fun _ => 1) (fun _ _ => by simp) (Λ := fun i => Z.kap + (Z.lam i.2.1 - Z.kap) + (Y.lam i.1 - Y.kap)) (fun i => by linarith [C.lz _ i.2.1.2, C.ly _ i.1.2])
  rw [C.jx, C.ax] at sx
  rw [C.jy, C.ay] at sy
  have gx := @LD.g_c X; have gy := @LD.g_c Y; have gz := @LD.g_c Z
  --> gx gy gz : ∀ (j : ℕ), Continuous (LD.g j)
  refine le_trans (le_of_eq ?_) (sx.mono bx.2.2 (by fun_prop) fun x => ?_)
  --> ⊢ H3 X Y Z (c3 X Y Z u) = Pot LD.J (fun q => LD.kap + (LD.lam ↑q.2.2.1 - LD.kap) + (LD.lam ↑q.2.1 - LD.kap) + (LD.lam ↑q.1 - LD.kap)) (fun j => tens (LD.GH j) (tens (LD.GH j) (tens (LD.GH j) fun x x_1 => LD.D j))) (fun x => 1) (LD.CO fun i x => LD.CO (F1 u x) i)
  · simp only [H3, Pot, Qf, Fintype.sum_prod_type, sum_range (n := X.ne), sum_range (n := Y.ne), sum_range (n := Z.ne), one_mul, add_sub_cancel, Fintype.sum_unique (ι := Unit)]
    rfl
  --> x : ℝ
  --> ⊢ ((Pot LD.J (fun i => LD.kap + (LD.lam ↑i.2.1 - LD.kap) + (LD.lam ↑i.1 - LD.kap)) (fun j => tens (LD.GH j) (tens (LD.GH j) fun x x_1 => LD.D j)) (fun j => 1 * LD.g j x) fun x_1 => LD.CO (F1 u x) x_1) + LD.alpha * Nn fun x_1 => LD.CO (F1 p x) x_1) ≤ ∫ (y : ℝ) (z : ℝ) in -L..L, …
  refine ((sy x).add ((Y.besN C.y bY (c1' cp x)).mul a0)).mono bx.2.2 (by fun_prop) fun y => ?_
  --> y : ℝ
  --> ⊢ (((Pot LD.J (fun i => LD.kap + (LD.lam ↑i.1 - LD.kap)) (fun j => tens (LD.GH j) fun x x_1 => LD.D j) (fun j => 1 * LD.g j x * LD.g j y) fun x_1 => F1 u x x_1 y) + LD.alpha * Nn fun x_1 => F1 q x x_1 y) + LD.alpha * Nn fun x_1 => F1 p x x_1 y) ≤ ∫ (z : ℝ) in -L..L, …
  refine (((sz x y).add ((Z.besN C.z bz (u := fun (_ : Unit) z => q x y z) (by fun_prop)).mul a0)).add
    ((Z.besN C.z bz (u := fun (_ : Unit) z => p x y z) (by fun_prop)).mul a0)).mono bx.2.2 (by fun_prop) fun z => le_of_eq ?_
  --> z : ℝ
  --> ⊢ ((((Pot LD.J (fun x => LD.kap) (fun j x x_1 => LD.D j) (fun j => 1 * LD.g j x * LD.g j y * LD.g j z) fun x_1 => u x y z) + LD.alpha * Nn fun x_1 => r x y z) + LD.alpha * Nn fun x_1 => q x y z) + LD.alpha * Nn fun x_1 => p x y z) = …
  simp only [Pot, Nn, Qf, Fintype.sum_unique]
  --> ⊢ LD.kap * u x y z ^ 2 - ∑ x_1 ∈ range LD.J, 1 * LD.g x_1 x * LD.g x_1 y * LD.g x_1 z * (u x y z * LD.D x_1 * u x y z) + LD.alpha * r x y z ^ 2 + LD.alpha * q x y z ^ 2 + LD.alpha * p x y z ^ 2 = …
  have : ∑ j ∈ range Z.J, 1 * X.g j x * Y.g j y * Z.g j z * (u x y z * Z.D j * u x y z) = (∑ j ∈ range Z.J, Z.D j * (X.g j x * Y.g j y * Z.g j z)) * u x y z ^ 2 := by
    rw [sum_mul]; /-> ⊢ … = ∑ i ∈ range LD.J, LD.D i * (LD.g i x * LD.g i y * LD.g i z) * u x y z ^ 2 -/ sring
  rw [this]; /-> ⊢ LD.kap * u x y z ^ 2 - (∑ j ∈ range LD.J, …) * u x y z ^ 2 + LD.alpha * r x y z ^ 2 + LD.alpha * q x y z ^ 2 + LD.alpha * p x y z ^ 2 = LD.alpha * (p x y z ^ 2 + q x y z ^ 2 + r x y z ^ 2) + (LD.kap - ∑ j ∈ range LD.J, LD.D j * (LD.g j x * LD.g j y * LD.g j z)) * u x y z ^ 2 -/ ring
end
end BN
end

-- Module Sp
section
namespace BN
open Finset QM
noncomputable section
def P3 (f g h : ℝ → ℝ) (p : Space) : ℝ := f (p 0) * g (p 1) * h (p 2)
lemma nsq3 (p : Space) : ‖p‖^2 = p 0^2+p 1^2+p 2^2 := by
  rw [EuclideanSpace.norm_sq_eq, Fin.sum_univ_three]; simp
lemma rapid_P3 {f g h : ℝ → ℝ} (hf : Rapid f) (hg : Rapid g) (hh : Rapid h) : Rapid (P3 f g h) := …  -- left out, as it's proved elsewhere
lemma int_P3 (f g h : ℝ → ℝ) : ∫ p, P3 f g h p = (∫ s, f s) * (∫ s, g s) * ∫ s, h s := by
  have this (f : Fin 3 → ℝ → ℝ) : ∫ x : Space, ∏ k, f k (x k) = ∏ k, ∫ x, f k x := by
    rw [← integral_fintype_prod_volume_eq_prod, ← (PiLp.volume_preserving_toLp (Fin 3)).integral_comp (MeasurableEquiv.toLp 2 _).measurableEmbedding]
  simpa [Fin.prod_univ_three, P3] using this ![f,g,h]
lemma fub3 {F : Space → ℝ} (hF : Integrable F) : ∫ p, F p = ∫ x, ∫ y, ∫ z, F !₂[x,y,z] := …  -- left out, as it's proved elsewhere
lemma cut1 {f : ℝ → ℝ} {L : ℝ} (h : ∀ s, L ≤ |s| → f s = 0) : ∫ s in -L..L, f s = ∫ s, f s := by
  apply intervalIntegral.integral_eq_integral_of_support_subset
  intro s hs
  have := abs_lt.1 (not_le.1 fun a => hs (h s a))
  exact ⟨this.1, this.2.le⟩
lemma cut3 {F : Space → ℝ} (hF : Integrable F) {L : ℝ} (h : ∀ p, L ≤ ‖p‖ → F p = 0) :
    ∫ x in -L..L, ∫ y in -L..L, ∫ z in -L..L, F !₂[x,y,z] = ∫ p, F p := by
  have k (p : Space) (i : Fin 3) (hp : L ≤ |p i|) : F p = 0 := h p (hp.trans (PiLp.norm_apply_le p i))
  have a (x y : ℝ) : ∫ z in -L..L, F !₂[x,y,z] = ∫ z, F !₂[x,y,z] := cut1 fun s hs => k _ 2 hs
  have b (x : ℝ) : ∫ y in -L..L, ∫ z, F !₂[x,y,z] = ∫ y, ∫ z, F !₂[x,y,z] := cut1 fun s hs => by
    --> x s : ℝ;  hs : L ≤ |s|  ⊢ ∫ (z : ℝ), F !₂[x, s, z] = 0
    simp only [fun z => k !₂[x,s,z] 1 hs, integral_zero]
  simp only [a, b, fub3 hF]
  --> ⊢ ∫ (x : ℝ) in -L..L, ∫ (y : ℝ) (z : ℝ), F !₂[x, y, z] = ∫ (x : ℝ) (y : ℝ) (z : ℝ), F !₂[x, y, z]
  exact cut1 fun s hs => by simp only [fun y z => k !₂[s,y,z] 0 hs, integral_zero]
def ind (a b : ℝ) : ℝ → ℝ := (Set.Ioo a b).indicator 1
lemma rapid_ind (a b : ℝ) : Rapid (ind a b) := by
  refine ⟨measurable_one.indicator measurableSet_Ioo, fun n => ⟨(1+max |a| |b|)^n, fun s => ?_⟩⟩
  --> n : ℕ;  s : ℝ  ⊢ (1 + ‖s‖) ^ n * |ind a b s| ≤ (1 + max |a| |b|) ^ n
  by_cases h : s ∈ Set.Ioo a b
  --> h : s ∈ Set.Ioo a b
  · simp only [ind, Set.indicator_of_mem h, Pi.one_apply, abs_one, mul_one]
    --> ⊢ (1 + ‖s‖) ^ n ≤ (1 + max |a| |b|) ^ n
    gcongr; /-> ⊢ ‖s‖ ≤ max |a| |b| -/ exact abs_le_max_abs_abs h.1.le h.2.le
  --> h : s ∉ Set.Ioo a b
  · simp only [ind, Set.indicator_of_notMem h, abs_zero, mul_zero]; /-> ⊢ 0 ≤ (1 + max |a| |b|) ^ n -/ positivity
lemma ind_mul (a b : ℝ) (u : ℝ → ℝ) : (fun s => ind a b s * u s) = (Set.Ioo a b).indicator u := by
  ext s; /-> s : ℝ  ⊢ ind a b s * u s = (Set.Ioo a b).indicator u s -/ simp [ind, Set.indicator_apply]
lemma int_ind {a b : ℝ} (h : a ≤ b) (u : ℝ → ℝ) : ∫ s, ind a b s * u s = ∫ s in a..b, u s := by
  rw [ind_mul, integral_indicator measurableSet_Ioo, intervalIntegral.integral_of_le h, integral_Ioc_eq_integral_Ioo]
def stp (n : ℕ) (x c : ℕ → ℝ) (s : ℝ) : ℝ := ∑ k ∈ range n, c k * ind (x k) (x (k+1)) s
lemma rapid_lin {E : Type} [NormedAddCommGroup E] [NormedSpace ℝ E] [MeasurableSpace E] [BorelSpace E] (n : ℕ) (c : ℕ → ℝ) {f : ℕ → E → ℝ} (h : ∀ k, Rapid (f k)) : Rapid fun s => ∑ k ∈ range n, c k * f k s :=
  Rapid.sum _ fun k _ => by have := h k; /-> this : Rapid (f k)  ⊢ Rapid fun s => c k * f k s -/ fun_prop
lemma rapid_stp (n : ℕ) (x c : ℕ → ℝ) : Rapid (stp n x c) := rapid_lin _ _ fun _ => rapid_ind _ _
def EE (X : LD) (a : ℕ) : ℝ → ℝ := stp X.n X.x (X.e · a)
lemma rapid_EE (X : LD) (a : ℕ) : Rapid (EE X a) := rapid_stp _ _ _
lemma co_EE (X : LD) (H : X.OK) (a : ℕ) {u : ℝ → ℝ} (hu : Continuous u) : ∫ s, EE X a s * u s = X.co a u := by
  simp only [EE, stp, sum_mul, mul_assoc, LD.co]
  --> ⊢ ∫ (s : ℝ), ∑ x ∈ range LD.n, LD.e x a * (ind (LD.x x) (LD.x (x + 1)) s * u s) = ∑ k ∈ range LD.n, LD.e k a * ∫ (s : ℝ) in LD.x k..LD.x (k + 1), u s
  rw [integral_finsetSum]
  --> ⊢ ∑ i ∈ range LD.n, ∫ (a_1 : ℝ), LD.e i a * (ind (LD.x i) (LD.x (i + 1)) a_1 * u a_1) = …
  · refine sum_congr rfl fun k hk => ?_
    --> k : ℕ;  hk : k ∈ range LD.n  ⊢ ∫ (a_1 : ℝ), LD.e k a * (ind (LD.x k) (LD.x (k + 1)) a_1 * u a_1) = …
    rw [integral_const_mul, int_ind (LD.x_lt H (mem_range.1 hk)).le]
  --> ⊢ ∀ i ∈ range LD.n, Integrable (fun s => LD.e i a * (ind (LD.x i) (LD.x (i + 1)) s * u s)) volume
  · intro k _
    --> k : ℕ;  a✝ : k ∈ range LD.n
    --> ⊢ Integrable (fun s => LD.e k a * (ind (LD.x k) (LD.x (k + 1)) s * u s)) volume
    refine Integrable.const_mul ?_ _
    --> ⊢ Integrable (fun s => ind (LD.x k) (LD.x (k + 1)) s * u s) volume
    rw [ind_mul, integrable_indicator_iff measurableSet_Ioo]
    --> ⊢ IntegrableOn u (Set.Ioo (LD.x k) (LD.x (k + 1))) volume
    exact hu.integrableOn_Icc.mono_set Set.Ioo_subset_Icc_self
lemma c3_eq {X Y Z : LD} (C : Comp X Y Z) {u : Space → ℝ} (hu : Test u) (a b c : ℕ) :
    c3 X Y Z (fun x y z => u !₂[x,y,z]) a b c = ∫ p, P3 (EE X a) (EE Y b) (EE Z c) p * u p := by
  have r := rapid_P3 (rapid_EE X a) (rapid_EE Y b) (rapid_EE Z c)
  --> r : Rapid (P3 (EE X a) (EE Y b) (EE Z c))
  have cu := hu.smooth.continuous
  --> cu : Continuous u
  rw [fub3 (r.mul_slow hu.rapid.slow).integrable]
  --> ⊢ … = ∫ (x : ℝ) (y : ℝ) (z : ℝ), P3 (EE X a) (EE Y b) (EE Z c) !₂[x, y, z] * u !₂[x, y, z]
  have e (x y z : ℝ) : P3 (EE X a) (EE Y b) (EE Z c) !₂[x,y,z] = EE X a x * EE Y b y * EE Z c z := rfl
  simp only [e, mul_assoc, integral_const_mul]
  --> ⊢ … = ∫ (x : ℝ), EE X a x * ∫ (a : ℝ), EE Y b a * ∫ (a_1 : ℝ), EE Z c a_1 * u !₂[x, a, a_1]
  have c1 : Continuous fun q : ℝ × ℝ => Z.co c fun z => u !₂[q.1,q.2,z] := by
    letI := Z; apply LD.co_c; /-> ⊢ Continuous ↿fun t z => u !₂[t.1, t.2, z] -/ exact cu.comp (by fun_prop)
  have c2 : Continuous fun x => Y.co b fun y => Z.co c fun z => u !₂[x,y,z] := by
    letI := Y; apply LD.co_c; /-> ⊢ Continuous ↿fun t y => LD.co c fun z => u !₂[t, y, z] -/ exact c1
  have e1 (x y : ℝ) := co_EE Z C.z c (u := fun z => u !₂[x,y,z]) (by fun_prop)
  --> e1 : ∀ (x y : ℝ), ∫ (s : ℝ), EE Z c s * u !₂[x, y, s] = LD.co c fun z => u !₂[x, y, z]
  have e2 (x : ℝ) := co_EE Y C.y b (u := fun y => Z.co c fun z => u !₂[x,y,z]) (c1.comp (Continuous.prodMk_right x))
  --> e2 : ∀ (x : ℝ), (∫ (s : ℝ), EE Y b s * LD.co c fun z => u !₂[x, s, z]) = LD.co b fun y => LD.co c fun z => u !₂[x, y, z]
  simp only [e1, e2]
  --> ⊢ … = ∫ (x : ℝ), EE X a x * LD.co b fun y => LD.co c fun z => u !₂[x, y, z]
  exact (co_EE X C.x a c2).symm
lemma three' {X Y Z : LD} (C : Comp X Y Z) {u : Space → ℝ} (hu : Test u) :
    H3 X Y Z (fun a b c => ∫ p, P3 (EE X a) (EE Y b) (EE Z c) p * u p) ≤
    ∫ p, (Z.alpha * gradSq u p + (Z.kap - ∑ j ∈ range Z.J, Z.D j * P3 (X.g j) (Y.g j) (Z.g j) p) * u p^2) := by
  obtain ⟨R, hR⟩ := hu.compact.isCompact.isBounded.subset_ball 0
  --> R : ℝ;  hR : tsupport u ⊆ Metric.ball 0 R
  obtain ⟨L, bx, bY, bz, hL⟩ := (X.ev_big.and (Y.ev_big.and (Z.ev_big.and (Filter.eventually_ge_atTop R)))).exists
  --> L : ℝ;  bx bY bz : LD.Big L;  hL : R ≤ L
  have cu := hu.smooth.continuous
  --> cu : Continuous u
  have cp (v : Space) : Continuous (pd v u) := (hu.smooth.continuous_fderiv (by simp)).clm_apply continuous_const
  have cc {f : Space → ℝ} (hf : Continuous f) : Continuous ↿(fun x y z : ℝ => f !₂[x,y,z]) := hf.comp (f := fun q : ℝ × ℝ × ℝ => !₂[q.1,q.2.1,q.2.2]) (by fun_prop)
  have d (γ : ℝ → Space) (v : Space) (h : ∀ t, γ t = γ 0 + t • v) (t : ℝ) : HasDerivAt (fun t => u (γ t)) (pd v u (γ t)) t := by
    refine (hu.smooth.differentiable (by simp) _).hasFDerivAt.comp_hasDerivAt t ?_
    --> ⊢ HasDerivAt γ v t
    rw [funext h]
    --> ⊢ HasDerivAt (fun x => γ 0 + x • v) v t
    simpa using ((hasDerivAt_id t).smul_const v)
  have T := three C bx bY bz (cc cu) (cc (cp (unit 0))) (cc (cp (unit 1))) (cc (cp (unit 2)))
    (fun x y z => d (fun t => !₂[t,y,z]) _ (fun t => by ext i; fin_cases i <;> simp [unit]) x)
    (fun x y z => d (fun t => !₂[x,t,z]) _ (fun t => by ext i; fin_cases i <;> simp [unit]) y)
    (fun x y z => d (fun t => !₂[x,y,t]) _ (fun t => by ext i; fin_cases i <;> simp [unit]) z)
  --> T : H3 X Y Z (c3 X Y Z fun x y z => u !₂[x, y, z]) ≤ ∫ (x : ℝ) (y : ℝ) (z : ℝ) in -L..L, LD.alpha * (pd (unit 0) u !₂[x, y, z] ^ 2 + pd (unit 1) u !₂[x, y, z] ^ 2 + pd (unit 2) u !₂[x, y, z] ^ 2) + (LD.kap - ∑ j ∈ range LD.J, LD.D j * (LD.g j x * LD.g j y * LD.g j z)) * u !₂[x, y, z] ^ 2
  simp only [← c3_eq C hu]
  --> ⊢ (H3 X Y Z fun a b c => c3 X Y Z (fun x y z => u !₂[x, y, z]) a b c) ≤ …
  have z0 (p : Space) (hp : p ∉ tsupport u) : Z.alpha * gradSq u p + (Z.kap - ∑ j ∈ range Z.J, Z.D j * P3 (X.g j) (Y.g j) (Z.g j) p) * u p^2 = 0 := by
    simp [gradSq, pd, fderiv_of_notMem_tsupport ℝ hp, image_eq_zero_of_notMem_tsupport hp]
  refine T.trans (le_of_eq ?_)
  --> ⊢ ∫ (x : ℝ) (y : ℝ) (z : ℝ) in -L..L, LD.alpha * (pd (unit 0) u !₂[x, y, z] ^ 2 + pd (unit 1) u !₂[x, y, z] ^ 2 + pd (unit 2) u !₂[x, y, z] ^ 2) + (LD.kap - ∑ j ∈ range LD.J, LD.D j * (LD.g j x * LD.g j y * LD.g j z)) * u !₂[x, y, z] ^ 2 = …
  rw [← cut3 (L := L)]
  --> ⊢ … = ∫ (x : ℝ) (y : ℝ) (z : ℝ) in -L..L, LD.alpha * gradSq u !₂[x, y, z] + (LD.kap - ∑ j ∈ range LD.J, LD.D j * P3 (LD.g j) (LD.g j) (LD.g j) !₂[x, y, z]) * u !₂[x, y, z] ^ 2
  · simp only [gradSq, Fin.sum_univ_three]; /-> ⊢ … = ∫ (x : ℝ) (y : ℝ) (z : ℝ) in -L..L, LD.alpha * (pd (unit 0) u !₂[x, y, z] ^ 2 + pd (unit 1) u !₂[x, y, z] ^ 2 + pd (unit 2) u !₂[x, y, z] ^ 2) + … -/ rfl
  --> ⊢ Integrable (fun p => …) volume
  · refine Continuous.integrable_of_hasCompactSupport ?_ (HasCompactSupport.intro hu.compact z0)
    --> ⊢ Continuous fun p => …
    unfold gradSq P3 LD.g; fun_prop
  --> ⊢ ∀ (p : Space), L ≤ ‖p‖ → … = 0
  · exact fun p hp => z0 p fun h => by have := mem_ball_zero_iff.1 (hR h); /-> p : Space;  hp : L ≤ ‖p‖;  h : p ∈ tsupport u;  this : ‖p‖ < R  ⊢ False -/ linarith
end
end BN
end

-- Module One
section
class OD where
  nx : ℕ
  ny : ℕ
  nz : ℕ
  J : ℕ
  M : ℕ
  gx : ℕ → ℕ → ℕ → ℝ
  gy : ℕ → ℕ → ℕ → ℝ
  gz : ℕ → ℕ → ℕ → ℝ
  D : ℕ → ℝ
  la : ℕ → ℕ → ℕ → ℝ
  m1 : ℕ → ℕ → ℝ
  C : ℕ → ℕ → ℝ
  st : ℕ → ℕ
  ln : ℕ → ℕ
  fx : ℕ → ℕ → ℝ
  fy : ℕ → ℕ → ℝ
  fz : ℕ → ℕ → ℝ
  bu : ℕ → ℕ
  ob : ℕ → ℕ
  pl : ℕ → ℕ
  iv : ℕ → ℕ → ℕ
  sz : ℕ → ℕ
namespace OD
variable [OD]
noncomputable def G (u : ℕ) (v : ℕ) (j : ℕ) : ℝ := ((((OD.gx j (u / (OD.ny)) (v / (OD.ny))) * (OD.gy j (u % (OD.ny)) (v % (OD.ny)))) * (OD.D j)))
noncomputable def Gz (a : ℕ) (b : ℕ) (j : ℕ) : ℝ := ((OD.gz j a b))
noncomputable def Pv (i : ℕ) (p : ℕ) : ℝ := ((∑ k ∈ Finset.range (OD.ln p), ((OD.C p k) * (((OD.fx ((OD.st p) + k) ((i / (OD.nz)) / (OD.ny))) * (OD.fy ((OD.st p) + k) ((i / (OD.nz)) % (OD.ny)))) * (OD.fz ((OD.st p) + k) (i % (OD.nz)))))))
noncomputable def PM (i : ℕ) (p : ℕ) : ℝ := ((∑ q ∈ Finset.range (OD.M), ((OD.m1 p q) * (OD.Pv i q))))
noncomputable def V (u : ℕ) (v : ℕ) (a : ℕ) (b : ℕ) : ℝ := ((∑ j ∈ Finset.range (OD.J), ((OD.G u v j) * (OD.Gz a b j))))
noncomputable def U (i : ℕ) (k : ℕ) (b : ℕ) : ℝ := ((∑ p ∈ Finset.range (OD.M), (if ((OD.ob p) = b) then ((OD.Pv i p) * (OD.PM k p)) else ((0 : ℝ)))))
noncomputable def A (i : ℕ) (k : ℕ) : ℝ := ((((if (i = k) then (OD.la ((i / (OD.nz)) / (OD.ny)) ((i / (OD.nz)) % (OD.ny)) (i % (OD.nz))) else ((0 : ℝ))) - (OD.V (i / (OD.nz)) (k / (OD.nz)) (i % (OD.nz)) (k % (OD.nz)))) - (OD.U i k (OD.bu (i / (OD.nz))))))
def OK : Prop :=
  (∀ j : ℕ, j < (OD.J) → (∀ a : ℕ, a < (OD.nx) → (∀ b : ℕ, b < (OD.nx) → ((OD.gx j a b) = (OD.gx j b a))))) ∧
  (∀ j : ℕ, j < (OD.J) → (∀ a : ℕ, a < (OD.ny) → (∀ b : ℕ, b < (OD.ny) → ((OD.gy j a b) = (OD.gy j b a))))) ∧
  (∀ j : ℕ, j < (OD.J) → (∀ a : ℕ, a < (OD.nz) → (∀ b : ℕ, b < (OD.nz) → ((OD.gz j a b) = (OD.gz j b a))))) ∧
  (∀ p : ℕ, p < (OD.M) → (∀ q : ℕ, q < (OD.M) → ((OD.m1 p q) = (OD.m1 q p)))) ∧
  (∀ u : ℕ, u < ((OD.nx) * (OD.ny)) → (∀ v : ℕ, v < ((OD.nx) * (OD.ny)) → (∀ j : ℕ, j < (OD.J) → (((OD.bu u) = (OD.bu v)) ∨ ((OD.G u v j) = (0 : ℝ)))))) ∧
  (∀ i : ℕ, i < (((OD.nx) * (OD.ny)) * (OD.nz)) → (∀ p : ℕ, p < (OD.M) → (((OD.ob p) = (OD.bu (i / (OD.nz)))) ∨ (((OD.Pv i p) = (0 : ℝ)) ∧ ((OD.PM i p) = (0 : ℝ)))))) ∧
  (∀ i : ℕ, i < (((OD.nx) * (OD.ny)) * (OD.nz)) → (((OD.bu (i / (OD.nz))) < (4 : ℕ)) ∧ (((OD.pl i) < (OD.sz (OD.bu (i / (OD.nz))))) ∧ ((OD.iv (OD.bu (i / (OD.nz))) (OD.pl i)) = i)))) ∧
  (Numerics.psd (OD.sz (0 : ℕ)) fun i k : ℕ => (if (k ≤ i) then ((Numerics.lw i k) * (OD.A (OD.iv (0 : ℕ) i) (OD.iv (0 : ℕ) k))) else ((0 : ℝ)))) ∧
  (Numerics.psd (OD.sz (1 : ℕ)) fun i k : ℕ => (if (k ≤ i) then ((Numerics.lw i k) * (OD.A (OD.iv (1 : ℕ) i) (OD.iv (1 : ℕ) k))) else ((0 : ℝ)))) ∧
  (Numerics.psd (OD.sz (2 : ℕ)) fun i k : ℕ => (if (k ≤ i) then ((Numerics.lw i k) * (OD.A (OD.iv (2 : ℕ) i) (OD.iv (2 : ℕ) k))) else ((0 : ℝ)))) ∧
  (Numerics.psd (OD.sz (3 : ℕ)) fun i k : ℕ => (if (k ≤ i) then ((Numerics.lw i k) * (OD.A (OD.iv (3 : ℕ) i) (OD.iv (3 : ℕ) k))) else ((0 : ℝ)))) ∧
  True
end OD
namespace OD
open Finset QM BN
variable [OD]
noncomputable section
def A0 (i k : ℕ) : ℝ := (if i = k then la (i/nz/ny) (i/nz%ny) (i%nz) else 0) - V (i/nz) (k/nz) (i%nz) (k%nz) - ∑ p ∈ range M, Pv i p * PM k p
omit [OD] in
lemma dm {i a b : ℕ} (h : i < a*b) : i/b < a ∧ i%b < b :=
  ⟨Nat.div_lt_of_lt_mul (by rwa [mul_comm]), Nat.mod_lt _ (Nat.pos_of_ne_zero fun e => by simp [e] at h)⟩
lemma A0_psd (H : OK) : Numerics.psd (nx*ny*nz) A0 := by
  obtain ⟨sx, sy, sz', sm, hG, hP, hb, p0, p1, p2, p3, -⟩ := H
  --> sx : ∀ j < J, ∀ a < nx, ∀ b < nx, gx j a b = gx j b a
  --> sy : ∀ j < J, ∀ a < ny, ∀ b < ny, gy j a b = gy j b a
  --> sz' : ∀ j < J, ∀ a < nz, ∀ b < nz, gz j a b = gz j b a;  sm : ∀ p < M, ∀ q < M, m1 p q = m1 q p
  --> hG : ∀ u < nx * ny, ∀ v < nx * ny, ∀ j < J, bu u = bu v ∨ G u v j = 0
  --> hP : ∀ i < nx * ny * nz, ∀ p < M, ob p = bu (i / nz) ∨ Pv i p = 0 ∧ PM i p = 0
  --> hb : ∀ i < nx * ny * nz, bu (i / nz) < 4 ∧ pl i < sz (bu (i / nz)) ∧ iv (bu (i / nz)) (pl i) = i
  --> p0 : Numerics.psd (sz 0) fun i k => if k ≤ i then Numerics.lw i k * A (iv 0 i) (iv 0 k) else 0
  --> p1 : Numerics.psd (sz 1) fun i k => if k ≤ i then Numerics.lw i k * A (iv 1 i) (iv 1 k) else 0
  --> p2 : Numerics.psd (sz 2) fun i k => if k ≤ i then Numerics.lw i k * A (iv 2 i) (iv 2 k) else 0
  --> p3 : Numerics.psd (sz 3) fun i k => if k ≤ i then Numerics.lw i k * A (iv 3 i) (iv 3 k) else 0
  have e1 (i k : ℕ) (hi : i < nx*ny*nz) : A i k = A0 i k := by
    unfold A A0 U
    --> ⊢ ((if i = k then la (i / nz / ny) (i / nz % ny) (i % nz) else 0) - V (i / nz) (k / nz) (i % nz) (k % nz) - ∑ p ∈ range M, if ob p = bu (i / nz) then Pv i p * PM k p else 0) = (if i = k then la (i / nz / ny) (i / nz % ny) (i % nz) else 0) - V (i / nz) (k / nz) (i % nz) (k % nz) - ∑ p ∈ range M, Pv i p * PM k p
    congr 1
    --> ⊢ (∑ p ∈ range M, if ob p = bu (i / nz) then Pv i p * PM k p else 0) = ∑ p ∈ range M, Pv i p * PM k p
    refine sum_congr rfl fun p hp => ?_
    --> p : ℕ;  hp : p ∈ range M  ⊢ (if ob p = bu (i / nz) then Pv i p * PM k p else 0) = Pv i p * PM k p
    rcases hP i hi p (mem_range.1 hp) with h | h
    --> h : ob p = bu (i / nz)
    · simp [h]
    --> h : Pv i p = 0 ∧ PM i p = 0
    · simp [h.1]
  have e2 (i k : ℕ) (hi : i < nx*ny*nz) (hk : k < nx*ny*nz) : A0 i k = A0 k i := by
    unfold A0
    --> ⊢ (if i = k then la (i / nz / ny) (i / nz % ny) (i % nz) else 0) - V (i / nz) (k / nz) (i % nz) (k % nz) - ∑ p ∈ range M, Pv i p * PM k p = (if k = i then la (k / nz / ny) (k / nz % ny) (k % nz) else 0) - V (k / nz) (i / nz) (k % nz) (i % nz) - ∑ p ∈ range M, Pv k p * PM i p
    congr 1; congr 1
    --> ⊢ … = if k = i then … else 0
    · by_cases h : i = k
      --> h : i = k
      · simp [h]
      --> h : ¬i = k
      · simp [h, Ne.symm h]
    --> ⊢ V (i / nz) (k / nz) (i % nz) (k % nz) = V (k / nz) (i / nz) (k % nz) (i % nz)
    · refine sum_congr rfl fun j hj => ?_
      --> j : ℕ;  hj : j ∈ range J
      --> ⊢ G (i / nz) (k / nz) j * Gz (i % nz) (k % nz) j = G (k / nz) (i / nz) j * Gz (k % nz) (i % nz) j
      have hj := mem_range.1 hj
      --> hj : j < J
      simp only [G, Gz]
      --> ⊢ gx j (i / nz / ny) (k / nz / ny) * gy j (i / nz % ny) (k / nz % ny) * D j * gz j (i % nz) (k % nz) = gx j (k / nz / ny) (i / nz / ny) * gy j (k / nz % ny) (i / nz % ny) * D j * gz j (k % nz) (i % nz)
      rw [sx j hj _ (dm (dm hi).1).1 _ (dm (dm hk).1).1, sy j hj _ (dm (dm hi).1).2 _ (dm (dm hk).1).2, sz' j hj _ (dm hi).2 _ (dm hk).2]
    --> ⊢ ∑ p ∈ range M, Pv i p * PM k p = ∑ p ∈ range M, Pv k p * PM i p
    · simp only [PM, mul_sum]
      --> ⊢ ∑ p ∈ range M, ∑ i_1 ∈ range M, Pv i p * (m1 p i_1 * Pv k i_1) = ∑ p ∈ range M, ∑ i_1 ∈ range M, Pv k p * (m1 p i_1 * Pv i i_1)
      rw [sum_comm]
      --> ⊢ ∑ y ∈ range M, ∑ x ∈ range M, Pv i x * (m1 x y * Pv k y) = …
      refine sum_congr rfl fun p hp => sum_congr rfl fun q hq => ?_
      --> p : ℕ;  hp : p ∈ range M;  q : ℕ;  hq : q ∈ range M
      --> ⊢ Pv i q * (m1 q p * Pv k p) = Pv k p * (m1 p q * Pv i q)
      rw [sm p (mem_range.1 hp) q (mem_range.1 hq)]; /-> ⊢ Pv i q * (m1 q p * Pv k p) = Pv k p * (m1 q p * Pv i q) -/ ring
  have e3 (i k : ℕ) (hi : i < nx*ny*nz) (hk : k < nx*ny*nz) (h : bu (i/nz) ≠ bu (k/nz)) : A0 i k = 0 := by
    unfold A0 V
    --> ⊢ (if i = k then la (i / nz / ny) (i / nz % ny) (i % nz) else 0) - ∑ j ∈ range J, G (i / nz) (k / nz) j * Gz (i % nz) (k % nz) j - ∑ p ∈ range M, Pv i p * PM k p = 0
    rw [if_neg (by rintro rfl; exact h rfl), sum_eq_zero, sum_eq_zero]
    --> ⊢ 0 - 0 - 0 = 0
    · simp
    --> ⊢ ∀ x ∈ range M, Pv i x * PM k x = 0
    · intro p hp
      --> p : ℕ;  hp : p ∈ range M  ⊢ Pv i p * PM k p = 0
      rcases hP i hi p (mem_range.1 hp) with a | a
      --> a : ob p = bu (i / nz)
      · rcases hP k hk p (mem_range.1 hp) with b | b
        --> b : ob p = bu (k / nz)
        · exact (h (a.symm.trans b)).elim
        --> b : Pv k p = 0 ∧ PM k p = 0
        · simp [b.2]
      --> a : Pv i p = 0 ∧ PM i p = 0
      · simp [a.1]
    --> ⊢ ∀ x ∈ range J, G (i / nz) (k / nz) x * Gz (i % nz) (k % nz) x = 0
    · intro j hj
      --> j : ℕ;  hj : j ∈ range J  ⊢ G (i / nz) (k / nz) j * Gz (i % nz) (k % nz) j = 0
      simp [(hG _ (dm hi).1 _ (dm hk).1 j (mem_range.1 hj)).resolve_left h]
  have P : ∀ b < 4, Numerics.psd (sz b) ((fun b i k => if k ≤ i then Numerics.lw i k * A (iv b i) (iv b k) else 0) b) := by
    intro b hb; interval_cases b
    --> b : ℕ;  hb : 0 < 4
    --> ⊢ Numerics.psd (sz 0) ((fun b i k => if k ≤ i then Numerics.lw i k * A (iv b i) (iv b k) else 0) 0)
    exacts [p0, p1, p2, p3]
  have Q := psd_of_blocks (n := nx*ny*nz) P (fun i => bu (i/nz)) pl (fun i hi => ⟨(hb i hi).1, (hb i hi).2.1⟩)
  --> Q : Numerics.psd (nx * ny * nz) fun i j => if bu (i / nz) = bu (j / nz) then if pl j ≤ pl i then Numerics.lw (pl i) (pl j) * A (iv (bu (i / nz)) (pl i)) (iv (bu (i / nz)) (pl j)) else 0 else 0
  intro x
  refine (qpos Q x).trans (le_of_eq (qsym (fun i hi k hk => ?_) x))
  --> i : ℕ;  hi : i < nx * ny * nz;  k : ℕ;  hk : k < nx * ny * nz
  --> ⊢ ((if bu (i / nz) = bu (k / nz) then if pl k ≤ pl i then Numerics.lw (pl i) (pl k) * A (iv (bu (i / nz)) (pl i)) (iv (bu (i / nz)) (pl k)) else 0 else 0) + if bu (k / nz) = bu (i / nz) then if pl i ≤ pl k then Numerics.lw (pl k) (pl i) * A (iv (bu (k / nz)) (pl k)) (iv (bu (k / nz)) (pl i)) else 0 else 0) = A0 i k + A0 k i
  have a := (hb i hi).2.2; have b := (hb k hk).2.2
  --> a : iv (bu (i / nz)) (pl i) = i;  b : iv (bu (k / nz)) (pl k) = k
  rw [e2 k i hk hi]
  --> ⊢ … = A0 i k + A0 i k
  by_cases h : bu (i/nz) = bu (k/nz)
  --> h : bu (i / nz) = bu (k / nz)
  · rw [h] at a
    --> a : iv (bu (k / nz)) (pl i) = i
    simp only [h, if_true, a, b, e1 i k hi, e1 k i hk, e2 k i hk hi, lw_eq]
    --> ⊢ ((if pl k ≤ pl i then (if pl i = pl k then 1 else 2) * A0 i k else 0) + if pl i ≤ pl k then (if pl k = pl i then 1 else 2) * A0 i k else 0) = A0 i k + A0 i k
    split_ifs <;> first | omega | ring
  --> h : ¬bu (i / nz) = bu (k / nz)
  · simp [h, Ne.symm h, e3 i k hi hk h]
lemma s3 (f : ℕ → ℕ → ℕ → ℝ) : ∑ a ∈ range nx, ∑ b ∈ range ny, ∑ c ∈ range nz, f a b c = ∑ i ∈ range (nx*ny*nz), f (i/nz/ny) (i/nz%ny) (i%nz) := by
  rw [sum_range_div_mod (nx*ny) nz (fun u c => f (u/ny) (u%ny) c), sum_range_div_mod nx ny (fun a b => ∑ c ∈ range nz, f a b c)]
lemma one (H : OK) (v : ℕ → ℕ → ℕ → ℝ) (w : ℕ → ℝ)
    (hw : ∀ p, w p = ∑ k ∈ range (ln p), C p k * ∑ a ∈ range nx, ∑ b ∈ range ny, ∑ c ∈ range nz, fx (st p+k) a * fy (st p+k) b * fz (st p+k) c * v a b c) :
    (S2 M fun p q => m1 p q * (w p * w q)) ≤ (∑ a ∈ range nx, ∑ b ∈ range ny, ∑ c ∈ range nz, la a b c * v a b c^2) -
    ∑ j ∈ range J, ∑ a ∈ range nx, ∑ b ∈ range ny, ∑ c ∈ range nz, ∑ a' ∈ range nx, ∑ b' ∈ range ny, ∑ c' ∈ range nz, v a b c*(gx j a a'*(gy j b b'*(gz j c c'*D j)))*v a' b' c' := by
  let x (i : ℕ) := v (i/nz/ny) (i/nz%ny) (i%nz)
  have h := qpos (A0_psd H) x
  --> h : 0 ≤ quad (nx * ny * nz) A0 x
  have e (p : ℕ) : ∑ i ∈ range (nx*ny*nz), Pv i p * x i = w p := by
    simp only [hw, s3]
    --> ⊢ … = ∑ x ∈ range (ln p), C p x * ∑ i ∈ range (nx * ny * nz), fx (st p + x) (i / nz / ny) * fy (st p + x) (i / nz % ny) * fz (st p + x) (i % nz) * v (i / nz / ny) (i / nz % ny) (i % nz)
    simp only [Pv, sum_mul, mul_sum]
    --> ⊢ ∑ i ∈ range (nx * ny * nz), ∑ i_1 ∈ range (ln p), C p i_1 * (fx (st p + i_1) (i / nz / ny) * fy (st p + i_1) (i / nz % ny) * fz (st p + i_1) (i % nz)) * x i = ∑ x ∈ range (ln p), ∑ i ∈ range (nx * ny * nz), C p x * (… * …)
    rw [sum_comm]
    --> ⊢ ∑ y ∈ range (ln p), ∑ x_1 ∈ range (nx * ny * nz), C p y * (fx (st p + y) (x_1 / nz / ny) * fy (st p + y) (x_1 / nz % ny) * fz (st p + y) (x_1 % nz)) * x x_1 = …
    exact sum_congr rfl fun _ _ => sum_congr rfl fun _ _ => by simp only [x]; /-> x✝² : x✝³ ∈ range (ln p);  x✝ : x✝¹ ∈ range (nx * ny * nz)  ⊢ C p x✝³ * (fx (st p + x✝³) (x✝¹ / nz / ny) * fy (st p + x✝³) (x✝¹ / nz % ny) * fz (st p + x✝³) (x✝¹ % nz)) * v (x✝¹ / nz / ny) (x✝¹ / nz % ny) (x✝¹ % nz) = C p x✝³ * (fx (st p + x✝³) (x✝¹ / nz / ny) * fy (st p + x✝³) (x✝¹ / nz % ny) * fz (st p + x✝³) (x✝¹ % nz) * v (x✝¹ / nz / ny) (x✝¹ / nz % ny) (x✝¹ % nz)) -/ ring
  have e' (p : ℕ) : ∑ i ∈ range (nx*ny*nz), PM i p * x i = ∑ q ∈ range M, m1 p q * w q := by
    simp only [← e, PM, sum_mul, mul_sum]
    --> ⊢ ∑ i ∈ range (nx * ny * nz), ∑ i_1 ∈ range M, m1 p i_1 * Pv i i_1 * x i = ∑ x_1 ∈ range M, ∑ i ∈ range (nx * ny * nz), m1 p x_1 * (Pv i x_1 * x i)
    rw [sum_comm]; /-> ⊢ ∑ y ∈ range M, ∑ x_1 ∈ range (nx * ny * nz), m1 p y * Pv x_1 y * x x_1 = … -/ simp only [mul_assoc]
  unfold A0 at h
  --> h : 0 ≤ quad (nx * ny * nz) (fun i k => (if i = k then la (i / nz / ny) (i / nz % ny) (i % nz) else 0) - V (i / nz) (k / nz) (i % nz) (k % nz) - ∑ p ∈ range M, Pv i p * PM k p) x
  rw [qsub, qsub, qout] at h
  --> h : 0 ≤ quad (nx * ny * nz) (fun i k => if i = k then … else 0) x - quad (nx * ny * nz) (fun i k => …) x - ∑ a ∈ range M, (∑ k ∈ range (nx * ny * nz), Pv k a * x k) * ∑ k ∈ range (nx * ny * nz), PM k a * x k
  simp only [e, e'] at h
  --> h : 0 ≤ … - ∑ x ∈ range M, w x * ∑ q ∈ range M, m1 x q * w q
  simp only [s3]
  --> ⊢ … ≤ ∑ i ∈ range (nx * ny * nz), la (i / nz / ny) (i / nz % ny) (i % nz) * v (i / nz / ny) (i / nz % ny) (i % nz) ^ 2 - ∑ x ∈ range J, ∑ i ∈ range (nx * ny * nz), ∑ i_1 ∈ range (nx * ny * nz), v (i / nz / ny) (i / nz % ny) (i % nz) * (gx x (i / nz / ny) (i_1 / nz / ny) * (gy x (i / nz % ny) (i_1 / nz % ny) * (gz x (i % nz) (i_1 % nz) * D x))) * v (i_1 / nz / ny) (i_1 / nz % ny) (i_1 % nz)
  refine le_trans (le_of_eq ?_) ((sub_nonneg.1 h).trans (le_of_eq ?_))
  --> ⊢ (S2 M fun p q => m1 p q * (w p * w q)) = ∑ x ∈ range M, w x * ∑ q ∈ range M, m1 x q * w q
  · simp only [S2, mul_sum]
    --> ⊢ ∑ x ∈ range M, ∑ x_1 ∈ range M, m1 x x_1 * (w x * w x_1) = ∑ x ∈ range M, ∑ i ∈ range M, w x * (m1 x i * w i)
    exact sum_congr rfl fun _ _ => sum_congr rfl fun _ _ => by ring
  --> ⊢ quad (nx * ny * nz) (fun i k => if i = k then … else 0) x - quad (nx * ny * nz) (fun i k => V (i / nz) (k / nz) (i % nz) (k % nz)) x = ∑ i ∈ range (nx * ny * nz), la (i / nz / ny) (i / nz % ny) (i % nz) * … - …
  · congr 1
    --> ⊢ quad (nx * ny * nz) (fun i k => if i = k then la (i / nz / ny) (i / nz % ny) (i % nz) else 0) x = ∑ i ∈ range (nx * ny * nz), la (i / nz / ny) (i / nz % ny) (i % nz) * v (i / nz / ny) (i / nz % ny) (i % nz) ^ 2
    · refine sum_congr rfl fun i hi => ?_
      --> i : ℕ;  hi : i ∈ range (nx * ny * nz)  ⊢ ∑ j ∈ range (nx * ny * nz), x i * … i j * x j = …
      simp only [mul_ite, ite_mul, mul_zero, zero_mul, sum_ite_eq, hi, if_true, x]; /-> ⊢ … * la (i / nz / ny) (i / nz % ny) (i % nz) * v (i / nz / ny) (i / nz % ny) (i % nz) = la (i / nz / ny) (i / nz % ny) (i % nz) * v (i / nz / ny) (i / nz % ny) (i % nz) ^ 2 -/ ring
    --> ⊢ quad (nx * ny * nz) (fun i k => V (i / nz) (k / nz) (i % nz) (k % nz)) x = ∑ x ∈ range J, ∑ i ∈ range (nx * ny * nz), ∑ i_1 ∈ range (nx * ny * nz), v (i / nz / ny) (i / nz % ny) (i % nz) * (gx x (i / nz / ny) (i_1 / nz / ny) * (gy x (i / nz % ny) (i_1 / nz % ny) * (gz x (i % nz) (i_1 % nz) * D x))) * v (i_1 / nz / ny) (i_1 / nz % ny) (i_1 % nz)
    · simp only [quad, V, mul_sum, sum_mul]
      --> ⊢ ∑ x_1 ∈ range (nx * ny * nz), ∑ x_2 ∈ range (nx * ny * nz), ∑ i ∈ range J, x x_1 * (G (x_1 / nz) (x_2 / nz) i * Gz (x_1 % nz) (x_2 % nz) i) * x x_2 = …
      conv_rhs => rw [sum_comm]
      --> ⊢ … = ∑ y ∈ range (nx * ny * nz), ∑ x ∈ range J, ∑ i ∈ range (nx * ny * nz), v (y / nz / ny) (y / nz % ny) (y % nz) * (gx x (y / nz / ny) (i / nz / ny) * (gy x (y / nz % ny) (i / nz % ny) * (gz x (y % nz) (i % nz) * D x))) * …
      refine sum_congr rfl fun i _ => ?_
      --> i : ℕ;  x✝ : i ∈ range (nx * ny * nz)
      --> ⊢ ∑ x_1 ∈ range (nx * ny * nz), ∑ i_1 ∈ range J, x i * (G (i / nz) (x_1 / nz) i_1 * Gz (i % nz) (x_1 % nz) i_1) * x x_1 = ∑ x ∈ range J, ∑ i_1 ∈ range (nx * ny * nz), … * (gx x (i / nz / ny) (i_1 / nz / ny) * (gy x (i / nz % ny) (i_1 / nz % ny) * (gz x (i % nz) (i_1 % nz) * D x))) * v (i_1 / nz / ny) (i_1 / nz % ny) (i_1 % nz)
      rw [sum_comm]
      --> ⊢ ∑ y ∈ range J, ∑ x_1 ∈ range (nx * ny * nz), x i * (G (i / nz) (x_1 / nz) y * Gz (i % nz) (x_1 % nz) y) * x x_1 = …
      exact sum_congr rfl fun _ _ => sum_congr rfl fun _ _ => by simp only [G, Gz, x]; ring
end
end OD
end

-- Module Bk
section
namespace BN
open Finset QM
noncomputable section
section
variable {E : Type} [NormedAddCommGroup E] [NormedSpace ℝ E] [FiniteDimensional ℝ E] [MeasureSpace E] [BorelSpace E] [(volume : Measure E).IsAddHaarMeasure]
def BK (a : ℝ) (f g : E → ℝ) : ℝ := ∫ x, ∫ y, Real.exp (-a*‖x-y‖^2) * (f x * g y)
structure Bil (B : (E → ℝ) → (E → ℝ) → ℝ) : Prop where
  sym : ∀ f g, Rapid f → Rapid g → B f g = B g f
  lin : ∀ (n : ℕ) (c : ℕ → ℝ) (f : ℕ → E → ℝ) g, (∀ k, Rapid (f k)) → Rapid g → B (fun s => ∑ k ∈ range n, c k * f k s) g = ∑ k ∈ range n, c k * B (f k) g
lemma bk_int {a : ℝ} (ha : 0 ≤ a) {f g : E → ℝ} (hf : Rapid f) (hg : Rapid g) :
    Integrable (fun z : E × E => Real.exp (-a*‖z.1-z.2‖^2) * (f z.1 * g z.2)) (volume.prod volume) := by
  have h1 : Integrable f := hf.integrable
  have h2 : Integrable g := hg.integrable
  refine (h1.mul_prod h2).bdd_mul (c := 1) (Continuous.aestronglyMeasurable (by fun_prop)) (.of_forall fun z => ?_)
  --> z : E × E  ⊢ ‖Real.exp (-a * ‖z.1 - z.2‖ ^ 2)‖ ≤ 1
  rw [Real.norm_eq_abs, Real.abs_exp, Real.exp_le_one_iff]
  --> ⊢ -a * ‖z.1 - z.2‖ ^ 2 ≤ 0
  nlinarith [sq_nonneg ‖z.1-z.2‖]
lemma bk_eq {a : ℝ} (ha : 0 ≤ a) {f g : E → ℝ} (hf : Rapid f) (hg : Rapid g) :
    BK a f g = ∫ z : E × E, Real.exp (-a*‖z.1-z.2‖^2) * (f z.1 * g z.2) ∂(volume.prod volume) :=
  (integral_prod _ (bk_int ha hf hg)).symm
lemma bil_BK {a : ℝ} (ha : 0 ≤ a) : Bil (BK (E := E) a) := by
  refine ⟨fun f g hf hg => ?_, fun n c f g hf hg => ?_⟩
  --> f g : E → ℝ;  hf : Rapid f;  hg : Rapid g  ⊢ BK a f g = BK a g f
  · unfold BK
    --> ⊢ ∫ (x : E) (y : E), Real.exp (-a * ‖x - y‖ ^ 2) * (f x * g y) = ∫ (x : E) (y : E), Real.exp (-a * ‖x - y‖ ^ 2) * (g x * f y)
    rw [integral_integral_swap (bk_int ha hf hg)]
    --> ⊢ ∫ (y : E) (x : E), … = …
    congr 1; ext x; congr 1; ext y; /-> x y : E  ⊢ Real.exp (-a * ‖y - x‖ ^ 2) * (f y * g x) = Real.exp (-a * ‖x - y‖ ^ 2) * (g x * f y) -/ rw [norm_sub_rev, mul_comm (f y)]
  --> n : ℕ;  c : ℕ → ℝ;  f : ℕ → E → ℝ;  g : E → ℝ;  hf : ∀ (k : ℕ), Rapid (f k);  hg : Rapid g
  --> ⊢ BK a (fun s => ∑ k ∈ range n, c k * f k s) g = ∑ k ∈ range n, c k * BK a (f k) g
  · rw [bk_eq ha (rapid_lin n c hf) hg]
    --> ⊢ ∫ (z : E × E), Real.exp (-a * ‖z.1 - z.2‖ ^ 2) * ((∑ k ∈ range n, c k * f k z.1) * g z.2) ∂volume.prod volume = ∑ k ∈ range n, c k * BK a (f k) g
    simp_rw [bk_eq ha (hf _) hg, ← integral_const_mul]
    --> ⊢ … = ∑ x ∈ range n, ∫ (a_1 : E × E), c x * (Real.exp (-a * ‖a_1.1 - a_1.2‖ ^ 2) * (f x a_1.1 * g a_1.2)) ∂volume.prod volume
    rw [← integral_finsetSum _ fun k _ => (bk_int ha (hf k) hg).const_mul _]
    --> ⊢ … = ∫ (a_1 : E × E), ∑ i ∈ range n, c i * (Real.exp (-a * ‖a_1.1 - a_1.2‖ ^ 2) * (f i a_1.1 * g a_1.2)) ∂volume.prod volume
    congr 1; ext z; rw [sum_mul, mul_sum]; /-> z : E × E  ⊢ ∑ i ∈ range n, Real.exp (-a * ‖z.1 - z.2‖ ^ 2) * (c i * f i z.1 * g z.2) = ∑ i ∈ range n, c i * (Real.exp (-a * ‖z.1 - z.2‖ ^ 2) * (f i z.1 * g z.2)) -/ sring
lemma bil_sum (n : ℕ) (c : ℕ → ℝ) {B : ℕ → (E → ℝ) → (E → ℝ) → ℝ} (h : ∀ m < n, Bil (B m)) :
    Bil fun f g => ∑ m ∈ range n, c m * B m f g := by
  refine ⟨fun f g hf hg => rcon fun m hm => by rw [(h m hm).sym f g hf hg], fun N d f g hf hg => ?_⟩
  --> N : ℕ;  d : ℕ → ℝ;  f : ℕ → E → ℝ;  g : E → ℝ;  hf : ∀ (k : ℕ), Rapid (f k);  hg : Rapid g
  --> ⊢ ∑ m ∈ range n, c m * B m (fun s => ∑ k ∈ range N, d k * f k s) g = ∑ k ∈ range N, d k * ∑ m ∈ range n, c m * B m (f k) g
  simp only [mul_sum]; rw [sum_comm]
  --> ⊢ … = ∑ y ∈ range n, ∑ x ∈ range N, d x * (c y * B y (f x) g)
  refine rcon fun m hm => ?_
  --> m : ℕ;  hm : m < n
  --> ⊢ c m * B m (fun s => ∑ k ∈ range N, d k * f k s) g = ∑ x ∈ range N, d x * (c m * B m (f x) g)
  rw [(h m hm).lin N d f g hf hg, mul_sum]; /-> ⊢ ∑ i ∈ range N, c m * (d i * B m (f i) g) = ∑ x ∈ range N, d x * (c m * B m (f x) g) -/ sring
structure RelB (B : (E → ℝ) → (E → ℝ) → ℝ) (nc : ℕ) (ρ : ℕ → ℕ → E → ℝ) (n : ℕ → ℕ) (σ : ℕ → ℕ → E → ℝ) (n' : ℕ → ℕ) (A : ℕ → ℕ → ℕ → ℝ) : Prop where
  b : Bil B
  l : ∀ c u, Rapid (ρ c u)
  r : ∀ c u, Rapid (σ c u)
  eq : ∀ c < nc, ∀ d < nc, ∀ u < n c, ∀ v < n' d, B (ρ c u) (σ d v) = Numerics.dl c d * A c u v
variable {B : (E → ℝ) → (E → ℝ) → ℝ} {nc : ℕ} {ρ σ τ : ℕ → ℕ → E → ℝ} {n n' n2 : ℕ → ℕ} {A A' : ℕ → ℕ → ℕ → ℝ}
lemma RelB.symm (h : RelB B nc ρ n σ n' A) : RelB B nc σ n' ρ n fun c u v => A c v u := by
  refine ⟨h.b, h.r, h.l, fun c hc d hd u hu v hv => ?_⟩
  --> c : ℕ;  hc : c < nc;  d : ℕ;  hd : d < nc;  u : ℕ;  hu : u < n' c;  v : ℕ;  hv : v < n d
  --> ⊢ B (σ c u) (ρ d v) = Numerics.dl c d * A c v u
  rw [h.b.sym _ _ (h.r _ _) (h.l _ _), h.eq d hd c hc v hv u hu]
  --> ⊢ Numerics.dl d c * A d v u = Numerics.dl c d * A c v u
  by_cases e : c = d
  --> e : c = d
  · rw [e]
  --> e : ¬c = d
  · simp [dl_eq, e, Ne.symm e]
lemma RelB.step (h : RelB B nc ρ n σ n' A) (L : ℕ → ℕ → ℕ) (C : ℕ → ℕ → ℕ → ℝ) (I : ℕ → ℕ → ℕ → ℕ) (hr : ∀ c u, Rapid (τ c u))
    (h1 : ∀ c < nc, ∀ w < n2 c, (∀ k < L c w, I c w k < n c) ∧ τ c w = fun s => ∑ k ∈ range (L c w), C c w k * ρ c (I c w k) s)
    (h2 : ∀ c, ∀ w < n2 c, ∀ v < n' c, A' c w v = ∑ k ∈ range (L c w), C c w k * A c (I c w k) v) : RelB B nc τ n2 σ n' A' := by
  refine ⟨h.b, hr, h.r, fun c hc d hd u hu v hv => ?_⟩
  --> c : ℕ;  hc : c < nc;  d : ℕ;  hd : d < nc;  u : ℕ;  hu : u < n2 c;  v : ℕ;  hv : v < n' d
  --> ⊢ B (τ c u) (σ d v) = Numerics.dl c d * A' c u v
  rw [(h1 c hc u hu).2, h.b.lin _ _ _ _ (fun k => h.l _ _) (h.r _ _),
    rcon fun k hk => by rw [h.eq c hc d hd _ ((h1 c hc u hu).1 k hk) v hv]]
  --> ⊢ ∑ i ∈ range (L c u), C c u i * (Numerics.dl c d * A c (I c u i) v) = Numerics.dl c d * A' c u v
  by_cases e : c = d
  --> e : c = d
  · subst e; /-> hd : c < nc;  hv : v < n' c  ⊢ ∑ i ∈ range (L c u), C c u i * (Numerics.dl c c * A c (I c u i) v) = Numerics.dl c c * A' c u v -/ simp [dl_eq, h2 c u hu v hv]
  --> e : ¬c = d
  · simp [dl_eq, e]
lemma RelB.fold (h : RelB B nc ρ n ρ n A) (h2 : ∀ c, ∀ u < n c, ∀ v < n c, A' c u v = A c u v ∨ A' c u v = A c v u) : RelB B nc ρ n ρ n A' := by
  refine ⟨h.b, h.l, h.r, fun c hc d hd u hu v hv => ?_⟩
  --> c : ℕ;  hc : c < nc;  d : ℕ;  hd : d < nc;  u : ℕ;  hu : u < n c;  v : ℕ;  hv : v < n d
  --> ⊢ B (ρ c u) (ρ d v) = Numerics.dl c d * A' c u v
  by_cases e : c = d
  --> e : c = d
  · subst e
    --> hd : c < nc;  hv : v < n c  ⊢ B (ρ c u) (ρ c v) = Numerics.dl c c * A' c u v
    rcases h2 c u hu v hv with e | e <;> rw [e]
    --> e : A' c u v = A c u v  ⊢ B (ρ c u) (ρ c v) = Numerics.dl c c * A c u v
    exacts [h.eq c hc c hc u hu v hv, h.symm.eq c hc c hc u hu v hv]
  --> e : ¬c = d
  · rw [h.eq c hc d hd u hu v hv]; /-> ⊢ Numerics.dl c d * A c u v = Numerics.dl c d * A' c u v -/ simp [dl_eq, e]
end
lemma bk_P3 (a : ℝ) (f g h f' g' h' : ℝ → ℝ) : BK a (P3 f g h) (P3 f' g' h') = BK a f f' * BK a g g' * BK a h h' := by
  unfold BK
  --> ⊢ ∫ (x : Space) (y : Space), Real.exp (-a * ‖x - y‖ ^ 2) * (P3 f g h x * P3 f' g' h' y) = ((∫ (x : ℝ) (y : ℝ), Real.exp (-a * ‖x - y‖ ^ 2) * (f x * f' y)) * ∫ (x : ℝ) (y : ℝ), Real.exp (-a * ‖x - y‖ ^ 2) * (g x * g' y)) * ∫ (x : ℝ) (y : ℝ), Real.exp (-a * ‖x - y‖ ^ 2) * (h x * h' y)
  rw [← int_P3]; congr 1; ext x
  --> x : Space
  --> ⊢ ∫ (y : Space), … = P3 (fun x => ∫ (y : ℝ), …) (fun x => ∫ (y : ℝ), …) (fun x => ∫ (y : ℝ), …) x
  conv_rhs => unfold P3
  --> ⊢ … = … (x.ofLp 0) * … (x.ofLp 1) * … (x.ofLp 2)
  rw [← int_P3]; congr 1; ext y
  --> y : Space
  --> ⊢ … = P3 (fun y => Real.exp (-a * ‖x.ofLp 0 - y‖ ^ 2) * (f (x.ofLp 0) * f' y)) (fun y => Real.exp (-a * ‖x.ofLp 1 - y‖ ^ 2) * (g (x.ofLp 1) * g' y)) (fun y => Real.exp (-a * ‖x.ofLp 2 - y‖ ^ 2) * (h (x.ofLp 2) * h' y)) y
  simp only [P3, nsq3, Real.norm_eq_abs, sq_abs, PiLp.sub_apply, mul_add, Real.exp_add]; ring
lemma bk_par (a : ℝ) {f g : ℝ → ℝ} {s t : ℝ} (hf : ∀ x, f (-x) = s * f x) (hg : ∀ x, g (-x) = t * g x) (h : s * t = -1) : BK a f g = 0 := by
  have : BK a f g = s * t * BK a f g := by
    unfold BK
    --> ⊢ ∫ (x : ℝ) (y : ℝ), Real.exp (-a * ‖x - y‖ ^ 2) * (f x * g y) = s * t * ∫ (x : ℝ) (y : ℝ), Real.exp (-a * ‖x - y‖ ^ 2) * (f x * g y)
    rw [← integral_const_mul, ← integral_neg_eq_self]; congr 1; ext x
    --> x : ℝ  ⊢ ∫ (y : ℝ), Real.exp (-a * ‖-x - y‖ ^ 2) * (f (-x) * g y) = s * t * ∫ (y : ℝ), …
    rw [← integral_const_mul, ← integral_neg_eq_self]; congr 1; ext y
    --> y : ℝ
    --> ⊢ Real.exp (-a * ‖-x - -y‖ ^ 2) * (f (-x) * g (-y)) = s * t * (Real.exp (-a * ‖x - y‖ ^ 2) * (f x * g y))
    rw [hf, hg, neg_sub_neg, norm_sub_rev]; /-> ⊢ Real.exp (-a * ‖x - y‖ ^ 2) * (s * f x * (t * g y)) = s * t * (Real.exp (-a * ‖x - y‖ ^ 2) * (f x * g y)) -/ ring
  rw [h] at this; /-> this : BK a f g = -1 * BK a f g -/ linarith
lemma bk_ind0 (a : ℝ) {p q r s : ℝ} (h : p ≤ q) (k : r ≤ s) : BK a (ind p q) (ind r s) = ∫ x in p..q, ∫ y in r..s, Real.exp (-a*(y-x)^2) := by
  rw [← int_ind h]; unfold BK; congr 1; ext x
  --> x : ℝ  ⊢ ∫ (y : ℝ), Real.exp (-a * ‖x - y‖ ^ 2) * (ind p q x * ind r s y) = ind p q x * …
  rw [← int_ind k, ← integral_const_mul]; congr 1; ext y
  --> y : ℝ
  --> ⊢ Real.exp (-a * ‖x - y‖ ^ 2) * (ind p q x * ind r s y) = ind p q x * (ind r s y * Real.exp (-a * (y - x) ^ 2))
  rw [norm_sub_rev, Real.norm_eq_abs, sq_abs]; /-> ⊢ Real.exp (-a * (y - x) ^ 2) * (ind p q x * ind r s y) = ind p q x * (ind r s y * Real.exp (-a * (y - x) ^ 2)) -/ ring
open Numerics in
lemma bk_ind {a : ℝ} (ha : 0 < a) {p q r s : ℝ} (h : p ≤ q) (k : r ≤ s) : BK a (ind p q) (ind r s) = gph a (q-r) - gph a (q-s) - (gph a (p-r) - gph a (p-s)) := by
  have c : Continuous (gan a) := continuous_iff_continuousAt.2 fun x => (gan_d ha x).continuousAt
  have e (x : ℝ) : ∫ y in r..s, Real.exp (-a*(y-x)^2) = gan a (x-r) - gan a (x-s) := by
    rw [intervalIntegral.integral_eq_sub_of_hasDerivAt (f := fun y => -gan a (x-y)) (fun y _ => ?_) (Continuous.intervalIntegrable (by fun_prop) _ _)]
    --> ⊢ -gan a (x - s) - -gan a (x - r) = gan a (x - r) - gan a (x - s)
    · ring
    --> y : ℝ;  x✝ : y ∈ Set.uIcc r s  ⊢ HasDerivAt (fun y => -gan a (x - y)) (Real.exp (-a * (y - x) ^ 2)) y
    · exact ((gan_d ha (x-y)).comp_const_sub x y).neg.congr_deriv (by rw [neg_neg]; congr 1; /-> ⊢ -a * (x - y) ^ 2 = -a * (y - x) ^ 2 -/ ring)
  rw [bk_ind0 a h k]; simp only [e]
  --> ⊢ ∫ (x : ℝ) in p..q, gan a (x - r) - gan a (x - s) = …
  exact intervalIntegral.integral_eq_sub_of_hasDerivAt (f := fun x => gph a (x-r) - gph a (x-s))
    (fun x _ => ((gph_d ha _).comp_sub_const x r).sub ((gph_d ha _).comp_sub_const x s)) (Continuous.intervalIntegrable (by fun_prop) _ _)
lemma stp_neg {n : ℕ} {x c : ℕ → ℝ} {σ : ℝ} (hx : ∀ k < n+1, x (n-k) = -x k) (hc : ∀ k < n, c (n-1-k) = σ * c k) (s : ℝ) : stp n x c (-s) = σ * stp n x c s := by
  unfold stp
  --> ⊢ ∑ k ∈ range n, c k * ind (x k) (x (k + 1)) (-s) = σ * ∑ k ∈ range n, c k * ind (x k) (x (k + 1)) s
  rw [← sum_range_reflect, mul_sum]
  --> ⊢ ∑ j ∈ range n, c (n - 1 - j) * ind (x (n - 1 - j)) (x (n - 1 - j + 1)) (-s) = ∑ i ∈ range n, σ * (c i * ind (x i) (x (i + 1)) s)
  refine rcon fun k hk => ?_
  --> k : ℕ;  hk : k < n
  --> ⊢ c (n - 1 - k) * ind (x (n - 1 - k)) (x (n - 1 - k + 1)) (-s) = σ * (c k * ind (x k) (x (k + 1)) s)
  rw [hc k hk, show n-1-k+1 = n-k by omega, show n-1-k = n-(k+1) by omega, hx _ (by omega), hx _ (by omega), mul_assoc]
  --> ⊢ σ * (c k * ind (-x (k + 1)) (-x k) (-s)) = σ * (c k * ind (x k) (x (k + 1)) s)
  simp [ind, Set.indicator, and_comm]
lemma bk_cfg {a : ℝ} (ha : 0 ≤ a) {f g : Space → ℝ} (hf : Rapid f) (hg : Rapid g) :
    ∫ y : Config 2, Real.exp (-a*‖y 0-y 1‖^2) * (f (y 0) * g (y 1)) = BK a f g := by
  rw [bk_eq ha hf hg]
  --> ⊢ … = ∫ (z : Space × Space), Real.exp (-a * ‖z.1 - z.2‖ ^ 2) * (f z.1 * g z.2) ∂volume.prod volume
  exact (volume_preserving_finTwoArrow Space).integral_comp' fun z => Real.exp (-a*‖z.1-z.2‖^2) * (f z.1 * g z.2)
lemma stp_ov {n : ℕ} {x : ℕ → ℝ} (hx : ∀ k l, k ≤ l → l ≤ n → x k ≤ x l) (c d : ℕ → ℝ) (s : ℝ) : stp n x c s * stp n x d s = stp n x (fun k => c k * d k) s := by
  unfold stp
  --> ⊢ (∑ k ∈ range n, c k * ind (x k) (x (k + 1)) s) * ∑ k ∈ range n, d k * ind (x k) (x (k + 1)) s = ∑ k ∈ range n, (fun k => c k * d k) k * ind (x k) (x (k + 1)) s
  rw [sum_mul]; refine rcon fun k hk => ?_
  --> k : ℕ;  hk : k < n  ⊢ c k * ind (x k) (x (k + 1)) s * … = …
  by_cases h : s ∈ Set.Ioo (x k) (x (k+1))
  --> h : s ∈ Set.Ioo (x k) (x (k + 1))
  · rw [sum_eq_single_of_mem k (mem_range.2 hk)]
    --> ⊢ c k * ind (x k) (x (k + 1)) s * (d k * ind (x k) (x (k + 1)) s) = …
    · simp [ind, Set.indicator_of_mem h]
    --> ⊢ ∀ b ∈ range n, b ≠ k → d b * ind (x b) (x (b + 1)) s = 0
    · intro l hl ne
      --> l : ℕ;  hl : l ∈ range n;  ne : l ≠ k  ⊢ d l * ind (x l) (x (l + 1)) s = 0
      have hl := mem_range.1 hl
      --> hl : l < n
      have : s ∉ Set.Ioo (x l) (x (l+1)) := fun g => by
        --> g : s ∈ Set.Ioo (x l) (x (l + 1))  ⊢ False
        rcases lt_or_gt_of_ne ne with e | e
        --> e : l < k
        · linarith [hx (l+1) k e hk.le, g.2, h.1]
        --> e : k < l
        · linarith [hx (k+1) l e hl.le, g.1, h.2]
      simp [ind, Set.indicator_of_notMem this]
  --> h : s ∉ Set.Ioo (x k) (x (k + 1))
  · simp [ind, Set.indicator_of_notMem h]
lemma stp_int {n : ℕ} {x : ℕ → ℝ} (hx : ∀ k l, k ≤ l → l ≤ n → x k ≤ x l) (c : ℕ → ℝ) : ∫ s, stp n x c s = ∑ k ∈ range n, c k * (x (k+1) - x k) := by
  unfold stp
  --> ⊢ ∫ (s : ℝ), ∑ k ∈ range n, c k * ind (x k) (x (k + 1)) s = ∑ k ∈ range n, c k * (x (k + 1) - x k)
  rw [integral_finsetSum _ fun k _ => (rapid_ind _ _).integrable.const_mul _]
  --> ⊢ ∑ i ∈ range n, ∫ (a : ℝ), c i * ind (x i) (x (i + 1)) a = ∑ k ∈ range n, c k * (x (k + 1) - x k)
  refine rcon fun k hk => ?_
  --> k : ℕ;  hk : k < n  ⊢ ∫ (a : ℝ), c k * ind (x k) (x (k + 1)) a = c k * (x (k + 1) - x k)
  have := int_ind (hx k (k+1) (by omega) hk) fun _ => 1
  --> this : ∫ (s : ℝ), ind (x k) (x (k + 1)) s * 1 = ∫ (s : ℝ) in x k..x (k + 1), 1
  simp at this
  --> this : ∫ (s : ℝ), ind (x k) (x (k + 1)) s = x (k + 1) - x k
  rw [integral_const_mul, this]
lemma baz0 {ι : Type} (s : Finset ι) {Φ : ι → Config 2 → ℝ} (hΦ : ∀ a, Rapid (Φ a)) {R w u : Config 2 → ℝ} (hR : Slow R) (hw : Weight w) (hu : Rapid u)
    (h : ∀ᵐ z, ∀ a b : ℝ, 2*a*b - R z*a^2 ≤ w z*b^2) (y : ι → ℝ) :
    2 * (∑ a ∈ s, y a * ∫ z, Φ a z * u z) - ∑ a ∈ s, ∑ b ∈ s, y a * y b * ∫ z, R z * (Φ a z * Φ b z) ≤ ∫ z, w z * u z^2 := by
  have i1 (a : ι) : Integrable fun z => y a * (Φ a z * u z) := by have := hΦ a; /-> this : Rapid (Φ a) -/ fun_prop
  have i2 (a b : ι) : Integrable fun z => y a * y b * (R z * (Φ a z * Φ b z)) := by have := hΦ a; have := hΦ b; /-> this✝ : Rapid (Φ a);  this : Rapid (Φ b) -/ fun_prop
  have i3 (a : ι) := integrable_finsetSum s fun b _ => i2 a b
  --> i3 : ∀ (a : ι), Integrable (fun a_1 => ∑ i ∈ s, y a * y i * (R a_1 * (Φ a a_1 * Φ i a_1))) volume
  have i4 := integrable_finsetSum s fun a _ => i3 a
  --> i4 : Integrable (fun a => ∑ i ∈ s, ∑ i_1 ∈ s, y i * y i_1 * (R a * (Φ i a * Φ i_1 a))) volume
  have i5 := (integrable_finsetSum s fun a _ => i1 a).const_mul 2
  --> i5 : Integrable (fun x => 2 * ∑ i ∈ s, y i * (Φ i x * u x)) volume
  refine le_trans (le_of_eq ?_) (integral_mono_ae (i5.sub i4) (by fun_prop) (h.mono fun z hz => le_trans (le_of_eq ?_) (hz (∑ a ∈ s, y a * Φ a z) (u z))))
  --> ⊢ … = ∫ (x : Config 2), ((fun x => 2 * ∑ i ∈ s, y i * (Φ i x * u x)) - fun a => ∑ i ∈ s, ∑ i_1 ∈ s, y i * y i_1 * (R a * (Φ i a * Φ i_1 a))) x
  · simp only [Pi.sub_apply]
    --> ⊢ … = ∫ (x : Config 2), 2 * ∑ i ∈ s, y i * (Φ i x * u x) - ∑ i ∈ s, ∑ i_1 ∈ s, y i * y i_1 * (R x * (Φ i x * Φ i_1 x))
    rw [integral_sub i5 i4, integral_const_mul, integral_finsetSum s fun a _ => i1 a, integral_finsetSum s fun a _ => i3 a]
    --> ⊢ … = (2 * ∑ i ∈ s, ∫ (a : Config 2), y i * (Φ i a * u a)) - ∑ i ∈ s, ∫ (a : Config 2), ∑ i_1 ∈ s, y i * y i_1 * (R a * (Φ i a * Φ i_1 a))
    simp only [integral_finsetSum s fun b _ => i2 _ b, integral_const_mul]
  --> z : Config 2;  hz : ∀ (a b : ℝ), 2 * a * b - R z * a ^ 2 ≤ w z * b ^ 2
  --> ⊢ ((fun x => 2 * ∑ i ∈ s, y i * (Φ i x * u x)) - fun a => ∑ i ∈ s, ∑ i_1 ∈ s, y i * y i_1 * (R a * (Φ i a * Φ i_1 a))) z = (2 * ∑ a ∈ s, y a * Φ a z) * u z - R z * (∑ a ∈ s, y a * Φ a z) ^ 2
  · simp only [Pi.sub_apply]
    --> ⊢ 2 * ∑ i ∈ s, y i * (Φ i z * u z) - ∑ i ∈ s, ∑ i_1 ∈ s, y i * y i_1 * (R z * (Φ i z * Φ i_1 z)) = …
    rw [sq, sum_mul_sum]; simp only [mul_sum, sum_mul]; /-> ⊢ ∑ i ∈ s, 2 * (y i * (Φ i z * u z)) - … = ∑ i ∈ s, 2 * (y i * Φ i z) * u z - ∑ x ∈ s, ∑ i ∈ s, R z * (y x * Φ x z * (y i * Φ i z)) -/ congr 1 <;> sring
end
end BN
end

-- Module Qu
section
class QD where
  nm : ℕ
  nc : ℕ
  M : ℕ
  N : ℕ → ℕ
  n : ℕ → ℕ → ℕ
  da : ℕ → ℕ → ℕ → ℕ
  db : ℕ → ℕ → ℕ → ℕ
  ps : ℕ → ℕ → ℕ → ℕ
  cl : ℕ → ℕ → ℕ
  C : ℕ → ℕ → ℝ
  st : ℕ → ℕ
  ln : ℕ → ℕ
  S : ℕ → ℕ → ℕ → ℕ → ℝ
namespace QD
variable [QD]
noncomputable def fd (K : ℕ) (u : ℕ) (v : ℕ) : ℕ := ((if (u ≤ v) then (if (((2 : ℕ) * (v - u)) ≤ K) then (v - u) else (K - (v - u))) else (if (((2 : ℕ) * (u - v)) ≤ K) then (u - v) else (K - (u - v)))))
noncomputable def fv (K : ℕ) (u : ℕ) (v : ℕ) : ℕ := ((if (u ≤ v) then (if (((2 : ℕ) * (v - u)) ≤ K) then u else v) else (if (((2 : ℕ) * (u - v)) ≤ K) then v else u)))
noncomputable def fw (K : ℕ) (v : ℕ) (d : ℕ) : ℕ := ((if ((v + d) < K) then (v + d) else ((v + d) - K)))
noncomputable def T (c : ℕ) (v : ℕ) (d : ℕ) (m : ℕ) : ℝ := ((if ((v < (QD.n (0 : ℕ) c)) ∧ (((2 : ℕ) * d) ≤ (QD.n (0 : ℕ) c))) then (QD.S c v (QD.fw (QD.n (0 : ℕ) c) v d) m) else ((0 : ℝ))))
noncomputable def A0 (K : ℕ) (c : ℕ) (u : ℕ) (v : ℕ) (m : ℕ) : ℝ := ((QD.T c (QD.fv K u v) (QD.fd K u v) m))
noncomputable def s1 (K : ℕ) (c : ℕ) (i : ℕ) (q : ℕ) (o : ℕ) (u : ℕ) (m : ℕ) : ℝ := ((∑ k ∈ Finset.range (QD.ln q), ((QD.C q k) * (QD.A0 K c (QD.ps (0 : ℕ) i (o + k)) u m))))
noncomputable def A1 (c : ℕ) (u : ℕ) (w : ℕ) (m : ℕ) : ℝ := ((if ((w < (QD.n (1 : ℕ) c)) ∧ (u < (QD.n (0 : ℕ) c))) then (QD.s1 (QD.n (0 : ℕ) c) c (QD.da (1 : ℕ) c w) (QD.db (1 : ℕ) c w) (QD.st (QD.db (1 : ℕ) c w)) u m) else ((0 : ℝ))))
noncomputable def s2 (c : ℕ) (p : ℕ) (q : ℕ) (o : ℕ) (u : ℕ) (m : ℕ) : ℝ := ((∑ k ∈ Finset.range (QD.ln p), ((QD.C p k) * (QD.A1 c u (QD.ps (1 : ℕ) (o + k) q) m))))
noncomputable def A2 (c : ℕ) (u : ℕ) (w : ℕ) (m : ℕ) : ℝ := ((if ((w < (QD.n (2 : ℕ) c)) ∧ (u < (QD.n (0 : ℕ) c))) then (QD.s2 c (QD.da (2 : ℕ) c w) (QD.db (2 : ℕ) c w) (QD.st (QD.da (2 : ℕ) c w)) u m) else ((0 : ℝ))))
noncomputable def s3 (c : ℕ) (i : ℕ) (q : ℕ) (o : ℕ) (u : ℕ) (m : ℕ) : ℝ := ((∑ k ∈ Finset.range (QD.ln q), ((QD.C q k) * (QD.A2 c (QD.ps (0 : ℕ) i (o + k)) u m))))
noncomputable def A3 (c : ℕ) (u : ℕ) (w : ℕ) (m : ℕ) : ℝ := ((if ((w < (QD.n (1 : ℕ) c)) ∧ (u < (QD.n (2 : ℕ) c))) then (QD.s3 c (QD.da (1 : ℕ) c w) (QD.db (1 : ℕ) c w) (QD.st (QD.db (1 : ℕ) c w)) u m) else ((0 : ℝ))))
noncomputable def s4 (c : ℕ) (p : ℕ) (q : ℕ) (o : ℕ) (u : ℕ) (m : ℕ) : ℝ := ((∑ k ∈ Finset.range (QD.ln p), ((QD.C p k) * (QD.A3 c u (QD.ps (1 : ℕ) (o + k) q) m))))
noncomputable def s5 (c : ℕ) (u : ℕ) (w : ℕ) (m : ℕ) : ℝ := ((QD.s4 c (QD.da (2 : ℕ) c w) (QD.db (2 : ℕ) c w) (QD.st (QD.da (2 : ℕ) c w)) u m))
noncomputable def A4 (c : ℕ) (v : ℕ) (d : ℕ) (m : ℕ) : ℝ := ((if ((v < (QD.n (2 : ℕ) c)) ∧ (((2 : ℕ) * d) ≤ (QD.n (2 : ℕ) c))) then (QD.s5 c v (QD.fw (QD.n (2 : ℕ) c) v d) m) else ((0 : ℝ))))
noncomputable def A5 (K : ℕ) (c : ℕ) (u : ℕ) (v : ℕ) (m : ℕ) : ℝ := ((QD.A4 c (QD.fv K u v) (QD.fd K u v) m))
noncomputable def O (c : ℕ) (u : ℕ) (v : ℕ) (m : ℕ) : ℝ := ((QD.A5 (QD.n (2 : ℕ) c) c u v m))
noncomputable def i1 (c : ℕ) (w : ℕ) (k : ℕ) : ℕ := ((QD.ps (0 : ℕ) (QD.da (1 : ℕ) c w) ((QD.st (QD.db (1 : ℕ) c w)) + k)))
noncomputable def i2 (c : ℕ) (w : ℕ) (k : ℕ) : ℕ := ((QD.ps (1 : ℕ) ((QD.st (QD.da (2 : ℕ) c w)) + k) (QD.db (2 : ℕ) c w)))
def OK : Prop :=
  (∀ c : ℕ, c < (QD.nc) → (∀ w : ℕ, w < (QD.n (1 : ℕ) c) → (∀ k : ℕ, k < (QD.ln (QD.db (1 : ℕ) c w)) → (((QD.i1 c w k) < (QD.n (0 : ℕ) c)) ∧ ((((QD.da (0 : ℕ) c (QD.i1 c w k)) = (QD.da (1 : ℕ) c w)) ∧ ((QD.db (0 : ℕ) c (QD.i1 c w k)) = ((QD.st (QD.db (1 : ℕ) c w)) + k))) ∨ (((QD.db (0 : ℕ) c (QD.i1 c w k)) = (QD.da (1 : ℕ) c w)) ∧ ((QD.da (0 : ℕ) c (QD.i1 c w k)) = ((QD.st (QD.db (1 : ℕ) c w)) + k)))))))) ∧
  (∀ c : ℕ, c < (QD.nc) → (∀ w : ℕ, w < (QD.n (2 : ℕ) c) → (∀ k : ℕ, k < (QD.ln (QD.da (2 : ℕ) c w)) → (((QD.i2 c w k) < (QD.n (1 : ℕ) c)) ∧ (((QD.da (1 : ℕ) c (QD.i2 c w k)) = ((QD.st (QD.da (2 : ℕ) c w)) + k)) ∧ ((QD.db (1 : ℕ) c (QD.i2 c w k)) = (QD.db (2 : ℕ) c w))))))) ∧
  (∀ p : ℕ, p < (QD.M) → (∀ q : ℕ, q < (QD.M) → (((QD.cl p q) < (QD.nc)) ∧ (((QD.ps (2 : ℕ) p q) < (QD.n (2 : ℕ) (QD.cl p q))) ∧ ((((QD.da (2 : ℕ) (QD.cl p q) (QD.ps (2 : ℕ) p q)) = p) ∧ ((QD.db (2 : ℕ) (QD.cl p q) (QD.ps (2 : ℕ) p q)) = q)) ∨ (((QD.db (2 : ℕ) (QD.cl p q) (QD.ps (2 : ℕ) p q)) = p) ∧ ((QD.da (2 : ℕ) (QD.cl p q) (QD.ps (2 : ℕ) p q)) = q))))))) ∧
  True
end QD
namespace QD
open Finset QM BN
variable [QD]
noncomputable section
variable {E : Type} [NormedAddCommGroup E] [NormedSpace ℝ E] [FiniteDimensional ℝ E] [MeasureSpace E] [BorelSpace E] [(volume : Measure E).IsAddHaarMeasure]
def ph (f : ℕ → E → ℝ) (p : ℕ) (s : E) : ℝ := ∑ k ∈ range (ln p), C p k * f (st p + k) s
lemma ph_r {f : ℕ → E → ℝ} (hf : ∀ i, Rapid (f i)) (p : ℕ) : Rapid (ph f p) := rapid_lin _ _ fun _ => hf _
def rr (t : ℕ) (f g : ℕ → E → ℝ) (c v : ℕ) (s : E) : ℝ := f (da t c v) s * g (db t c v) s
lemma fold {K u v : ℕ} (hu : u < K) (hv : v < K) (A : ℕ → ℕ → ℝ) (z : ℝ) :
    (if fv K u v < K ∧ 2 * fd K u v ≤ K then A (fv K u v) (fw K (fv K u v) (fd K u v)) else z) = A u v ∨
    (if fv K u v < K ∧ 2 * fd K u v ≤ K then A (fv K u v) (fw K (fv K u v) (fd K u v)) else z) = A v u := by
  have h1 : fv K u v < K ∧ 2 * fd K u v ≤ K := by unfold fv fd; /-> ⊢ (if u ≤ v then if 2 * (v - u) ≤ K then u else v else if 2 * (u - v) ≤ K then v else u) < K ∧ (2 * if u ≤ v then if 2 * (v - u) ≤ K then v - u else K - (v - u) else if 2 * (u - v) ≤ K then u - v else K - (u - v)) ≤ K -/ split_ifs <;> omega
  have h2 : (fv K u v = u ∧ fw K (fv K u v) (fd K u v) = v) ∨ (fv K u v = v ∧ fw K (fv K u v) (fd K u v) = u) := by
    unfold fw fv fd; split_ifs <;> omega
  rw [if_pos h1]
  --> ⊢ A (fv K u v) (fw K (fv K u v) (fd K u v)) = A u v ∨ A (fv K u v) (fw K (fv K u v) (fd K u v)) = A v u
  rcases h2 with h | h <;> rw [h.2, h.1] <;> simp
theorem quart (H : OK) {f : ℕ → E → ℝ} (hf : ∀ i, Rapid (f i)) {B : (E → ℝ) → (E → ℝ) → ℝ} (m : ℕ)
    (h : RelB B nc (rr 0 f f) (n 0) (rr 0 f f) (n 0) fun c u v => S c u v m) :
    ∀ p < M, ∀ q < M, ∀ r < M, ∀ s < M, B (fun x => ph f p x * ph f q x) (fun x => ph f r x * ph f s x) = Numerics.dl (cl p q) (cl r s) * O (cl p q) (ps 2 p q) (ps 2 r s) m := by
  have r1 (c u : ℕ) : Rapid (rr 1 f (ph f) c u) := (hf _).mul_slow (ph_r hf _).slow
  have r2 (c u : ℕ) : Rapid (rr 2 (ph f) (ph f) c u) := (ph_r hf _).mul_slow (ph_r hf _).slow
  have e1 : ∀ c < nc, ∀ w < n 1 c, (∀ k < ln (db 1 c w), i1 c w k < n 0 c) ∧ rr 1 f (ph f) c w = fun s => ∑ k ∈ range (ln (db 1 c w)), C (db 1 c w) k * rr 0 f f c (i1 c w k) s := by
    refine fun c hc w hw => ⟨fun k hk => (H.1 c hc w hw k hk).1, funext fun s => ?_⟩
    --> c : ℕ;  hc : c < nc;  w : ℕ;  hw : w < n 1 c;  s : E
    --> ⊢ rr 1 f (ph f) c w s = ∑ k ∈ range (ln (db 1 c w)), C (db 1 c w) k * rr 0 f f c (i1 c w k) s
    simp only [rr, ph, mul_sum]
    --> ⊢ ∑ i ∈ range (ln (db 1 c w)), f (da 1 c w) s * (C (db 1 c w) i * f (st (db 1 c w) + i) s) = ∑ k ∈ range (ln (db 1 c w)), C (db 1 c w) k * (f (da 0 c (i1 c w k)) s * f (db 0 c (i1 c w k)) s)
    refine rcon fun k hk => ?_
    --> k : ℕ;  hk : k < ln (db 1 c w)  ⊢ f (da 1 c w) s * (C (db 1 c w) k * f (st (db 1 c w) + k) s) = …
    rcases (H.1 c hc w hw k hk).2 with e | e <;> rw [e.1, e.2] <;> ring
  have e2 : ∀ c < nc, ∀ w < n 2 c, (∀ k < ln (da 2 c w), i2 c w k < n 1 c) ∧ rr 2 (ph f) (ph f) c w = fun s => ∑ k ∈ range (ln (da 2 c w)), C (da 2 c w) k * rr 1 f (ph f) c (i2 c w k) s := by
    refine fun c hc w hw => ⟨fun k hk => (H.2.1 c hc w hw k hk).1, funext fun s => ?_⟩
    --> c : ℕ;  hc : c < nc;  w : ℕ;  hw : w < n 2 c;  s : E
    --> ⊢ rr 2 (ph f) (ph f) c w s = ∑ k ∈ range (ln (da 2 c w)), C (da 2 c w) k * rr 1 f (ph f) c (i2 c w k) s
    simp only [rr]; rw [ph, sum_mul]
    --> ⊢ ∑ i ∈ range (ln (da 2 c w)), C (da 2 c w) i * f (st (da 2 c w) + i) s * ph f (db 2 c w) s = ∑ k ∈ range (ln (da 2 c w)), C (da 2 c w) k * (f (da 1 c (i2 c w k)) s * ph f (db 1 c (i2 c w k)) s)
    refine rcon fun k hk => ?_
    --> k : ℕ;  hk : k < ln (da 2 c w)  ⊢ C (da 2 c w) k * f (st (da 2 c w) + k) s * ph f (db 2 c w) s = …
    have e := (H.2.1 c hc w hw k hk).2
    --> e : da 1 c (i2 c w k) = st (da 2 c w) + k ∧ db 1 c (i2 c w k) = db 2 c w
    rw [e.1, e.2]; /-> ⊢ … = C (da 2 c w) k * (f (st (da 2 c w) + k) s * ph f (db 2 c w) s) -/ ring
  have a0 := h.fold (A' := fun c u v => A0 (n 0 c) c u v m) fun c u hu v hv => fold hu hv (fun u v => S c u v m) _
  --> a0 : RelB B nc (rr 0 f f) (n 0) (rr 0 f f) (n 0) fun c u v => A0 (n 0 c) c u v m
  have a1 := a0.step (A' := fun c w u => A1 c u w m) _ _ _ r1 e1 fun c w hw v hv => if_pos ⟨hw, hv⟩
  --> a1 : RelB B nc (rr 1 f (ph f)) (n 1) (rr 0 f f) (n 0) fun c w u => A1 c u w m
  have a2 := a1.step (A' := fun c w u => A2 c u w m) _ _ _ r2 e2 fun c w hw v hv => if_pos ⟨hw, hv⟩
  --> a2 : RelB B nc (rr 2 (ph f) (ph f)) (n 2) (rr 0 f f) (n 0) fun c w u => A2 c u w m
  have a3 := a2.symm.step (A' := fun c w u => A3 c u w m) _ _ _ r1 e1 fun c w hw v hv => if_pos ⟨hw, hv⟩
  --> a3 : RelB B nc (rr 1 f (ph f)) (n 1) (rr 2 (ph f) (ph f)) (n 2) fun c w u => A3 c u w m
  have a4 := a3.step (A' := fun c w u => s5 c u w m) _ _ _ r2 e2 fun c w hw v hv => rfl
  --> a4 : RelB B nc (rr 2 (ph f) (ph f)) (n 2) (rr 2 (ph f) (ph f)) (n 2) fun c w u => s5 c u w m
  have a5 := a4.symm.fold (A' := fun c u v => O c u v m) fun c u hu v hv => fold hu hv (fun u v => s5 c u v m) _
  --> a5 : RelB B nc (rr 2 (ph f) (ph f)) (n 2) (rr 2 (ph f) (ph f)) (n 2) fun c u v => O c u v m
  have e3 : ∀ p < M, ∀ q < M, (fun x => ph f p x * ph f q x) = rr 2 (ph f) (ph f) (cl p q) (ps 2 p q) := by
    intro p hp q hq; ext x; unfold rr
    --> p : ℕ;  hp : p < M;  q : ℕ;  hq : q < M;  x : E
    --> ⊢ ph f p x * ph f q x = ph f (da 2 (cl p q) (ps 2 p q)) x * ph f (db 2 (cl p q) (ps 2 p q)) x
    rcases (H.2.2.1 p hp q hq).2.2 with e | e <;> rw [e.1, e.2]
    --> e : db 2 (cl p q) (ps 2 p q) = p ∧ da 2 (cl p q) (ps 2 p q) = q
    --> ⊢ ph f p x * ph f q x = ph f q x * ph f p x
    ring
  intro p hp q hq r hr s hs
  --> p : ℕ;  hp : p < M;  q : ℕ;  hq : q < M;  r : ℕ;  hr : r < M;  s : ℕ;  hs : s < M
  rw [e3 p hp q hq, e3 r hr s hs]
  --> ⊢ B (rr 2 (ph f) (ph f) (cl p q) (ps 2 p q)) (rr 2 (ph f) (ph f) (cl r s) (ps 2 r s)) = …
  exact a5.eq _ (H.2.2.1 p hp q hq).1 _ (H.2.2.1 r hr s hs).1 _ (H.2.2.1 p hp q hq).2.1 _ (H.2.2.1 r hr s hs).2.1
lemma ph_ov {f : ℕ → E → ℝ} (hf : ∀ i, Rapid (f i)) (p q : ℕ) : ∫ s, ph f p s * ph f q s =
    ∑ k ∈ range (ln p), ∑ l ∈ range (ln q), C p k * C q l * ∫ s, f (st p + k) s * f (st q + l) s := by
  have i (k l : ℕ) : Integrable fun s => C p k * C q l * (f (st p + k) s * f (st q + l) s) := ((hf _).mul_slow (hf _).slow).integrable.const_mul _
  simp only [← integral_const_mul, ← integral_finsetSum _ fun l _ => i _ l]
  --> ⊢ ∫ (s : E), ph f p s * ph f q s = ∑ x ∈ range (ln p), ∫ (a : E), ∑ i ∈ range (ln q), C p x * C q i * (f (st p + x) a * f (st q + i) a)
  rw [← integral_finsetSum _ fun k _ => integrable_finsetSum _ fun l _ => i k l]
  --> ⊢ ∫ (s : E), ph f p s * ph f q s = ∫ (a : E), ∑ i ∈ range (ln p), ∑ i_1 ∈ range (ln q), C p i * C q i_1 * (f (st p + i) a * f (st q + i_1) a)
  congr 1; ext s; unfold ph; rw [sum_mul_sum]; /-> s : E  ⊢ ∑ i ∈ range (ln p), ∑ j ∈ range (ln q), C p i * f (st p + i) s * (C q j * f (st q + j) s) = ∑ i ∈ range (ln p), ∑ i_1 ∈ range (ln q), C p i * C q i_1 * (f (st p + i) s * f (st q + i_1) s) -/ sring
end
end QD
end

-- Module Er
section
class ED where
  n : ℕ
  ne : ℕ
  x : ℕ → ℝ
  e : ℕ → ℕ → ℝ
  nm : ℕ
  ra : ℕ → ℝ
  nc : ℕ
  N : ℕ
  n0 : ℕ → ℕ
  da : ℕ → ℕ → ℕ
  db : ℕ → ℕ → ℕ
  sg : ℕ → ℝ
namespace ED
variable [ED]
noncomputable def gp (m : ℕ) (k : ℕ) (l : ℕ) : ℝ := ((if (((0 : ℕ) < m) ∧ (l ≤ (k + (1 : ℕ)))) then (Numerics.gph (ED.ra m) ((ED.x k) - (ED.x l))) else ((0 : ℝ))))
noncomputable def K0 (m : ℕ) (k : ℕ) (l : ℕ) : ℝ := ((if ((0 : ℕ) < m) then (((ED.gp m (k + (1 : ℕ)) l) - (ED.gp m (k + (1 : ℕ)) (l + (1 : ℕ)))) - ((ED.gp m k l) - (ED.gp m k (l + (1 : ℕ))))) else (((ED.x (k + (1 : ℕ))) - (ED.x k)) * ((ED.x (l + (1 : ℕ))) - (ED.x l)))))
noncomputable def K (m : ℕ) (k : ℕ) (l : ℕ) : ℝ := ((if (l ≤ k) then (ED.K0 m k l) else (ED.K0 m l k)))
noncomputable def ro (c : ℕ) (v : ℕ) (k : ℕ) : ℝ := (((ED.e k (ED.da c v)) * (ED.e k (ED.db c v))))
noncomputable def KR (m : ℕ) (c : ℕ) (v : ℕ) (k : ℕ) : ℝ := ((if (v < (ED.n0 c)) then (∑ l ∈ Finset.range (ED.n), ((ED.ro c v l) * (ED.K m k l))) else ((0 : ℝ))))
noncomputable def S (c : ℕ) (u : ℕ) (v : ℕ) (m : ℕ) : ℝ := ((∑ k ∈ Finset.range (ED.n), ((ED.ro c v k) * (ED.KR m c u k))))
noncomputable def ov (a : ℕ) (b : ℕ) : ℝ := ((∑ k ∈ Finset.range (ED.n), (((ED.e k a) * (ED.e k b)) * ((ED.x (k + (1 : ℕ))) - (ED.x k)))))
def OK : Prop :=
  (((ED.ra (0 : ℕ)) = (0 : ℝ)) ∧ (∀ m : ℕ, m < (ED.nm) → ((m = (0 : ℕ)) ∨ ((0 : ℝ) < (ED.ra m))))) ∧
  (((ED.nc) = (1 : ℕ)) ∨ (((ED.nc) = (2 : ℕ)) ∧ ((∀ k : ℕ, k < ((ED.n) + (1 : ℕ)) → ((ED.x ((ED.n) - k)) = (-(ED.x k)))) ∧ ((∀ a : ℕ, a < (ED.ne) → (∀ k : ℕ, k < (ED.n) → ((ED.e (((ED.n) - (1 : ℕ)) - k) a) = ((ED.sg a) * (ED.e k a))))) ∧ (∀ c : ℕ, c < (ED.nc) → (∀ v : ℕ, v < (ED.n0 c) → (((ED.da c v) < (ED.ne)) ∧ (((ED.db c v) < (ED.ne)) ∧ (((ED.sg (ED.da c v)) * (ED.sg (ED.db c v))) = ((1 : ℝ) - ((2 : ℝ) * ((Nat.cast c : ℝ))))))))))))) ∧
  True
end ED
namespace ED
open Finset QM BN
variable [ED]
noncomputable section
def EF (a : ℕ) : ℝ → ℝ := stp n x (e · a)
lemma ra0 (H : OK) {m : ℕ} (hm : m < nm) : 0 ≤ ra m := by
  rcases H.1.2 m hm with h | h
  --> h : m = 0
  · rw [h, H.1.1]
  --> h : 0 < ra m
  · exact h.le
lemma ov_eq (hx : ∀ k l, k ≤ l → l ≤ n → x k ≤ x l) (a b : ℕ) : ∫ s, EF a s * EF b s = ov a b := by
  simp only [EF, stp_ov hx, stp_int hx]; /-> ⊢ ∑ k ∈ range n, e k a * e k b * (x (k + 1) - x k) = ov a b -/ rfl
theorem er (H : OK) (hx : ∀ k l, k ≤ l → l ≤ n → x k ≤ x l) {m : ℕ} (hm : m < nm) :
    RelB (BK (ra m)) nc (fun c v s => EF (da c v) s * EF (db c v) s) n0 (fun c v s => EF (da c v) s * EF (db c v) s) n0 fun c u v => S c u v m := by
  have b := bil_BK (E := ℝ) (ra0 H hm)
  --> b : Bil (BK (ra m))
  have r (c v : ℕ) : Rapid fun s => EF (da c v) s * EF (db c v) s := (rapid_stp _ _ _).mul_slow (rapid_stp _ _ _).slow
  refine ⟨b, r, r, fun c hc d hd u hu v hv => ?_⟩
  --> c : ℕ;  hc : c < nc;  d : ℕ;  hd : d < nc;  u : ℕ;  hu : u < n0 c;  v : ℕ;  hv : v < n0 d
  --> ⊢ (BK (ra m) (fun s => EF (da c u) s * EF (db c u) s) fun s => EF (da d v) s * EF (db d v) s) = Numerics.dl c d * S c u v m
  by_cases h : c = d
  --> h : c = d
  · subst h
    --> hd : c < nc;  hv : v < n0 c
    --> ⊢ (BK (ra m) … fun s => EF (da c v) s * EF (db c v) s) = Numerics.dl c c * S c u v m
    have k0 : ∀ k < n, ∀ l ≤ k, BK (ra m) (ind (x k) (x (k+1))) (ind (x l) (x (l+1))) = K0 m k l := by
      intro k hk l hl
      --> k : ℕ;  hk : k < n;  l : ℕ;  hl : l ≤ k
      have h1 := hx k (k+1) (by omega) hk
      --> h1 : x k ≤ x (k + 1)
      have h2 := hx l (l+1) (by omega) (by omega)
      --> h2 : x l ≤ x (l + 1)
      unfold K0; split_ifs with h
      --> h : 0 < m  ⊢ … = gp m (k + 1) l - gp m (k + 1) (l + 1) - (gp m k l - gp m k (l + 1))
      · rw [bk_ind ((H.1.2 m hm).resolve_left (by omega)) h1 h2]
        --> ⊢ Numerics.gph (ra m) (x (k + 1) - x l) - Numerics.gph (ra m) (x (k + 1) - x (l + 1)) - (Numerics.gph (ra m) (x k - x l) - Numerics.gph (ra m) (x k - x (l + 1))) = …
        unfold gp; /-> ⊢ … = ((if 0 < m ∧ l ≤ k + 1 + 1 then Numerics.gph (ra m) (x (k + 1) - x l) else 0) - if 0 < m ∧ l + 1 ≤ k + 1 + 1 then Numerics.gph (ra m) (x (k + 1) - x (l + 1)) else 0) - ((if 0 < m ∧ l ≤ k + 1 then Numerics.gph (ra m) (x k - x l) else 0) - if 0 < m ∧ l + 1 ≤ k + 1 then Numerics.gph (ra m) (x k - x (l + 1)) else 0) -/ rw [if_pos (by omega), if_pos (by omega), if_pos (by omega), if_pos (by omega)]
      --> h : ¬0 < m
      --> ⊢ BK (ra m) (ind (x k) (x (k + 1))) (ind (x l) (x (l + 1))) = (x (k + 1) - x k) * (x (l + 1) - x l)
      · rw [bk_ind0 _ h1 h2, show m = 0 by omega, H.1.1]; simp; /-> ⊢ (x (k + 1) - x k) * x (l + 1) - (x (k + 1) - x k) * x l = (x (k + 1) - x k) * (x (l + 1) - x l) -/ try ring
    have k1 : ∀ k < n, ∀ l < n, BK (ra m) (ind (x l) (x (l+1))) (ind (x k) (x (k+1))) = K m k l := by
      intro k hk l hl
      --> k : ℕ;  hk : k < n;  l : ℕ;  hl : l < n
      unfold K; split_ifs with h
      --> h : l ≤ k  ⊢ BK (ra m) (ind (x l) (x (l + 1))) (ind (x k) (x (k + 1))) = K0 m k l
      · rw [b.sym _ _ (rapid_ind _ _) (rapid_ind _ _), k0 k hk l h]
      --> h : ¬l ≤ k  ⊢ BK (ra m) (ind (x l) (x (l + 1))) (ind (x k) (x (k + 1))) = K0 m l k
      · exact k0 l hl k (by omega)
    rw [b.sym _ _ (r _ _) (r _ _)]
    --> ⊢ (BK (ra m) (fun s => EF (da c v) s * EF (db c v) s) fun s => EF (da c u) s * EF (db c u) s) = Numerics.dl c c * S c u v m
    simp only [EF, stp_ov hx, dl_eq, if_true, one_mul]
    --> ⊢ (BK (ra m) (fun s => stp n x (fun k => e k (da c v) * e k (db c v)) s) fun s => stp n x (fun k => e k (da c u) * e k (db c u)) s) = S c u v m
    refine (b.lin _ _ _ _ (fun _ => rapid_ind _ _) (rapid_stp _ _ _)).trans (rcon fun k hk => ?_)
    --> k : ℕ;  hk : k < n
    --> ⊢ e k (da c v) * e k (db c v) * BK (ra m) (ind (x k) (x (k + 1))) (stp n x fun k => e k (da c u) * e k (db c u)) = ro c v k * KR m c u k
    rw [b.sym _ _ (rapid_ind _ _) (rapid_stp _ _ _), KR, if_pos hu]; congr 1
    --> ⊢ BK (ra m) … (ind (x k) (x (k + 1))) = ∑ l ∈ range n, ro c u l * K m k l
    refine (b.lin _ _ _ _ (fun _ => rapid_ind _ _) (rapid_ind _ _)).trans (rcon fun l hl => ?_)
    --> l : ℕ;  hl : l < n
    --> ⊢ e l (da c u) * e l (db c u) * BK (ra m) (ind (x l) (x (l + 1))) (ind (x k) (x (k + 1))) = ro c u l * K m k l
    rw [k1 k hk l hl]; /-> ⊢ e l (da c u) * e l (db c u) * K m k l = ro c u l * K m k l -/ rfl
  --> h : ¬c = d
  · obtain ⟨h2, h3, h4, h5⟩ := H.2.1.resolve_left (by omega)
    --> h2 : nc = 2;  h3 : ∀ k < n + 1, x (n - k) = -x k
    --> h4 : ∀ a < ne, ∀ k < n, e (n - 1 - k) a = sg a * e k a
    --> h5 : ∀ c < nc, ∀ v < n0 c, da c v < ne ∧ db c v < ne ∧ sg (da c v) * sg (db c v) = 1 - 2 * ↑c
    have p : ∀ c < nc, ∀ v < n0 c, ∀ s, EF (da c v) (-s) * EF (db c v) (-s) = (1-2*(c:ℝ)) * (EF (da c v) s * EF (db c v) s) := by
      intro c hc v hv s
      --> hc✝ : c✝ < nc;  hu : u < n0 c✝;  hv✝ : v✝ < n0 d;  h : ¬c✝ = d;  hv : v < n0 c;  s : ℝ
      obtain ⟨a1, a2, a3⟩ := h5 c hc v hv
      --> a1 : da c v < ne;  a2 : db c v < ne;  a3 : sg (da c v) * sg (db c v) = 1 - 2 * ↑c
      unfold EF
      --> ⊢ stp n x (fun x => e x (da c v)) (-s) * stp n x (fun x => e x (db c v)) (-s) = (1 - 2 * ↑c) * (stp n x (fun x => e x (da c v)) s * stp n x (fun x => e x (db c v)) s)
      rw [stp_neg h3 (h4 _ a1), stp_neg h3 (h4 _ a2), ← a3]; /-> ⊢ sg (da c v) * stp n x (fun x => e x (da c v)) s * (sg (db c v) * stp n x (fun x => e x (db c v)) s) = sg (da c v) * sg (db c v) * … -/ ring
    rw [dl_eq, if_neg h, zero_mul]
    --> ⊢ (BK (ra m) (fun s => EF (da c u) s * EF (db c u) s) fun s => EF (da d v) s * EF (db d v) s) = 0
    refine bk_par _ (p c hc u hu) (p d hd v hv) ?_
    --> ⊢ (1 - 2 * ↑c) * (1 - 2 * ↑d) = -1
    obtain ⟨rfl, rfl⟩ | ⟨rfl, rfl⟩ : (c = 0 ∧ d = 1) ∨ (c = 1 ∧ d = 0) := by omega
    --> ⊢ (1 - 2 * ↑0) * (1 - 2 * ↑1) = -1
    all_goals norm_num
end
end ED
end

-- Module Et
section
class TD where
  nm : ℕ
  rc : ℕ → ℝ
  n0 : ℕ → ℕ
  da : ℕ → ℕ → ℕ
  db : ℕ → ℕ → ℕ
  ix : ℕ → ℕ
  iy : ℕ → ℕ
  iz : ℕ → ℕ
  mx : ℕ
  my : ℕ
  mz : ℕ
  cx : ℕ → ℕ → ℕ
  cy : ℕ → ℕ → ℕ
  cz : ℕ → ℕ → ℕ
  px : ℕ → ℕ → ℕ
  py : ℕ → ℕ → ℕ
  pz : ℕ → ℕ → ℕ
  Ox : ℕ → ℕ → ℕ → ℕ → ℝ
  Oy : ℕ → ℕ → ℕ → ℕ → ℝ
  Oz : ℕ → ℕ → ℕ → ℕ → ℝ
namespace TD
variable [TD]
noncomputable def s1 (c : ℕ) (d : ℕ) (u1 : ℕ) (v1 : ℕ) (u2 : ℕ) (v2 : ℕ) (u3 : ℕ) (v3 : ℕ) : ℝ := ((∑ m ∈ Finset.range (TD.nm), ((TD.rc m) * (((TD.Ox c u1 v1 m) * (TD.Oy d u2 v2 m)) * (TD.Oz (0 : ℕ) u3 v3 m)))))
noncomputable def s2 (c : ℕ) (i : ℕ) (j : ℕ) (k : ℕ) (l : ℕ) : ℝ := ((TD.s1 (c / (2 : ℕ)) (c % (2 : ℕ)) (TD.px (TD.ix i) (TD.ix j)) (TD.px (TD.ix k) (TD.ix l)) (TD.py (TD.iy i) (TD.iy j)) (TD.py (TD.iy k) (TD.iy l)) (TD.pz (TD.iz i) (TD.iz j)) (TD.pz (TD.iz k) (TD.iz l))))
noncomputable def S (c : ℕ) (u : ℕ) (v : ℕ) : ℝ := ((TD.s2 c (TD.da c u) (TD.db c u) (TD.da c v) (TD.db c v)))
def OK : Prop :=
  (∀ c : ℕ, c < (4 : ℕ) → (∀ u : ℕ, u < (TD.n0 c) → (((TD.ix (TD.da c u)) < (TD.mx)) ∧ (((TD.ix (TD.db c u)) < (TD.mx)) ∧ (((TD.iy (TD.da c u)) < (TD.my)) ∧ (((TD.iy (TD.db c u)) < (TD.my)) ∧ (((TD.iz (TD.da c u)) < (TD.mz)) ∧ (((TD.iz (TD.db c u)) < (TD.mz)) ∧ (((TD.cx (TD.ix (TD.da c u)) (TD.ix (TD.db c u))) = (c / (2 : ℕ))) ∧ (((TD.cy (TD.iy (TD.da c u)) (TD.iy (TD.db c u))) = (c % (2 : ℕ))) ∧ ((TD.cz (TD.iz (TD.da c u)) (TD.iz (TD.db c u))) = (0 : ℕ)))))))))))) ∧
  True
end TD
namespace TD
open Finset QM BN
noncomputable section
def Is1 (nm : ℕ) (ra : ℕ → ℝ) (F : ℕ → ℝ → ℝ) (M : ℕ) (cl ps : ℕ → ℕ → ℕ) (O : ℕ → ℕ → ℕ → ℕ → ℝ) : Prop :=
  ∀ m < nm, ∀ p < M, ∀ q < M, ∀ r < M, ∀ s < M, BK (ra m) (fun x => F p x * F q x) (fun x => F r x * F s x) = Numerics.dl (cl p q) (cl r s) * O (cl p q) (ps p q) (ps r s) m
variable [TD]
def pr (X Y Z : ℕ → ℝ → ℝ) (i : ℕ) : Space → ℝ := P3 (X (ix i)) (Y (iy i)) (Z (iz i))
variable {X Y Z : ℕ → ℝ → ℝ}
lemma pr_mul (i j : ℕ) : (fun s => pr X Y Z i s * pr X Y Z j s) = P3 (fun s => X (ix i) s * X (ix j) s) (fun s => Y (iy i) s * Y (iy j) s) (fun s => Z (iz i) s * Z (iz j) s) := by
  ext s; simp only [pr, P3]; /-> s : Space  ⊢ X (ix i) (s.ofLp 0) * Y (iy i) (s.ofLp 1) * Z (iz i) (s.ofLp 2) * (X (ix j) (s.ofLp 0) * Y (iy j) (s.ofLp 1) * Z (iz j) (s.ofLp 2)) = X (ix i) (s.ofLp 0) * X (ix j) (s.ofLp 0) * (Y (iy i) (s.ofLp 1) * Y (iy j) (s.ofLp 1)) * (Z (iz i) (s.ofLp 2) * Z (iz j) (s.ofLp 2)) -/ ring
theorem et (H : OK) {ra : ℕ → ℝ} (h0 : ∀ m < nm, 0 ≤ ra m) (hr : ∀ i, Rapid (pr X Y Z i))
    (hx : Is1 nm ra X mx cx px Ox) (hy : Is1 nm ra Y my cy py Oy) (hz : Is1 nm ra Z mz cz pz Oz) :
    RelB (fun f g => ∑ m ∈ range nm, rc m * BK (ra m) f g) 4 (fun c v s => pr X Y Z (da c v) s * pr X Y Z (db c v) s) n0 (fun c v s => pr X Y Z (da c v) s * pr X Y Z (db c v) s) n0 S := by
  refine ⟨bil_sum _ _ fun m hm => bil_BK (h0 m hm), fun _ _ => (hr _).mul_slow (hr _).slow, fun _ _ => (hr _).mul_slow (hr _).slow, fun c hc d hd u hu v hv => ?_⟩
  --> c : ℕ;  hc : c < 4;  d : ℕ;  hd : d < 4;  u : ℕ;  hu : u < n0 c;  v : ℕ;  hv : v < n0 d
  --> ⊢ (∑ m ∈ range nm, rc m * BK (ra m) (fun s => pr X Y Z (da c u) s * pr X Y Z (db c u) s) fun s => pr X Y Z (da d v) s * pr X Y Z (db d v) s) = Numerics.dl c d * S c u v
  obtain ⟨a1, a2, a3, a4, a5, a6, a7, a8, a9⟩ := H.1 c hc u hu
  --> a1 : ix (da c u) < mx;  a2 : ix (db c u) < mx;  a3 : iy (da c u) < my;  a4 : iy (db c u) < my
  --> a5 : iz (da c u) < mz;  a6 : iz (db c u) < mz;  a7 : cx (ix (da c u)) (ix (db c u)) = c / 2
  --> a8 : cy (iy (da c u)) (iy (db c u)) = c % 2;  a9 : cz (iz (da c u)) (iz (db c u)) = 0
  obtain ⟨b1, b2, b3, b4, b5, b6, b7, b8, b9⟩ := H.1 d hd v hv
  --> b1 : ix (da d v) < mx;  b2 : ix (db d v) < mx;  b3 : iy (da d v) < my;  b4 : iy (db d v) < my
  --> b5 : iz (da d v) < mz;  b6 : iz (db d v) < mz;  b7 : cx (ix (da d v)) (ix (db d v)) = d / 2
  --> b8 : cy (iy (da d v)) (iy (db d v)) = d % 2;  b9 : cz (iz (da d v)) (iz (db d v)) = 0
  simp only [pr_mul, bk_P3, S, s2, s1, mul_sum]
  refine rcon fun m hm => ?_
  --> m : ℕ;  hm : m < nm  ⊢ (long)
  rw [hx m hm _ a1 _ a2 _ b1 _ b2, hy m hm _ a3 _ a4 _ b3 _ b4, hz m hm _ a5 _ a6 _ b5 _ b6, a7, a8, a9, b7, b8, b9]
  have : Numerics.dl c d = Numerics.dl (c/2) (d/2) * Numerics.dl (c%2) (d%2) * Numerics.dl 0 0 := by
    simp only [dl_eq, if_true]; /-> ⊢ (if c = d then 1 else 0) = ((if c / 2 = d / 2 then 1 else 0) * if c % 2 = d % 2 then 1 else 0) * 1 -/ split_ifs <;> first | omega | simp
  by_cases e : c = d
  --> e : c = d  ⊢ (long)
  · subst e; rw [this]; /-> hd : c < 4;  hv : v < n0 c;  b1 : ix (da c v) < mx;  b2 : ix (db c v) < mx;  b3 : iy (da c v) < my;  b4 : iy (db c v) < my;  b5 : iz (da c v) < mz;  b6 : iz (db c v) < mz;  b7 : cx (ix (da c v)) (ix (db c v)) = c / 2;  b8 : cy (iy (da c v)) (iy (db c v)) = c % 2;  b9 : cz (iz (da c v)) (iz (db c v)) = 0;  this : Numerics.dl c c = Numerics.dl (c / 2) (c / 2) * Numerics.dl (c % 2) (c % 2) * Numerics.dl 0 0  ⊢ (long) -/ ring
  --> e : ¬c = d  ⊢ (long)
  · have : c / 2 ≠ d / 2 ∨ c % 2 ≠ d % 2 := by omega
    rcases this with h | h <;> simp [dl_eq, e, h]
end
end TD
end

-- Module Bz
section
class ZD where
  M : ℕ
  N : ℕ
  sz : ℕ → ℕ
  pa : ℕ → ℕ → ℕ
  pb : ℕ → ℕ → ℕ
  ps : ℕ → ℕ → ℕ → ℕ
  sg : ℕ → ℝ
  W : ℕ → ℕ → ℕ → ℝ
  Rf : ℕ → ℕ → ℕ → ℕ → ℝ
namespace ZD
variable [ZD]
noncomputable def Rx (b : ℕ) (k : ℕ) (c : ℕ) (l : ℕ) : ℝ := (((((1 : ℝ) + ((ZD.sg b) * (ZD.sg c))) * (ZD.Rf (ZD.pa b k) (ZD.pb b k) (ZD.pa c l) (ZD.pb c l))) + (((ZD.sg b) + (ZD.sg c)) * (ZD.Rf (ZD.pa b k) (ZD.pb b k) (ZD.pb c l) (ZD.pa c l)))))
noncomputable def Rb (b : ℕ) (k : ℕ) (l : ℕ) : ℝ := ((ZD.Rx b k b l))
noncomputable def Wt (b : ℕ) (k : ℕ) (l : ℕ) : ℝ := ((if ((k < (ZD.sz b)) ∧ (l < (ZD.sz b))) then (ZD.W b k l) else ((0 : ℝ))))
noncomputable def U (b : ℕ) (j : ℕ) (k : ℕ) : ℝ := ((if ((j < (ZD.sz b)) ∧ (k < (ZD.sz b))) then (((2 : ℝ) * (Numerics.dl k j)) - (∑ l ∈ Finset.range (ZD.sz b), ((ZD.Rb b k l) * (ZD.Wt b j l)))) else ((0 : ℝ))))
noncomputable def Z (b : ℕ) (i : ℕ) (j : ℕ) : ℝ := ((if ((i < (ZD.sz b)) ∧ (j < (ZD.sz b))) then (∑ k ∈ Finset.range (ZD.sz b), ((ZD.Wt b i k) * (ZD.U b j k))) else ((0 : ℝ))))
noncomputable def L (b : ℕ) (k : ℕ) (p : ℕ) (q : ℕ) : ℝ := ((((Numerics.dl (ZD.pa b k) p) * (Numerics.dl (ZD.pb b k) q)) + ((ZD.sg b) * ((Numerics.dl (ZD.pb b k) p) * (Numerics.dl (ZD.pa b k) q)))))
noncomputable def Lw (b : ℕ) (p : ℕ) (q : ℕ) : ℝ := ((if ((ZD.ps b p q) < (ZD.sz b)) then (ZD.L b (ZD.ps b p q) p q) else ((0 : ℝ))))
noncomputable def z2 (p : ℕ) (q : ℕ) (r : ℕ) (s : ℕ) : ℝ := ((∑ b ∈ Finset.range (8 : ℕ), (((ZD.Lw b p q) * (ZD.Z b (ZD.ps b p q) (ZD.ps b r s))) * (ZD.Lw b r s))))
def OK : Prop :=
  (∀ b : ℕ, b < (8 : ℕ) → (∀ c : ℕ, c < (8 : ℕ) → (∀ k : ℕ, k < (ZD.sz b) → (∀ l : ℕ, l < (ZD.sz c) → ((b = c) ∨ ((ZD.Rx b k c l) = (0 : ℝ))))))) ∧
  (∀ b : ℕ, b < (8 : ℕ) → (∀ k : ℕ, k < (ZD.sz b) → (∀ p : ℕ, p < (ZD.M) → (∀ q : ℕ, q < (ZD.M) → ((k = (ZD.ps b p q)) ∨ ((ZD.L b k p q) = (0 : ℝ))))))) ∧
  (∀ b : ℕ, b < (8 : ℕ) → (∀ k : ℕ, k < (ZD.sz b) → (((ZD.pa b k) < (ZD.M)) ∧ ((ZD.pb b k) < (ZD.M))))) ∧
  True
end ZD
namespace ZD
open Finset QM BN
variable [ZD]
noncomputable section
def cb (c : ℕ → ℕ → ℝ) (b k : ℕ) : ℝ := c (pa b k) (pb b k) + sg b * c (pb b k) (pa b k)
lemma cb_sum (H : OK) (c : ℕ → ℕ → ℝ) {b : ℕ} (hb : b < 8) (F : ℕ → ℝ) :
    ∑ k ∈ range (sz b), F k * cb c b k = ∑ p ∈ range M, ∑ q ∈ range M, F (ps b p q) * Lw b p q * c p q := by
  have e : ∀ k < sz b, F k * cb c b k = ∑ p ∈ range M, ∑ q ∈ range M, F k * (L b k p q * c p q) := by
    intro k hk
    --> k : ℕ;  hk : k < sz b
    have := H.2.2.1 b hb k hk
    --> this : pa b k < M ∧ pb b k < M
    simp only [← mul_sum]; congr 1
    --> ⊢ cb c b k = ∑ i ∈ range M, ∑ i_1 ∈ range M, L b k i i_1 * c i i_1
    simp [L, dl_eq, add_mul, sum_add_distrib, this.1, this.2, cb]
  rw [rcon e, sum_comm]; refine rcon fun p hp => ?_
  --> p : ℕ;  hp : p < M
  --> ⊢ ∑ x ∈ range (sz b), ∑ q ∈ range M, F x * (L b x p q * c p q) = ∑ q ∈ range M, F (ps b p q) * Lw b p q * c p q
  rw [sum_comm]; refine rcon fun q hq => ?_
  --> q : ℕ;  hq : q < M  ⊢ ∑ x ∈ range (sz b), F x * (L b x p q * c p q) = F (ps b p q) * Lw b p q * c p q
  rw [rcon (g := fun k => if k = ps b p q then F k * (L b k p q * c p q) else 0) fun k hk => by
    --> k : ℕ;  hk : k < sz b
    --> ⊢ F k * (L b k p q * c p q) = if k = ps b p q then F k * (L b k p q * c p q) else 0
    split_ifs with h
    --> h : k = ps b p q  ⊢ F k * (L b k p q * c p q) = F k * (L b k p q * c p q)
    · rfl
    --> h : ¬k = ps b p q  ⊢ F k * (L b k p q * c p q) = 0
    · simp [(H.2.1 b hb k hk p hp q hq).resolve_left h]]
  --> ⊢ (∑ i ∈ range (sz b), if i = ps b p q then F i * (L b i p q * c p q) else 0) = F (ps b p q) * Lw b p q * c p q
  simp only [sum_ite_eq', mem_range, Lw]; /-> ⊢ (if ps b p q < sz b then F (ps b p q) * (L b (ps b p q) p q * c p q) else 0) = (F (ps b p q) * if ps b p q < sz b then L b (ps b p q) p q else 0) * c p q -/ split_ifs <;> simp [mul_assoc]
lemma z2_eq (H : OK) (c : ℕ → ℕ → ℝ) : (S4 M fun p q r s => z2 p q r s * (c p q * c r s)) = ∑ b ∈ range 8, quad (sz b) (Z b) (cb c b) := by
  have e : ∀ b < 8, quad (sz b) (Z b) (cb c b) = S4 M fun p q r s => Lw b p q * Z b (ps b p q) (ps b r s) * Lw b r s * (c p q * c r s) := by
    intro b hb
    --> b : ℕ;  hb : b < 8
    have : quad (sz b) (Z b) (cb c b) = ∑ k ∈ range (sz b), (∑ l ∈ range (sz b), Z b k l * cb c b l) * cb c b k := by
      simp only [quad, sum_mul]; /-> ⊢ ∑ i ∈ range (sz b), ∑ j ∈ range (sz b), cb c b i * Z b i j * cb c b j = ∑ x ∈ range (sz b), ∑ i ∈ range (sz b), Z b x i * cb c b i * cb c b x -/ sring
    rw [this]; simp only [cb_sum H c hb]; simp only [S4, S2, sum_mul]; /-> ⊢ ∑ x ∈ range M, ∑ x_1 ∈ range M, ∑ x_2 ∈ range M, ∑ i ∈ range M, Z b (ps b x x_1) (ps b x_2 i) * Lw b x_2 i * c x_2 i * Lw b x x_1 * c x x_1 = ∑ x ∈ range M, ∑ x_1 ∈ range M, ∑ x_2 ∈ range M, ∑ x_3 ∈ range M, Lw b x x_1 * Z b (ps b x x_1) (ps b x_2 x_3) * Lw b x_2 x_3 * (c x x_1 * c x_2 x_3) -/ sring
  rw [rcon e]; simp only [S4, S2, z2, sum_mul]
  --> ⊢ ∑ x ∈ range M, ∑ x_1 ∈ range M, ∑ x_2 ∈ range M, ∑ s ∈ range M, ∑ i ∈ range 8, Lw i x x_1 * Z i (ps i x x_1) (ps i x_2 s) * Lw i x_2 s * (c x x_1 * c x_2 s) = ∑ i ∈ range 8, ∑ x ∈ range M, ∑ x_1 ∈ range M, ∑ x_2 ∈ range M, ∑ x_3 ∈ range M, Lw i x x_1 * Z i (ps i x x_1) (ps i x_2 x_3) * Lw i x_2 x_3 * (c x x_1 * c x_2 x_3)
  symm
  --> ⊢ … = ∑ x ∈ range M, ∑ x_1 ∈ range M, ∑ x_2 ∈ range M, ∑ s ∈ range M, ∑ i ∈ range 8, Lw i x x_1 * Z i (ps i x x_1) (ps i x_2 s) * Lw i x_2 s * (c x x_1 * c x_2 s)
  iterate 3 (rw [sum_comm]; refine rcon fun _ _ => ?_)
  --> x✝⁵ : ℕ;  x✝⁴ : x✝⁵ < M;  x✝³ : ℕ;  x✝² : x✝³ < M;  x✝¹ : ℕ;  x✝ : x✝¹ < M
  --> ⊢ ∑ x ∈ range 8, ∑ x_1 ∈ range M, Lw x x✝⁵ x✝³ * Z x (ps x x✝⁵ x✝³) (ps x x✝¹ x_1) * Lw x x✝¹ x_1 * (c x✝⁵ x✝³ * c x✝¹ x_1) = ∑ s ∈ range M, ∑ i ∈ range 8, Lw i x✝⁵ x✝³ * Z i (ps i x✝⁵ x✝³) (ps i x✝¹ s) * Lw i x✝¹ s * (c x✝⁵ x✝³ * c x✝¹ s)
  rw [sum_comm]
lemma Z_eq (b : ℕ) (c : ℕ → ℝ) : ∃ y : ℕ → ℝ, quad (sz b) (Z b) c = 2 * (∑ k ∈ range (sz b), y k * c k) - ∑ k ∈ range (sz b), ∑ l ∈ range (sz b), y k * y l * Rb b k l := by
  obtain ⟨y, hy⟩ : ∃ y : ℕ → ℝ, ∀ k, ∑ i ∈ range (sz b), Wt b i k * c i = y k := ⟨_, fun _ => rfl⟩
  use y
  --> ⊢ quad (sz b) (Z b) c = 2 * ∑ k ∈ range (sz b), y k * c k - ∑ k ∈ range (sz b), ∑ l ∈ range (sz b), y k * y l * Rb b k l
  have : quad (sz b) (Z b) c = quad (sz b) (fun i j => ∑ k ∈ range (sz b), Wt b i k * U b j k) c :=
    rcon fun i hi => rcon fun j hj => by rw [Z, if_pos ⟨hi, hj⟩]
  rw [this, qout, mul_sum, ← sum_sub_distrib]
  --> ⊢ ∑ a ∈ range (sz b), (∑ k ∈ range (sz b), Wt b k a * c k) * ∑ k ∈ range (sz b), U b k a * c k = ∑ x ∈ range (sz b), (2 * (y x * c x) - ∑ l ∈ range (sz b), y x * y l * Rb b x l)
  refine rcon fun k hk => ?_
  --> k : ℕ;  hk : k < sz b
  --> ⊢ (∑ k_1 ∈ range (sz b), Wt b k_1 k * c k_1) * ∑ k_1 ∈ range (sz b), U b k_1 k * c k_1 = 2 * (y k * c k) - ∑ l ∈ range (sz b), y k * y l * Rb b k l
  have : ∑ j ∈ range (sz b), U b j k * c j = 2 * c k - ∑ l ∈ range (sz b), y l * Rb b k l := by
    rw [rcon fun j hj => by rw [U, if_pos ⟨hj, hk⟩, sub_mul], sum_sub_distrib]; congr 1
    --> ⊢ ∑ x ∈ range (sz b), 2 * Numerics.dl k x * c x = 2 * c k
    · simp [dl_eq, hk]
    --> ⊢ ∑ x ∈ range (sz b), (∑ l ∈ range (sz b), Rb b k l * Wt b x l) * c x = ∑ l ∈ range (sz b), y l * Rb b k l
    · simp only [← hy, sum_mul]; rw [sum_comm]; /-> ⊢ ∑ y ∈ range (sz b), ∑ x ∈ range (sz b), Rb b k y * Wt b x y * c x = ∑ x ∈ range (sz b), ∑ i ∈ range (sz b), Wt b i x * c i * Rb b k x -/ sring
  rw [this, hy, mul_sub, mul_sum]; /-> ⊢ y k * (2 * c k) - ∑ i ∈ range (sz b), y k * (y i * Rb b k i) = … -/ congr 1 <;> sring
theorem baz (H : OK) {φ : ℕ → Space → ℝ} (hφ : ∀ p, Rapid (φ p)) {R w u : Config 2 → ℝ} (hR : Slow R) (hw : Weight w) (hu : Rapid u)
    (h : ∀ᵐ z, ∀ a b : ℝ, 2*a*b - R z*a^2 ≤ w z*b^2)
    (hI : ∀ p < M, ∀ q < M, ∀ r < M, ∀ s < M, ∫ z, R z * ((φ p (z 0) * φ q (z 1)) * (φ r (z 0) * φ s (z 1))) = Rf p q r s ∧ Rf q p s r = Rf p q r s) :
    (S4 M fun p q r s => z2 p q r s * ((∫ z, φ p (z 0) * φ q (z 1) * u z) * ∫ z, φ r (z 0) * φ s (z 1) * u z)) ≤ ∫ z, w z * u z^2 := by
  obtain ⟨P, hP⟩ : ∃ P : ℕ → ℕ → Config 2 → ℝ, ∀ p q z, φ p (z 0) * φ q (z 1) = P p q z := ⟨_, fun _ _ _ => rfl⟩
  have rP (p q : ℕ) : Rapid (P p q) := by simpa only [hP] using (hφ p).pair (hφ q)
  simp only [hP] at hI ⊢
  --> hI : ∀ p < M, ∀ q < M, ∀ r < M, ∀ s < M, ∫ (z : Config 2), R z * (P p q z * P r s z) = Rf p q r s ∧ Rf q p s r = Rf p q r s
  --> ⊢ (S4 M fun p q r s => z2 p q r s * ((∫ (z : Config 2), P p q z * u z) * ∫ (z : Config 2), P r s z * u z)) ≤ ∫ (z : Config 2), w z * u z ^ 2
  rw [z2_eq H fun p q => ∫ z, P p q z * u z]
  --> ⊢ ∑ b ∈ range 8, quad (sz b) (Z b) (cb (fun p q => ∫ (z : Config 2), P p q z * u z) b) ≤ ∫ (z : Config 2), w z * u z ^ 2
  choose y hy using fun b => Z_eq b (cb (fun p q => ∫ z, P p q z * u z) b)
  --> y : ℕ → ℕ → ℝ
  --> hy : ∀ (b : ℕ), quad (sz b) (Z b) (cb (fun p q => ∫ (z : Config 2), P p q z * u z) b) = 2 * ∑ k ∈ range (sz b), y b k * cb (fun p q => ∫ (z : Config 2), P p q z * u z) b k - ∑ k ∈ range (sz b), ∑ l ∈ range (sz b), y b k * y b l * Rb b k l
  obtain ⟨Φ, hΦ⟩ : ∃ Φ : ℕ → ℕ → Config 2 → ℝ, ∀ b k, Φ b k = fun z => P (pa b k) (pb b k) z + sg b * P (pb b k) (pa b k) z := ⟨_, fun _ _ => rfl⟩
  have i1 (p q : ℕ) : Integrable fun z => P p q z * u z := ((rP p q).mul_slow hu.slow).integrable
  have i2 (p q r s : ℕ) : Integrable fun z => R z * (P p q z * P r s z) := by have := rP p q; have := rP r s; /-> this✝ : Rapid (P p q);  this : Rapid (P r s) -/ fun_prop
  have e1 (b k : ℕ) : ∫ z, Φ b k z * u z = cb (fun p q => ∫ z, P p q z * u z) b k := by
    simp only [hΦ, add_mul, mul_assoc]
    --> ⊢ ∫ (z : Config 2), P (pa b k) (pb b k) z * u z + sg b * (P (pb b k) (pa b k) z * u z) = …
    rw [integral_add (i1 _ _) ((i1 _ _).const_mul _), integral_const_mul]; /-> ⊢ (∫ (a : Config 2), P (pa b k) (pb b k) a * u a) + sg b * ∫ (a : Config 2), P (pb b k) (pa b k) a * u a = … -/ rfl
  have e2 : ∀ b < 8, ∀ k < sz b, ∀ c < 8, ∀ l < sz c, ∫ z, R z * (Φ b k z * Φ c l z) = Rx b k c l := by
    intro b hb k hk c hc l hl
    --> b : ℕ;  hb : b < 8;  k : ℕ;  hk : k < sz b;  c : ℕ;  hc : c < 8;  l : ℕ;  hl : l < sz c
    obtain ⟨hp, hq⟩ := H.2.2.1 b hb k hk
    --> hp : pa b k < M;  hq : pb b k < M
    obtain ⟨hr, hs⟩ := H.2.2.1 c hc l hl
    --> hr : pa c l < M;  hs : pb c l < M
    simp only [hΦ, Rx]
    --> ⊢ ∫ (z : Config 2), R z * ((P (pa b k) (pb b k) z + sg b * P (pb b k) (pa b k) z) * (P (pa c l) (pb c l) z + sg c * P (pb c l) (pa c l) z)) = (1 + sg b * sg c) * Rf (pa b k) (pb b k) (pa c l) (pb c l) + (sg b + sg c) * Rf (pa b k) (pb b k) (pb c l) (pa c l)
    generalize pa b k = p at *; generalize pb b k = q at *; generalize pa c l = r at *; generalize pb c l = s at *
    --> p : ℕ;  hp : p < M;  q : ℕ;  hq : q < M;  r : ℕ;  hr : r < M;  s : ℕ;  hs : s < M
    --> ⊢ ∫ (z : Config 2), R z * ((P p q z + sg b * P q p z) * (P r s z + sg c * P s r z)) = (1 + sg b * sg c) * Rf p q r s + (sg b + sg c) * Rf p q s r
    have this (z : Config 2) : R z * ((P p q z + sg b * P q p z) * (P r s z + sg c * P s r z)) = R z * (P p q z * P r s z) + sg c * (R z * (P p q z * P s r z)) + sg b * (R z * (P q p z * P r s z)) + sg b * sg c * (R z * (P q p z * P s r z)) := by ring
    simp only [this]
    --> ⊢ ∫ (z : Config 2), R z * (P p q z * P r s z) + sg c * (R z * (P p q z * P s r z)) + sg b * (R z * (P q p z * P r s z)) + sg b * sg c * (R z * (P q p z * P s r z)) = …
    rw [integral_add, integral_add, integral_add]
    --> ⊢ (((∫ (a : Config 2), R a * (P p q a * P r s a)) + ∫ (a : Config 2), sg c * (R a * (P p q a * P s r a))) + ∫ (a : Config 2), sg b * (R a * (P q p a * P r s a))) + ∫ (a : Config 2), sg b * sg c * (R a * (P q p a * P s r a)) = …
    · simp only [integral_const_mul]
      --> ⊢ ((… + sg c * ∫ (a : Config 2), R a * (P p q a * P s r a)) + sg b * ∫ (a : Config 2), R a * (P q p a * P r s a)) + sg b * sg c * ∫ (a : Config 2), R a * (P q p a * P s r a) = …
      rw [(hI p hp q hq r hr s hs).1, (hI p hp q hq s hs r hr).1, (hI q hq p hp r hr s hs).1, (hI q hq p hp s hs r hr).1, (hI p hp q hq r hr s hs).2, (hI p hp q hq s hs r hr).2]; /-> ⊢ Rf p q r s + sg c * Rf p q s r + sg b * Rf p q s r + sg b * sg c * Rf p q r s = … -/ ring
    --> ⊢ Integrable (fun a => R a * (P p q a * P r s a)) volume
    all_goals repeat' first | exact i2 _ _ _ _ | exact (i2 _ _ _ _).const_mul _ | apply Integrable.fun_add
  refine le_trans (le_of_eq ?_) (baz0 ((range 8).sigma fun b => range (sz b)) (Φ := fun a => Φ a.1 a.2) (fun a => by rw [hΦ]; fun_prop) hR hw hu h fun a => y a.1 a.2)
  --> ⊢ … = (2 * ∑ a ∈ (range 8).sigma fun b => range (sz b), y a.fst a.snd * ∫ (z : Config 2), Φ a.fst a.snd z * u z) - ∑ a ∈ (range 8).sigma fun b => range (sz b), ∑ b ∈ (range 8).sigma fun b => range (sz b), y a.fst a.snd * y b.fst b.snd * ∫ (z : Config 2), R z * (Φ a.fst a.snd z * Φ b.fst b.snd z)
  simp only [sum_sigma, hy, e1]
  --> ⊢ ∑ x ∈ range 8, (2 * ∑ k ∈ range (sz x), y x k * cb … x k - ∑ k ∈ range (sz x), ∑ l ∈ range (sz x), y x k * y x l * Rb x k l) = 2 * ∑ x ∈ range 8, ∑ x_1 ∈ range (sz x), y x x_1 * cb (fun p q => ∫ (z : Config 2), P p q z * u z) x x_1 - ∑ x ∈ range 8, ∑ x_1 ∈ range (sz x), ∑ x_2 ∈ range 8, ∑ x_3 ∈ range (sz x_2), y x x_1 * y x_2 x_3 * ∫ (z : Config 2), R z * (Φ x x_1 z * Φ x_2 x_3 z)
  rw [sum_sub_distrib, ← mul_sum]; congr 1
  --> ⊢ ∑ x ∈ range 8, … = …
  refine rcon fun b hb => rcon fun k hk => ?_
  --> b : ℕ;  hb : b < 8;  k : ℕ;  hk : k < sz b
  --> ⊢ ∑ l ∈ range (sz b), y b k * y b l * Rb b k l = ∑ x ∈ range 8, ∑ x_1 ∈ range (sz x), y b k * y x x_1 * ∫ (z : Config 2), R z * (Φ b k z * Φ x x_1 z)
  rw [sum_eq_single_of_mem (s := range 8) b (mem_range.2 hb)]
  --> ⊢ … = ∑ x ∈ range (sz b), y b k * y b x * ∫ (z : Config 2), R z * (Φ b k z * Φ b x z)
  · exact rcon fun l hl => by rw [e2 b hb k hk b hb l hl]; /-> l : ℕ;  hl : l < sz b  ⊢ y b k * y b l * Rb b k l = y b k * y b l * Rx b k b l -/ rfl
  --> ⊢ ∀ b_1 ∈ range 8, b_1 ≠ b → ∑ x ∈ range (sz b_1), y b k * y b_1 x * ∫ (z : Config 2), R z * (Φ b k z * Φ b_1 x z) = 0
  · refine fun c hc ne => sum_eq_zero fun l hl => ?_
    --> c : ℕ;  hc : c ∈ range 8;  ne : c ≠ b;  l : ℕ;  hl : l ∈ range (sz c)
    --> ⊢ y b k * y c l * ∫ (z : Config 2), R z * (Φ b k z * Φ c l z) = 0
    rw [mem_range] at hc hl
    --> hc : c < 8;  hl : l < sz c
    rw [e2 b hb k hk c hc l hl, (H.1 b hb c hc k hk l hl).resolve_left ne.symm]; /-> ⊢ y b k * y c l * 0 = 0 -/ simp
end
end ZD
end

-- Module Ra
section
class RD where
  t : ℝ
  J : ℕ
  al : ℕ → ℝ
  ce : ℕ → ℕ
  D : ℕ → ℝ
  ep : ℕ → ℝ
  et : ℕ → ℝ
  nw : ℕ
  wA : ℕ → ℝ
  lse : ℕ → ℝ
  lsb : ℕ → ℕ → ℕ → ℝ
  bq : ℕ → ℕ → ℕ → ℝ
  c0 : ℝ
  nm : ℕ
  ra : ℕ → ℝ
  rc : ℕ → ℝ
  NR : ℕ
  alpha : ℝ
namespace RD
variable [RD]
noncomputable def Zc (c : ℕ) : ℝ := ((if (c = (0 : ℕ)) then ((4 : ℝ)) else (if (c = (1 : ℕ)) then ((7 : ℝ)) else ((1 : ℝ)))))
noncomputable def zc (c : ℕ) : ℝ := (((RD.t) * (if (c = (0 : ℕ)) then (-(1.811 : ℝ)) else (if (c = (1 : ℕ)) then (1.036 : ℝ) else (if (c = (2 : ℕ)) then (-(4.321 : ℝ)) else (2.158 : ℝ))))))
noncomputable def yc (c : ℕ) : ℝ := (((RD.t) * (if (c = (3 : ℕ)) then (-(1.559 : ℝ)) else (if (c = (4 : ℕ)) then (1.559 : ℝ) else ((0 : ℝ))))))
noncomputable def ct (v : ℕ) : ℕ := ((if (v = (4 : ℕ)) then (3 : ℕ) else v))
noncomputable def d2 (v : ℕ) (u : ℕ) : ℝ := (((((RD.yc v) - (RD.yc u)) ^ (2 : ℕ)) + (((RD.zc v) - (RD.zc u)) ^ (2 : ℕ))))
noncomputable def se (k : ℕ) : ℝ := ((Real.exp (RD.lse k)))
noncomputable def sb (k : ℕ) (c : ℕ) (s : ℕ) : ℝ := ((Real.exp (RD.lsb k c s)))
noncomputable def wa (k : ℕ) : ℝ := (((1 : ℝ) / ((RD.se k) + (RD.se k))))
noncomputable def ck (k : ℕ) : ℝ := (((RD.wA k) * ((Real.sqrt ((RD.se k) + (RD.se k))) ^ (3 : ℕ))))
noncomputable def pa (k : ℕ) (c : ℕ) (s : ℕ) : ℝ := (((1 : ℝ) / ((RD.se k) + (RD.sb k c s))))
noncomputable def pc (k : ℕ) (c : ℕ) (s : ℕ) : ℝ := ((((RD.ck k) * (RD.bq k c s)) / ((Real.sqrt ((RD.se k) + (RD.sb k c s))) ^ (3 : ℕ))))
noncomputable def sf (k : ℕ) : ℝ := ((∑ v ∈ Finset.range (5 : ℕ), (∑ s ∈ Finset.range (2 : ℕ), (∑ u ∈ Finset.range (5 : ℕ), (∑ r ∈ Finset.range (2 : ℕ), (((RD.bq k (RD.ct v) s) * ((Real.exp ((-(RD.d2 v u)) / ((RD.sb k (RD.ct v) s) + (RD.sb k (RD.ct u) r)))) / ((Real.sqrt ((RD.sb k (RD.ct v) s) + (RD.sb k (RD.ct u) r))) ^ (3 : ℕ)))) * (RD.bq k (RD.ct u) r)))))))
noncomputable def vnn : ℝ := ((∑ v ∈ Finset.range (5 : ℕ), (∑ u ∈ Finset.range (5 : ℕ), (if (v < u) then (((RD.Zc (RD.ct v)) * (RD.Zc (RD.ct u))) / (Real.sqrt (RD.d2 v u))) else ((0 : ℝ))))))
noncomputable def cs0 : ℝ := ((((RD.vnn) - ((91 : ℝ) * (RD.c0))) - (∑ k ∈ Finset.range (RD.nw), (((7 : ℝ) * (RD.wA k)) + (((RD.ck k) * (RD.sf k)) / (2 : ℝ))))))
noncomputable def cst : ℝ := (((RD.cs0) - ((14 : ℝ) * (∑ v ∈ Finset.range (5 : ℕ), (RD.ep (RD.ct v))))))
noncomputable def rg (i : ℕ) : ℝ := ((((((Nat.cast i : ℝ)) / ((Nat.cast (RD.NR) : ℝ))) ^ (2 : ℕ)) / (|((2.001 : ℝ) - (((2 : ℝ) * ((Nat.cast i : ℝ))) / ((Nat.cast (RD.NR) : ℝ))))|)))
noncomputable def wG (x : ℝ) : ℝ := ((∑ k ∈ Finset.range (RD.nw), ((RD.wA k) * (Real.exp ((-(RD.wa k)) * x)))))
noncomputable def Bg (c : ℕ) (x : ℝ) : ℝ := ((∑ k ∈ Finset.range (RD.nw), (∑ s ∈ Finset.range (2 : ℕ), ((RD.pc k c s) * (Real.exp ((-(RD.pa k c s)) * x))))))
noncomputable def Ag (c : ℕ) (x : ℝ) : ℝ := (((∑ j ∈ Finset.range (RD.J), (if ((RD.ce j) = c) then ((RD.D j) * (Real.exp ((-(RD.al j)) * x))) else ((0 : ℝ)))) / (if (c = (3 : ℕ)) then ((2 : ℝ)) else ((1 : ℝ)))))
noncomputable def Rg (x : ℝ) : ℝ := ((∑ m ∈ Finset.range (RD.nm), ((RD.rc m) * (Real.exp ((-(RD.ra m)) * x)))))
noncomputable def Rl (x : ℝ) (d : ℝ) : ℝ := ((((RD.Rg x) - (d * (|(∑ m ∈ Finset.range (RD.nm), (((RD.rc m) * (RD.ra m)) * (Real.exp ((-(RD.ra m)) * x))))|))) - (∑ m ∈ Finset.range (RD.nm), (((|(RD.rc m)|) * (Real.exp ((-(RD.ra m)) * x))) * (((RD.ra m) * d) ^ (2 : ℕ))))))
noncomputable def Rt (x : ℝ) : ℝ := ((∑ m ∈ Finset.range (RD.nm), (if (m = (0 : ℕ)) then (RD.rc m) else ((-(|(RD.rc m)|)) * (Real.exp ((-(RD.ra m)) * x))))))
noncomputable def wl (i : ℕ) : ℝ := (((((1 : ℝ) / (RD.rg (i + (1 : ℕ)))) - (RD.wG ((RD.rg i) ^ (2 : ℕ)))) + (RD.c0)))
def OK : Prop :=
  (∀ j : ℕ, j < (RD.J) → (((0 : ℝ) ≤ (RD.al j)) ∧ (((0 : ℝ) ≤ (RD.D j)) ∧ ((RD.ce j) < (4 : ℕ))))) ∧
  (∀ k : ℕ, k < (RD.nw) → ((0 : ℝ) ≤ (RD.wA k))) ∧
  (∀ k : ℕ, k < (RD.nw) → (∀ c : ℕ, c < (4 : ℕ) → (∀ s : ℕ, s < (2 : ℕ) → ((0 : ℝ) ≤ (RD.bq k c s))))) ∧
  (∀ c : ℕ, c < (4 : ℕ) → (((0 : ℝ) ≤ (RD.ep c)) ∧ (((0 : ℝ) ≤ (RD.et c)) ∧ ((RD.Zc c) ≤ ((RD.ep c) * (RD.rg (RD.NR))))))) ∧
  (∀ i : ℕ, i < (RD.NR) → (∀ c : ℕ, c < (4 : ℕ) → ((((RD.rg (i + (1 : ℕ))) * (RD.Zc c)) ≤ (RD.et c)) ∨ (((0 : ℝ) < (RD.rg i)) ∧ (((RD.Zc c) / (RD.rg i)) ≤ ((((RD.Ag c ((RD.rg (i + (1 : ℕ))) ^ (2 : ℕ))) + (RD.Bg c ((RD.rg (i + (1 : ℕ))) ^ (2 : ℕ)))) + (RD.ep c)) + ((RD.et c) / ((RD.rg (i + (1 : ℕ))) ^ (2 : ℕ))))))))) ∧
  (∀ m : ℕ, m < (RD.nm) → ((0 : ℝ) ≤ (RD.ra m))) ∧
  (∀ i : ℕ, i < (RD.NR) → (((0 : ℝ) < (RD.wl i)) ∧ ((1 : ℝ) ≤ ((RD.Rl ((RD.rg i) ^ (2 : ℕ)) (((RD.rg (i + (1 : ℕ))) ^ (2 : ℕ)) - ((RD.rg i) ^ (2 : ℕ)))) * (RD.wl i))))) ∧
  (((RD.ra (0 : ℕ)) = (0 : ℝ)) ∧ (((0 : ℝ) < ((RD.c0) - (RD.wG ((RD.rg (RD.NR)) ^ (2 : ℕ))))) ∧ ((1 : ℝ) ≤ ((RD.Rt ((RD.rg (RD.NR)) ^ (2 : ℕ))) * ((RD.c0) - (RD.wG ((RD.rg (RD.NR)) ^ (2 : ℕ)))))))) ∧
  (((RD.alpha) + ((4 : ℝ) * (∑ v ∈ Finset.range (5 : ℕ), (RD.et (RD.ct v))))) ≤ ((1 : ℝ) / (2 : ℝ))) ∧
  True
end RD
namespace BN
open Finset QM
noncomputable def gg (a u v s : ℝ) : ℝ := (Real.exp (-a * (s - u)^2) + Real.exp (-a * (s - v)^2)) / 2
lemma cellx (g : ℕ → ℝ) {r : ℝ} (h : g 0 < r) (n : ℕ) : g n < r ∨ ∃ i < n, g i < r ∧ r ≤ g (i+1) := by
  induction n with
  | zero => exact .inl h
  | succ n ih =>
    rcases ih with a | ⟨i, a, b⟩
    · rcases lt_or_ge (g (n+1)) r with b | b
      exacts [.inl b, .inr ⟨n, by omega, a, b⟩]
    · exact .inr ⟨i, by omega, b⟩
lemma eanti {a c x y : ℝ} (ha : 0 ≤ a) (hc : 0 ≤ c) (h : x ≤ y) : c * Real.exp (-a * y) ≤ c * Real.exp (-a * x) :=
  mul_le_mul_of_nonneg_left (Real.exp_le_exp.2 (by nlinarith)) hc
lemma esec {a c x y d : ℝ} (ha : 0 ≤ a) (h : x ≤ y) (h2 : y - x ≤ d) :
    c * Real.exp (-a * x) - (y - x) * (c * a * Real.exp (-a * x)) - |c| * Real.exp (-a * x) * (a * d)^2 ≤ c * Real.exp (-a * y) := by
  have e : Real.exp (-a * y) = Real.exp (-a * x) * Real.exp (-(a * (y - x))) := by rw [← Real.exp_add]; congr 1; /-> ⊢ -a * y = -a * x + -(a * (y - x)) -/ ring
  have z0 : 0 ≤ a * (y - x) := by nlinarith
  have z1 : (a * (y - x))^2 ≤ (a * d)^2 := pow_le_pow_left₀ z0 (by nlinarith) 2
  have : c * (1 - a * (y - x)) - |c| * (a * d)^2 ≤ c * Real.exp (-(a * (y - x))) := by
    generalize a * (y - x) = z at *
    --> z : ℝ;  e : Real.exp (-a * y) = Real.exp (-a * x) * Real.exp (-z);  z0 : 0 ≤ z
    --> z1 : z ^ 2 ≤ (a * d) ^ 2  ⊢ c * (1 - z) - |c| * (a * d) ^ 2 ≤ c * Real.exp (-z)
    have l := Real.add_one_le_exp (-z)
    --> l : -z + 1 ≤ Real.exp (-z)
    have l2 := mul_le_mul_of_nonneg_left (Real.add_one_le_exp z) (Real.exp_pos (-z)).le
    --> l2 : Real.exp (-z) * (z + 1) ≤ Real.exp (-z) * Real.exp z
    rw [← Real.exp_add, neg_add_cancel, Real.exp_zero] at l2
    --> l2 : Real.exp (-z) * (z + 1) ≤ 1
    have u : Real.exp (-z) ≤ 1 - z + z^2 := le_of_mul_le_mul_right (by nlinarith [pow_nonneg z0 3]) (show 0 < z + 1 by linarith)
    nlinarith [mul_nonneg (show 0 ≤ c + |c| by linarith [neg_abs_le c]) (sub_nonneg.2 l), mul_nonneg (abs_nonneg c) (sub_nonneg.2 u), mul_nonneg (abs_nonneg c) (sub_nonneg.2 z1)]
  rw [e]; /-> ⊢ … ≤ c * (Real.exp (-a * x) * Real.exp (-(a * (y - x)))) -/ linarith [mul_le_mul_of_nonneg_left this (Real.exp_pos (-a * x)).le]
lemma amg {R w R' w' : ℝ} (h0 : 0 < w') (h1 : 1 ≤ R' * w') (hR : R' ≤ R) (hw : w' ≤ w) (a b : ℝ) : 2 * a * b - R * a^2 ≤ w * b^2 := by
  have : 2 * a * b - R' * a^2 ≤ w' * b^2 := le_of_mul_le_mul_right (by nlinarith [sq_nonneg (a - w' * b), mul_nonneg (sub_nonneg.2 h1) (sq_nonneg a)]) h0
  nlinarith [mul_nonneg (sub_nonneg.2 hR) (sq_nonneg a), mul_nonneg (sub_nonneg.2 hw) (sq_nonneg b)]
def Bd (f : ℝ → ℝ) : Prop := Continuous f ∧ ∃ C, ∀ x, 0 ≤ x → |f x| ≤ C
lemma bd_exp (c : ℝ) {a : ℝ} (h : 0 ≤ a) : Bd fun x => c * Real.exp (-a * x) :=
  ⟨by fun_prop, |c| * Real.exp (-a * 0), fun x hx => by rw [abs_mul, Real.abs_exp]; /-> ⊢ |c| * Real.exp (-a * x) ≤ |c| * Real.exp (-a * 0) -/ exact eanti h (abs_nonneg c) hx⟩
lemma bd_sum {n : ℕ} {f : ℕ → ℝ → ℝ} (h : ∀ i < n, Bd (f i)) : Bd fun x => ∑ i ∈ range n, f i x := by
  induction n with
  --> h : ∀ i < 0, Bd (f i)  ⊢ Bd fun x => ∑ i ∈ range 0, f i x
  | zero => exact ⟨by simpa using continuous_const, 0, by simp⟩
  | succ n ih =>
    --> ih : (∀ i < n, Bd (f i)) → Bd fun x => ∑ i ∈ range n, f i x;  h : ∀ i < n + 1, Bd (f i)
    --> ⊢ Bd fun x => ∑ i ∈ range (n + 1), f i x
    obtain ⟨a, C, b⟩ := ih fun i hi => h i (by omega)
    --> a : Continuous fun x => ∑ i ∈ range n, f i x;  C : ℝ
    --> b : ∀ (x : ℝ), 0 ≤ x → |(fun x => ∑ i ∈ range n, f i x) x| ≤ C
    obtain ⟨c, D, d⟩ := h n (by omega)
    --> c : Continuous (f n);  D : ℝ;  d : ∀ (x : ℝ), 0 ≤ x → |f n x| ≤ D
    simp only [sum_range_succ]
    --> ⊢ Bd fun x => ∑ i ∈ range n, f i x + f n x
    exact ⟨a.add c, C + D, fun x hx => (abs_add_le _ _).trans (add_le_add (b x hx) (d x hx))⟩
lemma Bd.s1 {f : ℝ → ℝ} (h : Bd f) (g : Space → Space) (hg : Continuous g) : Slow fun x => f (‖g x‖^2) := by
  obtain ⟨a, C, b⟩ := h
  --> a : Continuous f;  C : ℝ;  b : ∀ (x : ℝ), 0 ≤ x → |f x| ≤ C
  exact Slow.of_bounded (Continuous.measurable (by fun_prop)) C fun x => b _ (by positivity)
lemma Bd.sN {N : ℕ} {f : ℝ → ℝ} (h : Bd f) (g : Config N → Space) (hg : Continuous g) : Slow fun x => f (‖g x‖^2) := by
  obtain ⟨a, C, b⟩ := h
  --> a : Continuous f;  C : ℝ;  b : ∀ (x : ℝ), 0 ≤ x → |f x| ≤ C
  exact Slow.of_bounded (Continuous.measurable (by fun_prop)) C fun x => b _ (by positivity)
end BN
namespace RD
open Finset QM BN
variable [RD]
noncomputable section
lemma se_pos (k : ℕ) : 0 < se k := Real.exp_pos _
lemma sb_pos (k c s : ℕ) : 0 < sb k c s := Real.exp_pos _
lemma wa0 (k : ℕ) : 0 ≤ wa k := by have := se_pos k; unfold wa; /-> this : 0 < se k  ⊢ 0 ≤ 1 / (se k + se k) -/ positivity
lemma pa0 (k c s : ℕ) : 0 ≤ pa k c s := by have := se_pos k; have := sb_pos k c s; unfold pa; /-> this✝ : 0 < se k;  this : 0 < sb k c s  ⊢ 0 ≤ 1 / (se k + sb k c s) -/ positivity
lemma ck0 (H : OK) {k : ℕ} (hk : k < nw) : 0 ≤ ck k := by have := H.2.1 k hk; unfold ck; /-> this : 0 ≤ wA k  ⊢ 0 ≤ wA k * √(se k + se k) ^ 3 -/ positivity
lemma pc0 (H : OK) {k c s : ℕ} (hk : k < nw) (hc : c < 4) (hs : s < 2) : 0 ≤ pc k c s := by
  have := ck0 H hk; have := H.2.2.1 k hk c hc s hs; unfold pc; /-> this✝ : 0 ≤ ck k;  this : 0 ≤ bq k c s  ⊢ 0 ≤ ck k * bq k c s / √(se k + sb k c s) ^ 3 -/ positivity
lemma rg0 : rg 0 = 0 := by simp [rg]
lemma rgp (i : ℕ) : 0 ≤ rg i := by unfold rg; /-> ⊢ 0 ≤ (↑i / ↑NR) ^ 2 / |2.001 - 2 * ↑i / ↑NR| -/ positivity
lemma rad (H : OK) {c : ℕ} (hc : c < 4) {r : ℝ} (hr : 0 ≤ r) : Zc c / r ≤ Ag c (r^2) + Bg c (r^2) + ep c + et c / r^2 := by
  have m : (0:ℝ) ≤ if c = 3 then 2 else 1 := by split_ifs <;> norm_num
  have z : 0 ≤ Zc c := by unfold Zc; /-> ⊢ 0 ≤ if c = 0 then 4 else if c = 1 then 7 else 1 -/ split_ifs <;> norm_num
  have a0 : 0 ≤ Ag c (r^2) := div_nonneg (rpos fun j hj => by have := (H.1 j hj).2.1; split_ifs <;> positivity) (by exact_mod_cast m)
  have b0 : 0 ≤ Bg c (r^2) := rpos fun k hk => rpos fun s hs => by have := pc0 H hk hc hs; /-> k : ℕ;  hk : k < nw;  s : ℕ;  hs : s < 2;  this : 0 ≤ pc k c s  ⊢ 0 ≤ pc k c s * Real.exp (-pa k c s * r ^ 2) -/ positivity
  obtain ⟨e0, e1, e2⟩ := H.2.2.2.1 c hc
  --> e0 : 0 ≤ ep c;  e1 : 0 ≤ et c;  e2 : Zc c ≤ ep c * rg NR
  have t0 : 0 ≤ et c / r^2 := by positivity
  rcases hr.eq_or_lt with h | h
  --> h : 0 = r
  · rw [show Zc c / r = 0 by simp [← h]]; /-> ⊢ 0 ≤ Ag c (r ^ 2) + Bg c (r ^ 2) + ep c + et c / r ^ 2 -/ linarith
  --> h : 0 < r
  rcases cellx rg (rg0.trans_lt h) NR with a | ⟨i, hi, a, b⟩
  --> a : rg NR < r
  · have : Zc c / r ≤ ep c := by rw [div_le_iff₀ h]; /-> ⊢ Zc c ≤ ep c * r -/ nlinarith
    linarith
  --> i : ℕ;  hi : i < NR;  a : rg i < r;  b : r ≤ rg (i + 1)
  rcases H.2.2.2.2.1 i hi c hc with k | ⟨k, l⟩
  --> k : rg (i + 1) * Zc c ≤ et c
  · have : Zc c / r ≤ et c / r^2 := by
      rw [div_le_div_iff₀ h (by positivity)]
      --> ⊢ Zc c * r ^ 2 ≤ et c * r
      have : r * Zc c ≤ et c := by nlinarith
      nlinarith
    linarith
  --> k : 0 < rg i
  --> l : Zc c / rg i ≤ Ag c (rg (i + 1) ^ 2) + Bg c (rg (i + 1) ^ 2) + ep c + et c / rg (i + 1) ^ 2
  have s : r^2 ≤ rg (i+1)^2 := by gcongr
  have a1 : Ag c (rg (i+1)^2) ≤ Ag c (r^2) := div_le_div_of_nonneg_right (rle fun j hj => by
    --> j : ℕ;  hj : j < J
    --> ⊢ (if ce j = c then D j * Real.exp (-al j * rg (i + 1) ^ 2) else 0) ≤ if ce j = c then D j * Real.exp (-al j * r ^ 2) else 0
    split_ifs; exacts [eanti (H.1 j hj).1 (H.1 j hj).2.1 s, le_rfl]) (by exact_mod_cast m)
  have b1 : Bg c (rg (i+1)^2) ≤ Bg c (r^2) := rle fun k hk => rle fun _ hs => eanti (pa0 _ _ _) (pc0 H hk hc hs) s
  have c1 : et c / rg (i+1)^2 ≤ et c / r^2 := by gcongr
  have d1 : Zc c / r ≤ Zc c / rg i := by gcongr
  linarith
lemma rchk (H : OK) {r : ℝ} (h : 0 < r) (a b : ℝ) : 2 * a * b - Rg (r^2) * a^2 ≤ (1 / r - wG (r^2) + c0) * b^2 := by
  obtain ⟨-, w0, -, -, -, r0, k1, ⟨k2, k3, k4⟩, -⟩ := H
  --> w0 : ∀ k < nw, 0 ≤ wA k;  r0 : ∀ m < nm, 0 ≤ ra m
  --> k1 : ∀ i < NR, 0 < wl i ∧ 1 ≤ Rl (rg i ^ 2) (rg (i + 1) ^ 2 - rg i ^ 2) * wl i;  k2 : ra 0 = 0
  --> k3 : 0 < c0 - wG (rg NR ^ 2);  k4 : 1 ≤ Rt (rg NR ^ 2) * (c0 - wG (rg NR ^ 2))
  have wm {x y : ℝ} (s : x ≤ y) : wG y ≤ wG x := rle fun k hk => eanti (wa0 k) (w0 k hk) s
  rcases cellx rg (rg0.trans_lt h) NR with u | ⟨i, hi, u, v⟩
  --> u : rg NR < r
  · have s : rg NR^2 ≤ r^2 := pow_le_pow_left₀ (rgp _) u.le 2
    refine amg k3 k4 (rle fun m hm => ?_) (by linarith [wm s, one_div_pos.2 h]) a b
    --> m : ℕ;  hm : m < nm
    --> ⊢ (if m = 0 then rc m else -|rc m| * Real.exp (-ra m * rg NR ^ 2)) ≤ rc m * Real.exp (-ra m * r ^ 2)
    split_ifs with e
    --> e : m = 0  ⊢ rc m ≤ rc m * Real.exp (-ra m * r ^ 2)
    · subst e; /-> hm : 0 < nm  ⊢ rc 0 ≤ rc 0 * Real.exp (-ra 0 * r ^ 2) -/ simp [k2]
    --> e : ¬m = 0  ⊢ -|rc m| * Real.exp (-ra m * rg NR ^ 2) ≤ rc m * Real.exp (-ra m * r ^ 2)
    · nlinarith [eanti (r0 m hm) (abs_nonneg (rc m)) s, neg_abs_le (rc m), Real.exp_pos (-ra m * r^2)]
  --> i : ℕ;  hi : i < NR;  u : rg i < r;  v : r ≤ rg (i + 1)
  have s : rg i^2 ≤ r^2 := pow_le_pow_left₀ (rgp _) u.le 2
  have s2 : r^2 - rg i^2 ≤ rg (i+1)^2 - rg i^2 := by gcongr
  refine amg (k1 i hi).1 (k1 i hi).2 ?_ (by unfold wl; linarith [wm s, one_div_le_one_div_of_le h v]) a b
  --> ⊢ Rl (rg i ^ 2) (rg (i + 1) ^ 2 - rg i ^ 2) ≤ Rg (r ^ 2)
  have := sum_le_sum (s := range nm) fun m hm => esec (c := rc m) (r0 m (mem_range.1 hm)) s s2
  --> this : ∑ i_1 ∈ range nm, (rc i_1 * Real.exp (-ra i_1 * rg i ^ 2) - (r ^ 2 - rg i ^ 2) * (rc i_1 * ra i_1 * Real.exp (-ra i_1 * rg i ^ 2)) - |rc i_1| * Real.exp (-ra i_1 * rg i ^ 2) * (ra i_1 * (rg (i + 1) ^ 2 - rg i ^ 2)) ^ 2) ≤ ∑ i ∈ range nm, rc i * Real.exp (-ra i * r ^ 2)
  rw [sum_sub_distrib, sum_sub_distrib, ← mul_sum] at this
  --> this : ∑ x ∈ range nm, rc x * Real.exp (-ra x * rg i ^ 2) - (r ^ 2 - rg i ^ 2) * ∑ i_1 ∈ range nm, rc i_1 * ra i_1 * Real.exp (-ra i_1 * rg i ^ 2) - ∑ x ∈ range nm, |rc x| * Real.exp (-ra x * rg i ^ 2) * (ra x * (rg (i + 1) ^ 2 - rg i ^ 2)) ^ 2 ≤ …
  unfold Rl Rg
  --> ⊢ ∑ m ∈ range nm, rc m * Real.exp (-ra m * rg i ^ 2) - (rg (i + 1) ^ 2 - rg i ^ 2) * |∑ m ∈ range nm, rc m * ra m * Real.exp (-ra m * rg i ^ 2)| - ∑ m ∈ range nm, |rc m| * Real.exp (-ra m * rg i ^ 2) * (ra m * (rg (i + 1) ^ 2 - rg i ^ 2)) ^ 2 ≤ ∑ m ∈ range nm, rc m * Real.exp (-ra m * r ^ 2)
  generalize ∑ m ∈ range nm, rc m * ra m * Real.exp (-ra m * rg i^2) = S at *
  --> S : ℝ;  this : … - (r ^ 2 - rg i ^ 2) * S - … ≤ …  ⊢ … - (rg (i + 1) ^ 2 - rg i ^ 2) * |S| - … ≤ …
  linarith [mul_nonneg (sub_nonneg.2 s) (sub_nonneg.2 (le_abs_self S)), mul_nonneg (sub_nonneg.2 s2) (abs_nonneg S)]
def Xn (v : ℕ) : Space := !₂[0, yc v, zc v]
lemma dX (v u : ℕ) : ‖Xn v - Xn u‖^2 = d2 v u := by rw [nsq3]; /-> ⊢ (Xn v - Xn u).ofLp 0 ^ 2 + (Xn v - Xn u).ofLp 1 ^ 2 + (Xn v - Xn u).ofLp 2 ^ 2 = d2 v u -/ simp [Xn, d2]
lemma nuc_eq : dilated t nuclei = (List.range 5).map fun v => (Zc (ct v), Xn v) := by
  simp [dilated, nuclei, List.range_succ, Zc, ct]
  --> ⊢ t • !₂[0, 0, -1.811] = Xn 0 ∧ t • !₂[0, 0, 1.036] = Xn 1 ∧ t • !₂[0, 0, -4.321] = Xn 2 ∧ t • !₂[0, -1.559, 2.158] = Xn 3 ∧ t • !₂[0, 1.559, 2.158] = Xn 4
  refine ⟨?_, ?_, ?_, ?_, ?_⟩ <;> ext k <;> fin_cases k <;> simp [Xn, yc, zc]
lemma vnn_eq : nuclearRepulsion (dilated t nuclei) = vnn := by
  simp only [vnn, ← dX, Real.sqrt_sq (norm_nonneg _), nuc_eq]
  --> ⊢ nuclearRepulsion (List.map (fun v => (Zc (ct v), Xn v)) (List.range 5)) = ∑ x ∈ range 5, ∑ x_1 ∈ range 5, if x < x_1 then Zc (ct x) * Zc (ct x_1) / ‖Xn x - Xn x_1‖ else 0
  simp [List.range_succ, nuclearRepulsion, sum_range_succ]; ring
def Vn (p : Space) : ℝ := ∑ v ∈ range 5, Zc (ct v) / ‖p - Xn v‖
def Vb (p : Space) : ℝ := ∑ v ∈ range 5, Bg (ct v) (‖p - Xn v‖^2)
def Va (p : Space) : ℝ := ∑ j ∈ range J, D j * P3 (gg (al j) 0 0) (gg (al j) (yc (ce j)) (-yc (ce j))) (gg (al j) (zc (ce j)) (zc (ce j))) p
def WW (p q : Space) : ℝ := 1 / ‖p - q‖ - wG (‖p - q‖^2) + c0
lemma Va_eq (H : OK) (p : Space) : ∑ v ∈ range 5, Ag (ct v) (‖p - Xn v‖^2) = Va p := by
  simp only [Ag, sum_div]; rw [sum_comm]; refine rcon fun j hj => ?_
  --> j : ℕ;  hj : j < J
  --> ⊢ (∑ x ∈ range 5, (if ce j = ct x then D j * Real.exp (-al j * ‖p - Xn x‖ ^ 2) else 0) / if ct x = 3 then 2 else 1) = D j * P3 (gg (al j) 0 0) (gg (al j) (yc (ce j)) (-yc (ce j))) (gg (al j) (zc (ce j)) (zc (ce j))) p
  have h := (H.1 j hj).2.2
  --> h : ce j < 4
  have e (v : ℕ) : Real.exp (-al j * ‖p - Xn v‖^2) = Real.exp (-al j * (p 0 - 0)^2) * Real.exp (-al j * (p 1 - yc v)^2) * Real.exp (-al j * (p 2 - zc v)^2) := by
    rw [nsq3, ← Real.exp_add, ← Real.exp_add]; congr 1; simp [Xn]; /-> ⊢ -(al j * (p.ofLp 0 ^ 2 + (p.ofLp 1 - yc v) ^ 2 + (p.ofLp 2 - zc v) ^ 2)) = -(al j * p.ofLp 0 ^ 2) + -(al j * (p.ofLp 1 - yc v) ^ 2) + -(al j * (p.ofLp 2 - zc v) ^ 2) -/ ring
  simp only [e, P3, gg]
  generalize ce j = c at *
  --> c : ℕ;  h : c < 4  ⊢ (long)
  interval_cases c <;> simp [sum_range_succ, ct, yc, zc] <;> ring
lemma pot1 (H : OK) (p : Space) : Vn p ≤ Va p + Vb p + ∑ v ∈ range 5, ep (ct v) + ∑ v ∈ range 5, et (ct v) * (1 / ‖p - Xn v‖^2) := by
  rw [← Va_eq H]; simp only [Vn, Vb, ← sum_add_distrib, mul_one_div]
  --> ⊢ ∑ v ∈ range 5, Zc (ct v) / ‖p - Xn v‖ ≤ ∑ x ∈ range 5, (Ag (ct x) (‖p - Xn x‖ ^ 2) + Bg (ct x) (‖p - Xn x‖ ^ 2) + ep (ct x) + et (ct x) / ‖p - Xn x‖ ^ 2)
  exact rle fun v hv => rad H (by unfold ct; split_ifs <;> omega) (norm_nonneg _)
lemma ons (H : OK) {k : ℕ} (hk : k < nw) (x : Config 14) :
    (∑ i, ∑ v ∈ range 5, ∑ s ∈ range 2, pc k (ct v) s * Real.exp (-pa k (ct v) s * ‖x i - Xn v‖^2)) - (7 * wA k + ck k * sf k / 2) ≤ ∑ i, ∑ j ∈ Iio i, wA k * Real.exp (-wa k * ‖x i - x j‖^2) := by
  have h := ((posKernel_cloud_overlap (X := Space × ℝ) Prod.fst (s := fun a => Real.exp a.2) fun _ => Real.exp_pos _).const_mul (ck0 H hk)).onsager
    (fun i => (x i, lse k)) (range 5 ×ˢ range 2) (fun a => bq k (ct a.1) a.2) (fun a => (Xn a.1, lsb k (ct a.1) a.2))
  have e (y : ℝ) : ck k * (Real.exp (-y / (Real.exp (lse k) + Real.exp (lse k))) / √(Real.exp (lse k) + Real.exp (lse k))^3) = wA k * Real.exp (-wa k * y) := by
    have : 0 < √(Real.exp (lse k) + Real.exp (lse k)) := by positivity
    rw [show -wa k * y = -y / (Real.exp (lse k) + Real.exp (lse k)) by simp only [wa, se]; /-> ⊢ -(1 / (Real.exp (lse k) + Real.exp (lse k))) * y = -y / (Real.exp (lse k) + Real.exp (lse k)) -/ ring]
    --> ⊢ … = wA k * Real.exp (-y / (Real.exp (lse k) + Real.exp (lse k)))
    simp only [ck, se]; generalize √(Real.exp (lse k) + Real.exp (lse k)) = z at *; /-> z : ℝ;  this : 0 < z  ⊢ wA k * z ^ 3 * (… / z ^ 3) = … -/ field_simp
  have e2 (c s : ℕ) (y : ℝ) : bq k c s * (ck k * (Real.exp (-y / (Real.exp (lse k) + Real.exp (lsb k c s))) / √(Real.exp (lse k) + Real.exp (lsb k c s))^3)) = pc k c s * Real.exp (-pa k c s * y) := by
    rw [show -pa k c s * y = -y / (Real.exp (lse k) + Real.exp (lsb k c s)) by simp only [pa, se, sb]; /-> ⊢ -(1 / (Real.exp (lse k) + Real.exp (lsb k c s))) * y = -y / (Real.exp (lse k) + Real.exp (lsb k c s)) -/ ring]
    --> ⊢ … = pc k c s * Real.exp (-y / (Real.exp (lse k) + Real.exp (lsb k c s)))
    simp only [pc, se, sb]; /-> ⊢ … = ck k * bq k c s / √… ^ 3 * Real.exp (-y / (Real.exp (lse k) + Real.exp (lsb k c s))) -/ ring
  have e3 (a b c : ℝ) : a * (ck k * b) * c = ck k * (a * b * c) := by ring
  simp only [sum_product, e, e2] at h
  refine le_trans (le_of_eq ?_) h
  rw [sum_sub_distrib]; simp only [e3, ← mul_sum, dX, sf, sb]; simp; ring
lemma potN (H : OK) (x : Config 14) : ∑ i, (Vb (x i) - Vn (x i)) + ∑ i, ∑ j ∈ Iio i, WW (x i) (x j) + cs0 ≤ (molecule 14 7 (dilated t nuclei)).potential x := by
  have h := sum_le_sum (s := range nw) fun k hk => ons H (mem_range.1 hk) x
  --> h : ∑ i ∈ range nw, (∑ i_1, ∑ v ∈ range 5, ∑ s ∈ range 2, pc i (ct v) s * Real.exp (-pa i (ct v) s * ‖x i_1 - Xn v‖ ^ 2) - (7 * wA i + ck i * sf i / 2)) ≤ ∑ i ∈ range nw, ∑ i_1, ∑ j < i_1, wA i * Real.exp (-wa i * ‖x i_1 - x j‖ ^ 2)
  have a : ∑ k ∈ range nw, ∑ i, ∑ v ∈ range 5, ∑ s ∈ range 2, pc k (ct v) s * Real.exp (-pa k (ct v) s * ‖x i - Xn v‖^2) = ∑ i, Vb (x i) := by
    rw [sum_comm]; /-> ⊢ ∑ y, ∑ x_1 ∈ range nw, ∑ v ∈ range 5, ∑ s ∈ range 2, pc x_1 (ct v) s * Real.exp (-pa x_1 (ct v) s * ‖x y - Xn v‖ ^ 2) = ∑ i, Vb (x i) -/ exact sum_congr rfl fun i _ => sum_comm
  have b : ∑ k ∈ range nw, ∑ i, ∑ j ∈ Iio i, wA k * Real.exp (-wa k * ‖x i - x j‖^2) = ∑ i, ∑ j ∈ Iio i, wG (‖x i - x j‖^2) := by
    rw [sum_comm]; /-> ⊢ ∑ y, ∑ x_1 ∈ range nw, ∑ j < y, wA x_1 * Real.exp (-wa x_1 * ‖x y - x j‖ ^ 2) = ∑ i, ∑ j < i, wG (‖x i - x j‖ ^ 2) -/ exact sum_congr rfl fun i _ => sum_comm
  rw [sum_sub_distrib, a, b] at h
  --> h : ∑ i, Vb (x i) - ∑ x ∈ range nw, (7 * wA x + ck x * sf x / 2) ≤ ∑ i, ∑ j < i, wG (‖x i - x j‖ ^ 2)
  have c (p : Space) : ((dilated t nuclei).map fun n => n.1 / ‖p - n.2‖).sum = Vn p := by
    simp [nuc_eq, Vn, List.range_succ, sum_range_succ]; /-> ⊢ Zc (ct 0) / ‖p - Xn 0‖ + (Zc (ct 1) / ‖p - Xn 1‖ + (Zc (ct 2) / ‖p - Xn 2‖ + (Zc (ct 3) / ‖p - Xn 3‖ + Zc (ct 4) / ‖p - Xn 4‖))) = Zc (ct 0) / ‖p - Xn 0‖ + Zc (ct 1) / ‖p - Xn 1‖ + Zc (ct 2) / ‖p - Xn 2‖ + Zc (ct 3) / ‖p - Xn 3‖ + Zc (ct 4) / ‖p - Xn 4‖ -/ ring
  have d : ∑ i : Fin 14, ∑ j ∈ Iio i, c0 = 91 * c0 := by
    simp only [sum_const, Fin.card_Iio, ← sum_smul]; rw [show ∑ i : Fin 14, i.val = 91 by decide]; /-> ⊢ 91 • c0 = 91 * c0 -/ simp
  simp only [molecule, coulomb, vnn_eq, c, WW, cs0]
  --> ⊢ ∑ i, (Vb (x i) - Vn (x i)) + ∑ i, ∑ j < i, (1 / ‖x i - x j‖ - wG (‖x i - x j‖ ^ 2) + c0) + (vnn - 91 * c0 - ∑ k ∈ range nw, (7 * wA k + ck k * sf k / 2)) ≤ ∑ x_1, (∑ j < x_1, 1 / ‖x x_1 - x j‖ - Vn (x x_1)) + vnn
  generalize ∑ k ∈ range nw, (7 * wA k + ck k * sf k / 2) = S at *
  --> S : ℝ;  h : ∑ i, Vb (x i) - S ≤ ∑ i, ∑ j < i, wG (‖x i - x j‖ ^ 2)  ⊢ … + (vnn - 91 * c0 - S) ≤ …
  simp only [sum_add_distrib, sum_sub_distrib, d]; /-> ⊢ ∑ x_1, Vb (x x_1) - ∑ x_1, Vn (x x_1) + (∑ x_1, ∑ x_2 < x_1, 1 / ‖x x_1 - x x_2‖ - ∑ x_1, ∑ x_2 < x_1, wG (‖x x_1 - x x_2‖ ^ 2) + 91 * c0) + (vnn - 91 * c0 - S) ≤ ∑ x_1, ∑ j < x_1, 1 / ‖x x_1 - x j‖ - ∑ x_1, Vn (x x_1) + vnn -/ linarith
lemma bdB (c : ℕ) : Bd (Bg c) := bd_sum fun k _ => bd_sum fun s _ => bd_exp _ (pa0 k c s)
lemma bdW : Bd wG := bd_sum fun k _ => bd_exp _ (wa0 k)
lemma bdR (H : OK) : Bd Rg := bd_sum fun k hk => bd_exp _ (H.2.2.2.2.2.1 k hk)
lemma wV : Weight fun p => Vb p - Vn p := by
  have h (v : ℕ) : Weight fun p : Space => Bg (ct v) (‖p - Xn v‖^2) := ((bdB _).s1 _ (by fun_prop)).weight
  exact Weight.sub (Weight.sum _ fun v _ => h v) (by unfold Vn; /-> ⊢ Weight fun p => ∑ v ∈ range 5, Zc (ct v) / ‖p - Xn v‖ -/ fun_prop)
lemma wVi (i : Fin 14) : Weight fun x : Config 14 => Vb (x i) - Vn (x i) := by
  have h (v : ℕ) : Weight fun x : Config 14 => Bg (ct v) (‖x i - Xn v‖^2) := ((bdB _).sN _ (by fun_prop)).weight
  exact Weight.sub (Weight.sum _ fun v _ => h v) (by unfold Vn; /-> ⊢ Weight fun x => ∑ v ∈ range 5, Zc (ct v) / ‖x i - Xn v‖ -/ fun_prop)
lemma wW {N : ℕ} (i j : Fin N) : Weight fun x : Config N => WW (x i) (x j) :=
  Weight.add (Weight.sub (by fun_prop) (bdW.sN _ (by fun_prop)).weight) (by fun_prop)
lemma sR (H : OK) : Slow fun z : Config 2 => Rg (‖z 0 - z 1‖^2) := (bdR H).sN _ (by fun_prop)
lemma aeR (H : OK) : ∀ᵐ z : Config 2, ∀ a b : ℝ, 2 * a * b - Rg (‖z 0 - z 1‖^2) * a^2 ≤ WW (z 0) (z 1) * b^2 := by
  filter_upwards [ae_distinct (N := 2)] with z h
  --> z : Config 2;  h : ∀ (i j : Fin 2), i ≠ j → z i ≠ z j
  exact rchk H (norm_pos_iff.2 (sub_ne_zero.2 (h 0 1 (by decide))))
lemma iR (H : OK) {f g : Space → ℝ} (hf : Rapid f) (hg : Rapid g) : ∫ z : Config 2, Rg (‖z 0 - z 1‖^2) * (f (z 0) * g (z 1)) = ∑ m ∈ range nm, rc m * BK (ra m) f g := by
  simp only [Rg, sum_mul]; rw [integral_finsetSum]
  --> ⊢ ∑ i ∈ range nm, ∫ (a : Config 2), rc i * Real.exp (-ra i * ‖a 0 - a 1‖ ^ 2) * (f (a 0) * g (a 1)) = …
  · refine rcon fun m hm => ?_
    --> m : ℕ;  hm : m < nm
    --> ⊢ ∫ (a : Config 2), rc m * Real.exp (-ra m * ‖a 0 - a 1‖ ^ 2) * (f (a 0) * g (a 1)) = rc m * BK (ra m) f g
    rw [← bk_cfg (H.2.2.2.2.2.1 m hm) hf hg, ← integral_const_mul]; /-> ⊢ … = ∫ (a : Config 2), rc m * (Real.exp (-ra m * ‖a 0 - a 1‖ ^ 2) * (f (a 0) * g (a 1))) -/ simp only [mul_assoc]
  --> ⊢ ∀ i ∈ range nm, Integrable (fun z => rc i * Real.exp (-ra i * ‖z 0 - z 1‖ ^ 2) * (f (z 0) * g (z 1))) volume
  · intro m hm
    --> m : ℕ;  hm : m ∈ range nm
    --> ⊢ Integrable (fun z => rc m * Real.exp (-ra m * ‖z 0 - z 1‖ ^ 2) * (f (z 0) * g (z 1))) volume
    have r : Rapid fun z : Config 2 => f (z 0) * g (z 1) := by fun_prop
    have := (r.mul_slow ((bd_exp (rc m) (H.2.2.2.2.2.1 m (mem_range.1 hm))).sN (fun z : Config 2 => z 0 - z 1) (by fun_prop))).integrable
    --> this : Integrable (fun x => f (x 0) * g (x 1) * (rc m * Real.exp (-ra m * ‖x 0 - x 1‖ ^ 2))) volume
    exact this.congr (.of_forall fun _ => mul_comm _ _)
lemma one1 (H : OK) (kap : ℝ) {u : Space → ℝ} (hu : Test u) : ∫ p, (alpha * gradSq u p + (kap - Va p) * u p^2) ≤ form₁ (fun p => Vb p - Vn p) u u + (kap + ∑ v ∈ range 5, ep (ct v)) * ∫ p, u p^2 := by
  rw [form₁_self wV hu.trial]
  --> ⊢ … ≤ ((∫ (x : Space), gradSq u x) / 2 + ∫ (x : Space), (Vb x - Vn x) * u x ^ 2) + …
  have iw {V : Space → ℝ} (h : Weight V) : Integrable fun p => V p * u p^2 := by fun_prop
  have i0 : Integrable fun p => gradSq u p := by fun_prop
  have i1 : Integrable fun p => (kap - Va p) * u p^2 := by
    have := hu.smooth.continuous
    --> this : Continuous u
    refine Continuous.integrable_of_hasCompactSupport (by unfold Va P3 gg; fun_prop) (HasCompactSupport.mul_left ?_)
    --> ⊢ HasCompactSupport fun p => u p ^ 2
    exact hu.compact.comp_left (g := fun x : ℝ => x^2) (by simp)
  have i2 (v : ℕ) : Integrable fun p => 1 / ‖p - Xn v‖^2 * u p^2 := by fun_prop
  have i3 : Integrable fun p => u p^2 := by fun_prop
  have i4 := integrable_finsetSum (range 5) fun v _ => (i2 v).const_mul (et (ct v))
  --> i4 : Integrable (fun a => ∑ i ∈ range 5, et (ct i) * (1 / ‖a - Xn i‖ ^ 2 * u a ^ 2)) volume
  have i5 := (iw wV).fun_add (i3.const_mul (kap + ∑ v ∈ range 5, ep (ct v)))
  --> i5 : Integrable (fun i => (Vb i - Vn i) * u i ^ 2 + (kap + ∑ v ∈ range 5, ep (ct v)) * u i ^ 2) volume
  have h := integral_mono i1 (i5.fun_add i4) fun p => by
    --> p : Space
    --> ⊢ (kap - Va p) * u p ^ 2 ≤ (Vb p - Vn p) * u p ^ 2 + (kap + ∑ v ∈ range 5, ep (ct v)) * u p ^ 2 + ∑ i ∈ range 5, et (ct i) * (1 / ‖p - Xn i‖ ^ 2 * u p ^ 2)
    have := mul_le_mul_of_nonneg_right (pot1 H p) (sq_nonneg (u p))
    --> this : Vn p * u p ^ 2 ≤ (Va p + Vb p + ∑ v ∈ range 5, ep (ct v) + ∑ v ∈ range 5, et (ct v) * (1 / ‖p - Xn v‖ ^ 2)) * u p ^ 2
    simp only [← mul_assoc, ← sum_mul]; /-> ⊢ (kap - Va p) * u p ^ 2 ≤ … + (∑ i ∈ range 5, et (ct i) * (1 / ‖p - Xn i‖ ^ 2)) * u p ^ 2 -/ linarith
  --> h : ∫ (x : Space), (kap - Va x) * u x ^ 2 ≤ ∫ (x : Space), (Vb x - Vn x) * u x ^ 2 + (kap + ∑ v ∈ range 5, ep (ct v)) * u x ^ 2 + ∑ i ∈ range 5, et (ct i) * (1 / ‖x - Xn i‖ ^ 2 * u x ^ 2)
  rw [integral_add i5 i4, integral_add (iw wV) (i3.const_mul _), integral_finsetSum _ fun v _ => (i2 v).const_mul (et (ct v))] at h
  --> h : … ≤ ((∫ (a : Space), (Vb a - Vn a) * u a ^ 2) + ∫ (a : Space), (kap + ∑ v ∈ range 5, ep (ct v)) * u a ^ 2) + ∑ i ∈ range 5, ∫ (a : Space), et (ct i) * (1 / ‖a - Xn i‖ ^ 2 * u a ^ 2)
  simp only [integral_const_mul] at h
  --> h : … ≤ (… + (kap + ∑ v ∈ range 5, ep (ct v)) * ∫ (a : Space), u a ^ 2) + ∑ x ∈ range 5, et (ct x) * ∫ (a : Space), 1 / ‖a - Xn x‖ ^ 2 * u a ^ 2
  have k := sum_le_sum (s := range 5) fun v hv => mul_le_mul_of_nonneg_left (hardy hu (Xn v)) (H.2.2.2.1 (ct v) (by have := mem_range.1 hv; unfold ct; split_ifs <;> omega)).2.1
  --> k : ∑ i ∈ range 5, et (ct i) * ∫ (x : Space), 1 / ‖x - Xn i‖ ^ 2 * u x ^ 2 ≤ ∑ i ∈ range 5, et (ct i) * (4 * ∫ (x : Space), gradSq u x)
  rw [← sum_mul] at k
  --> k : … ≤ (∑ i ∈ range 5, et (ct i)) * (4 * ∫ (x : Space), gradSq u x)
  have g : 0 ≤ ∫ p, gradSq u p := integral_nonneg fun p => by unfold gradSq; /-> p : Space  ⊢ 0 p ≤ ∑ k, pd (unit k) u p ^ 2 -/ positivity
  rw [integral_add (i0.const_mul _) i1, integral_const_mul]
  --> ⊢ (alpha * ∫ (a : Space), gradSq u a) + ∫ (a : Space), (kap - Va a) * u a ^ 2 ≤ …
  linarith [mul_le_mul_of_nonneg_right H.2.2.2.2.2.2.2.2.1 g]
theorem asm (H : OK) {φ : ℕ → Space → ℝ} {M : ℕ} {m1 : ℕ → ℕ → ℝ} {z2 : ℕ → ℕ → ℕ → ℕ → ℝ} {kap bd : ℝ} (hφ : ∀ p, Rapid (φ p))
    (h1 : ∀ u : Space → ℝ, Test u → (S2 M fun p q => m1 p q * ((∫ x, φ p x * u x) * ∫ x, φ q x * u x)) ≤ ∫ p, (alpha * gradSq u p + (kap - Va p) * u p^2))
    (h2 : ∀ u : Config 2 → ℝ, Rapid u → (S4 M fun p q r s => z2 p q r s * ((∫ z, φ p (z 0) * φ q (z 1) * u z) * ∫ z, φ r (z 0) * φ s (z 1) * u z)) ≤ ∫ z, WW (z 0) (z 1) * u z^2)
    (h3 : ∀ ψ : Config 14 → ℝ, Pauli 7 ψ → Rapid ψ → ∫ x, ψ x^2 = 1 → bd ≤ (S2 M fun p q => m1 p q * g1 ψ (φ p) (φ q)) + (S4 M fun p q r s => z2 p q r s * g2 ψ (φ p) (φ q) (φ r) (φ s)) / 2) :
    bd + cst - 14 * kap ≤ curve t := by
  have R := regular_molecule 14 7 (dilated t nuclei)
  --> R : Regular (molecule 14 7 (dilated t nuclei))
  refine R.le_groundEnergy_iff_states.2 fun ψ ⟨s1, s2, hP, n⟩ => ?_
  --> ψ : (Fin 14 → Space) → ℝ;  x✝ : (molecule 14 7 (dilated t nuclei)).IsState ψ;  s1 : ContDiff ℝ (↑⊤) ψ
  --> s2 : HasCompactSupport ψ;  hP : (molecule 14 7 (dilated t nuclei)).Allowed ψ
  --> n : ∫ (x : Fin 14 → Space), ψ x ^ 2 = 1
  --> ⊢ bd + cst - 14 * kap ≤ (molecule 14 7 (dilated t nuclei)).energy ψ
  have T : Test ψ := ⟨s1, s2⟩
  have iw {V : Config 14 → ℝ} (h : Weight V) : Integrable fun p => V p * ψ p^2 := by fun_prop
  have A := sum_le_sum (s := univ) fun (i : Fin 14) _ => lift₁ (e := -(kap + ∑ v ∈ range 5, ep (ct v))) (t := range M) (f := φ) (M := fun p q => -m1 p q) T i wV (fun a _ => (hφ a).weight) fun u hu => by
    --> i : Fin 14;  x✝ : i ∈ univ;  u : Space → ℝ;  hu : Test u
    --> ⊢ -(kap + ∑ v ∈ range 5, ep (ct v)) * ∫ (y : Space), u y ^ 2 ≤ form₁ (fun p => Vb p - Vn p) u u + ∑ a ∈ range M, ∑ b ∈ range M, -m1 a b * ((∫ (y : Space), φ a y * u y) * ∫ (y : Space), φ b y * u y)
    have := (h1 u hu).trans (one1 H kap hu)
    --> this : (S2 M fun p q => m1 p q * ((∫ (x : Space), φ p x * u x) * ∫ (x : Space), φ q x * u x)) ≤ form₁ (fun p => Vb p - Vn p) u u + (kap + ∑ v ∈ range 5, ep (ct v)) * ∫ (p : Space), u p ^ 2
    simp only [neg_mul, sum_neg_distrib]; unfold S2 at this; /-> this : ∑ p ∈ range M, ∑ q ∈ range M, (fun p q => …) p q ≤ …  ⊢ -((kap + ∑ v ∈ range 5, ep (ct v)) * ∫ (y : Space), u y ^ 2) ≤ form₁ (fun p => Vb p - Vn p) u u + -∑ x ∈ range M, ∑ x_1 ∈ range M, m1 x x_1 * ((∫ (y : Space), φ x y * u y) * ∫ (y : Space), φ x_1 y * u y) -/ linarith
  --> A : ∑ i, -(kap + ∑ v ∈ range 5, ep (ct v)) * ∫ (x : Config 14), ψ x ^ 2 ≤ ∑ i, (((∫ (x : Config 14), gradSqOf i ψ x) / 2 + ∫ (x : Config 14), (Vb (x i) - Vn (x i)) * ψ x ^ 2) + ∑ a ∈ range M, ∑ b ∈ range M, -m1 a b * rdm₁ ψ i (φ a) (φ b))
  have A1 : ∑ i, ∑ p ∈ range M, ∑ q ∈ range M, m1 p q * rdm₁ ψ i (φ p) (φ q) = S2 M fun p q => m1 p q * g1 ψ (φ p) (φ q) := by
    unfold S2; iterate 2 (rw [sum_comm]; refine rcon fun _ _ => ?_)
    --> x✝² : x✝³ < M;  x✝ : x✝¹ < M
    --> ⊢ ∑ x, m1 x✝³ x✝¹ * rdm₁ ψ x (φ x✝³) (φ x✝¹) = (fun p q => m1 p q * g1 ψ (φ p) (φ q)) x✝³ x✝¹
    rw [← mul_sum, sum_by_spin 7]; /-> ⊢ m1 x✝³ x✝¹ * ∑ s ∈ range 2, ∑ i with spin 7 i = s, rdm₁ ψ i (φ x✝³) (φ x✝¹) = … -/ rfl
  simp only [neg_mul, sum_neg_distrib, sum_add_distrib, A1, n, sum_const, card_univ, Fintype.card_fin, nsmul_eq_mul] at A
  --> A : -(↑14 * ((kap + ∑ v ∈ range 5, ep (ct v)) * 1)) ≤ (∑ x, (∫ (x_1 : Config 14), gradSqOf x ψ x_1) / 2 + ∑ x, ∫ (x_1 : Config 14), (Vb (x_1 x) - Vn (x_1 x)) * ψ x_1 ^ 2) + -S2 M fun p q => m1 p q * g1 ψ (φ p) (φ q)
  have B := sum_le_sum (s := range 2) fun a _ => sum_le_sum (s := range 2) fun b _ => lift_pairs (I := range M ×ˢ range M) (f := fun a => φ a.1) (g := fun a => φ a.2) (M := fun a b => z2 a.1 a.2 b.1 b.2) a b (show Pauli 7 ψ from hP) T (wW 0 1) (fun a _ => ⟨hφ _, hφ _⟩) fun u hu _ => by
    --> a : ℕ;  x✝² : a ∈ range 2;  b : ℕ;  x✝¹ : b ∈ range 2;  u : (Fin 2 → Space) → ℝ;  hu : Test u
    --> x✝ : a = b → Pauli 2 u
    --> ⊢ ∑ a ∈ range M ×ˢ range M, ∑ b ∈ range M ×ˢ range M, z2 a.1 a.2 b.1 b.2 * ((∫ (y : Fin 2 → Space), φ a.1 (y 0) * φ a.2 (y 1) * u y) * ∫ (y : Fin 2 → Space), φ b.1 (y 0) * φ b.2 (y 1) * u y) ≤ ∫ (y : Config 2), WW (y 0) (y 1) * u y ^ 2
    simp only [sum_product]; /-> ⊢ ∑ x ∈ range M, ∑ x_1 ∈ range M, ∑ x_2 ∈ range M, ∑ x_3 ∈ range M, z2 x x_1 x_2 x_3 * ((∫ (y : Fin 2 → Space), φ x (y 0) * φ x_1 (y 1) * u y) * ∫ (y : Fin 2 → Space), φ x_2 (y 0) * φ x_3 (y 1) * u y) ≤ … -/ exact h2 u hu.rapid
  --> B : ∑ i ∈ range 2, ∑ i_1 ∈ range 2, ∑ a ∈ range M ×ˢ range M, ∑ b ∈ range M ×ˢ range M, z2 a.1 a.2 b.1 b.2 * spinRdm₂ 7 ψ i i_1 (φ a.1) (φ a.2) (φ b.1) (φ b.2) ≤ ∑ i ∈ range 2, ∑ i_1 ∈ range 2, ∑ i with spin 7 i = i, ∑ j with spin 7 j = i_1 ∧ j ≠ i, ∫ (x : Config 14), WW (![x i, x j] 0) (![x i, x j] 1) * ψ x ^ 2
  have B1 : (S4 M fun p q r s => z2 p q r s * g2 ψ (φ p) (φ q) (φ r) (φ s)) ≤ 2 * ∑ i, ∑ j ∈ Iio i, ∫ x, WW (x i) (x j) * ψ x^2 := by
    refine le_trans (le_of_eq ?_) (B.trans (le_of_eq ?_))
    --> ⊢ … = ∑ i ∈ range 2, ∑ i_1 ∈ range 2, ∑ a ∈ range M ×ˢ range M, ∑ b ∈ range M ×ˢ range M, z2 a.1 a.2 b.1 b.2 * spinRdm₂ 7 ψ i i_1 (φ a.1) (φ a.2) (φ b.1) (φ b.2)
    · simp only [sum_product, S4, S2, g2, sum_range_succ, sum_range_zero, zero_add, mul_add, sum_add_distrib]
    --> ⊢ ∑ i ∈ range 2, ∑ i_1 ∈ range 2, ∑ i with spin 7 i = i, ∑ j with spin 7 j = i_1 ∧ j ≠ i, ∫ (x : Config 14), WW (![x i, x j] 0) (![x i, x j] 1) * ψ x ^ 2 = …
    · refine (sum_pairs_by_spin 7 fun i j => ∫ x, WW (x i) (x j) * ψ x^2).symm.trans ?_
      --> ⊢ ∑ i, ∑ j < i, ((∫ (x : Fin 14 → Space), WW (x i) (x j) * ψ x ^ 2) + ∫ (x : Fin 14 → Space), WW (x j) (x i) * ψ x ^ 2) = …
      simp only [mul_sum]; refine sum_congr rfl fun i _ => sum_congr rfl fun j _ => ?_
      --> i : Fin 14;  x✝¹ : i ∈ univ;  j : Fin 14;  x✝ : j ∈ Iio i
      --> ⊢ (∫ (x : Fin 14 → Space), WW (x i) (x j) * ψ x ^ 2) + ∫ (x : Fin 14 → Space), WW (x j) (x i) * ψ x ^ 2 = 2 * ∫ (x : Fin 14 → Space), WW (x i) (x j) * ψ x ^ 2
      have e (x : Config 14) : WW (x j) (x i) = WW (x i) (x j) := by simp only [WW, norm_sub_rev (x j)]
      simp only [e]; /-> ⊢ … + … = 2 * ∫ (x : Fin 14 → Space), WW (x i) (x j) * ψ x ^ 2 -/ ring
  have i1 := integrable_finsetSum univ fun i _ => iw (wVi i)
  --> i1 : Integrable (fun a => ∑ i, (Vb (a i) - Vn (a i)) * ψ a ^ 2) volume
  have i2 (i : Fin 14) := integrable_finsetSum (Iio i) fun j _ => iw (wW i j)
  --> i2 : ∀ (i : Fin 14), Integrable (fun a => ∑ i_1 < i, WW (a i) (a i_1) * ψ a ^ 2) volume
  have i3 := integrable_finsetSum univ fun i _ => i2 i
  --> i3 : Integrable (fun a => ∑ i, ∑ i_1 < i, WW (a i) (a i_1) * ψ a ^ 2) volume
  have i4 : Integrable fun x => cs0 * ψ x^2 := by fun_prop
  have C := integral_mono ((i1.fun_add i3).fun_add i4) (iw R.weight) fun x => by
    --> x : Config 14
    --> ⊢ ∑ i, (Vb (x i) - Vn (x i)) * ψ x ^ 2 + ∑ i, ∑ i_1 < i, WW (x i) (x i_1) * ψ x ^ 2 + cs0 * ψ x ^ 2 ≤ (molecule 14 7 (dilated t nuclei)).potential x * ψ x ^ 2
    simp only [← sum_mul, ← add_mul]; /-> ⊢ (∑ i, (Vb (x i) - Vn (x i)) + ∑ i, ∑ i_1 < i, WW (x i) (x i_1) + cs0) * ψ x ^ 2 ≤ … -/ exact mul_le_mul_of_nonneg_right (potN H x) (sq_nonneg _)
  --> C : ∫ (x : Config 14), ∑ i, (Vb (x i) - Vn (x i)) * ψ x ^ 2 + ∑ i, ∑ i_1 < i, WW (x i) (x i_1) * ψ x ^ 2 + cs0 * ψ x ^ 2 ≤ ∫ (x : Config 14), (molecule 14 7 (dilated t nuclei)).potential x * ψ x ^ 2
  rw [integral_add (i1.fun_add i3) i4, integral_add i1 i3, integral_const_mul, n, integral_finsetSum _ fun i _ => iw (wVi i), integral_finsetSum _ fun i _ => i2 i,
    sum_congr rfl fun (i : Fin 14) _ => integral_finsetSum (Iio i) fun j _ => iw (wW i j)] at C
  --> C : (∑ i, ∫ (a : Config 14), (Vb (a i) - Vn (a i)) * ψ a ^ 2) + ∑ i, ∑ i_1 < i, ∫ (a : Config 14), WW (a i) (a i_1) * ψ a ^ 2 ∂volume + cs0 * 1 ≤ …
  rw [energy_eq R.weight T.trial]
  --> ⊢ bd + cst - 14 * kap ≤ ∑ i, (∫ (x : Config 14), gradSqOf i ψ x) / (2 * (molecule 14 7 (dilated t nuclei)).mass i) + ∫ (x : Fin 14 → Space), (molecule 14 7 (dilated t nuclei)).potential x * ψ x ^ 2
  simp only [show ∀ i, (molecule 14 7 (dilated t nuclei)).mass i = 1 from fun _ => rfl, mul_one, cst]
  --> ⊢ bd + (cs0 - 14 * ∑ v ∈ range 5, ep (ct v)) - 14 * kap ≤ ∑ x, (∫ (x_1 : Config 14), gradSqOf x ψ x_1) / 2 + …
  push_cast at A; /-> A : -(14 * ((kap + ∑ v ∈ range 5, ep (ct v)) * 1)) ≤ (∑ x, (∫ (x_1 : Config 14), gradSqOf x ψ x_1) / 2 + ∑ x, ∫ (x_1 : Config 14), (Vb (x_1 x) - Vn (x_1 x)) * ψ x_1 ^ 2) + -S2 M fun p q => m1 p q * g1 ψ (φ p) (φ q) -/ linarith [h3 ψ hP T.rapid n]
end
end RD
end

-- Module Gl
section
section
open Finset QM BN MeasureTheory
namespace GL0

lemma ph_exp [QD] (f : ℕ → ℝ → ℝ) {p ne : ℕ} (h : QD.st p + QD.ln p ≤ ne) :
    QD.ph f p = fun s => ∑ a ∈ range ne, (∑ l ∈ range (QD.ln p), QD.C p l * Numerics.dl (QD.st p + l) a) * f a s := by
  funext s
  --> s : ℝ
  --> ⊢ QD.ph f p s = ∑ a ∈ range ne, (∑ l ∈ range (QD.ln p), QD.C p l * Numerics.dl (QD.st p + l) a) * f a s
  simp only [QD.ph, Finset.sum_mul]
  --> ⊢ ∑ k ∈ range (QD.ln p), QD.C p k * f (QD.st p + k) s = ∑ x ∈ range ne, ∑ i ∈ range (QD.ln p), QD.C p i * Numerics.dl (QD.st p + i) x * f x s
  rw [Finset.sum_comm]
  --> ⊢ … = ∑ y ∈ range (QD.ln p), ∑ x ∈ range ne, QD.C p y * Numerics.dl (QD.st p + y) x * f x s
  refine rcon fun l hl => ?_
  --> l : ℕ;  hl : l < QD.ln p
  --> ⊢ QD.C p l * f (QD.st p + l) s = ∑ x ∈ range ne, QD.C p l * Numerics.dl (QD.st p + l) x * f x s
  have : QD.st p + l < ne := by omega
  simp [dl_eq, this]

lemma p3_exp {X Y Z : ℕ → ℝ → ℝ} (hX : ∀ a, Rapid (X a)) (hY : ∀ a, Rapid (Y a)) (hZ : ∀ a, Rapid (Z a))
    {u : Space → ℝ} (hu : Test u) {nx ny nz : ℕ} {fx fy fz : ℕ → ℝ} {A B C : ℝ → ℝ}
    (hA : A = fun s => ∑ a ∈ range nx, fx a * X a s) (hB : B = fun s => ∑ a ∈ range ny, fy a * Y a s)
    (hC : C = fun s => ∑ a ∈ range nz, fz a * Z a s) :
    ∫ p, P3 A B C p * u p = ∑ a ∈ range nx, ∑ b ∈ range ny, ∑ c ∈ range nz, fx a * fy b * fz c * ∫ p, P3 (X a) (Y b) (Z c) p * u p := by
  have hi : ∀ a b c, Integrable fun p => fx a * fy b * fz c * (P3 (X a) (Y b) (Z c) p * u p) := fun a b c =>
    (((rapid_P3 (hX a) (hY b) (hZ c)).mul_slow hu.trial.rapid.slow).integrable).const_mul _
  have e : ∀ p, P3 A B C p * u p = ∑ a ∈ range nx, ∑ b ∈ range ny, ∑ c ∈ range nz, fx a * fy b * fz c * (P3 (X a) (Y b) (Z c) p * u p) := by
    intro p
    --> p : Space
    subst hA hB hC
    --> ⊢ P3 (fun s => ∑ a ∈ range nx, fx a * X a s) (fun s => ∑ a ∈ range ny, fy a * Y a s) (fun s => ∑ a ∈ range nz, fz a * Z a s) p * u p = …
    simp only [P3]
    --> ⊢ (((∑ x ∈ range nx, fx x * X x (p.ofLp 0)) * ∑ x ∈ range ny, fy x * Y x (p.ofLp 1)) * ∑ x ∈ range nz, fz x * Z x (p.ofLp 2)) * u p = ∑ a ∈ range nx, ∑ b ∈ range ny, ∑ c ∈ range nz, fx a * fy b * fz c * (X a (p.ofLp 0) * Y b (p.ofLp 1) * Z c (p.ofLp 2) * u p)
    rw [Finset.sum_mul, Finset.sum_mul, Finset.sum_mul]
    --> ⊢ ∑ i ∈ range nx, ((fx i * X i (p.ofLp 0) * …) * …) * u p = …
    refine rcon fun a _ => ?_
    --> a : ℕ;  x✝ : a < nx  ⊢ ((fx a * X a (p.ofLp 0) * …) * …) * u p = …
    rw [Finset.mul_sum (range ny), Finset.sum_mul, Finset.sum_mul]
    --> ⊢ ∑ i ∈ range ny, (fx a * X a (p.ofLp 0) * (fy i * Y i (p.ofLp 1)) * …) * u p = …
    refine rcon fun b _ => ?_
    --> b : ℕ;  x✝ : b < ny  ⊢ (fx a * X a (p.ofLp 0) * (fy b * Y b (p.ofLp 1)) * …) * u p = …
    rw [Finset.mul_sum, Finset.sum_mul]
    --> ⊢ ∑ i ∈ range nz, … * (fz i * Z i (p.ofLp 2)) * u p = …
    exact rcon fun c _ => by ring
  simp only [e]
  --> ⊢ ∫ (p : Space), ∑ a ∈ range nx, ∑ b ∈ range ny, ∑ c ∈ range nz, fx a * fy b * fz c * (P3 (X a) (Y b) (Z c) p * u p) = …
  rw [integral_finsetSum _ fun a _ => integrable_finsetSum _ fun b _ => integrable_finsetSum _ fun c _ => hi a b c]
  --> ⊢ ∑ i ∈ range nx, ∫ (a : Space), ∑ i_1 ∈ range ny, ∑ i_2 ∈ range nz, fx i * fy i_1 * fz i_2 * (P3 (X i) (Y i_1) (Z i_2) a * u a) ∂volume = …
  refine rcon fun a _ => ?_
  --> a : ℕ;  x✝ : a < nx
  --> ⊢ ∫ (a_1 : Space), ∑ i ∈ range ny, ∑ i_1 ∈ range nz, fx a * fy i * fz i_1 * (P3 (X a) (Y i) (Z i_1) a_1 * u a_1) ∂volume = …
  rw [integral_finsetSum _ fun b _ => integrable_finsetSum _ fun c _ => hi a b c]
  --> ⊢ ∑ i ∈ range ny, ∫ (a_1 : Space), … ∂volume = …
  refine rcon fun b _ => ?_
  --> b : ℕ;  x✝ : b < ny
  --> ⊢ ∫ (a_1 : Space), ∑ i ∈ range nz, fx a * fy b * fz i * (P3 (X a) (Y b) (Z i) a_1 * u a_1) ∂volume = …
  rw [integral_finsetSum _ fun c _ => hi a b c]
  --> ⊢ ∑ i ∈ range nz, ∫ (a_1 : Space), … ∂volume = …
  exact rcon fun c _ => integral_const_mul _ _

lemma one' [OD] (H : OD.OK) {f : ℕ → Space → ℝ} (hf : ∀ i, Rapid (f i)) {u : Space → ℝ} (hu : Test u) {NP : ℕ}
    (hN : ∀ p < OD.M, OD.st p + OD.ln p ≤ NP) (v : ℕ → ℕ → ℕ → ℝ)
    (hv : ∀ i < NP, ∫ p, f i p * u p = ∑ a ∈ range OD.nx, ∑ b ∈ range OD.ny, ∑ c ∈ range OD.nz, OD.fx i a * OD.fy i b * OD.fz i c * v a b c) :
    (S2 OD.M fun p q => OD.m1 p q * ((∫ x, (∑ k ∈ range (OD.ln p), OD.C p k * f (OD.st p + k) x) * u x) * ∫ x, (∑ k ∈ range (OD.ln q), OD.C q k * f (OD.st q + k) x) * u x)) ≤
    (∑ a ∈ range OD.nx, ∑ b ∈ range OD.ny, ∑ c ∈ range OD.nz, OD.la a b c * v a b c^2) - ∑ j ∈ range OD.J, ∑ a ∈ range OD.nx, ∑ b ∈ range OD.ny, ∑ c ∈ range OD.nz, ∑ a' ∈ range OD.nx, ∑ b' ∈ range OD.ny, ∑ c' ∈ range OD.nz, v a b c*(OD.gx j a a'*(OD.gy j b b'*(OD.gz j c c'*OD.D j)))*v a' b' c' := by
  refine le_trans (le_of_eq ?_) (OD.one H v _ fun p => rfl)
  --> ⊢ … = S2 OD.M fun p q => OD.m1 p q * ((∑ k ∈ range (OD.ln p), OD.C p k * ∑ a ∈ range OD.nx, ∑ b ∈ range OD.ny, ∑ c ∈ range OD.nz, OD.fx (OD.st p + k) a * OD.fy (OD.st p + k) b * OD.fz (OD.st p + k) c * v a b c) * ∑ k ∈ range (OD.ln q), OD.C q k * ∑ a ∈ range OD.nx, ∑ b ∈ range OD.ny, ∑ c ∈ range OD.nz, OD.fx (OD.st q + k) a * OD.fy (OD.st q + k) b * OD.fz (OD.st q + k) c * v a b c)
  have e : ∀ p < OD.M, ∫ x, (∑ k ∈ range (OD.ln p), OD.C p k * f (OD.st p + k) x) * u x =
      ∑ k ∈ range (OD.ln p), OD.C p k * ∑ a ∈ range OD.nx, ∑ b ∈ range OD.ny, ∑ c ∈ range OD.nz, OD.fx (OD.st p+k) a * OD.fy (OD.st p+k) b * OD.fz (OD.st p+k) c * v a b c := by
    intro p hp
    --> p : ℕ;  hp : p < OD.M
    simp only [Finset.sum_mul, mul_assoc (OD.C p _)]
    --> ⊢ ∫ (x : Space), ∑ x_1 ∈ range (OD.ln p), OD.C p x_1 * (f (OD.st p + x_1) x * u x) = …
    rw [integral_finsetSum _ fun k _ => (((hf _).mul_slow hu.trial.rapid.slow).integrable).const_mul _]
    --> ⊢ ∑ i ∈ range (OD.ln p), ∫ (a : Space), OD.C p i * (f (OD.st p + i) a * u a) = …
    refine rcon fun k hk => ?_
    --> k : ℕ;  hk : k < OD.ln p  ⊢ ∫ (a : Space), OD.C p k * (f (OD.st p + k) a * u a) = …
    rw [integral_const_mul, hv _ (by have := hN p hp; /-> this : OD.st p + OD.ln p ≤ NP  ⊢ OD.st p + k < NP -/ omega)]
  unfold S2
  --> ⊢ ∑ p ∈ range OD.M, ∑ q ∈ range OD.M, (fun p q => …) p q = ∑ p ∈ range OD.M, ∑ q ∈ range OD.M, (fun p q => …) p q
  exact rcon fun p hp => rcon fun q hq => by beta_reduce; /-> p : ℕ;  hp : p < OD.M;  q : ℕ;  hq : q < OD.M  ⊢ (long) -/ rw [e p hp, e q hq]

lemma gram [QD] {f : ℕ → Space → ℝ} (hf : ∀ i, Rapid (f i)) {op : ℕ → ℕ → ℝ} (h : ∀ i j, ∫ s, f i s * f j s = op i j)
    (hp : Numerics.psd QD.M fun p q => Numerics.dl p q - ∑ k ∈ range (QD.ln p), ∑ l ∈ range (QD.ln q), QD.C p k * QD.C q l * op (QD.st p + k) (QD.st q + l)) :
    Numerics.psd QD.M fun p q => Numerics.dl p q - ∫ y, QD.ph f p y * QD.ph f q y := by
  simpa only [QD.ph_ov hf, h] using hp

lemma ov1 [QD] [ED] (hx : ∀ k l, k ≤ l → l ≤ ED.n → ED.x k ≤ ED.x l) (hr : ∀ a, Rapid (ED.EF a)) (p q : ℕ) :
    ∫ s, QD.ph ED.EF p s * QD.ph ED.EF q s = ∑ k ∈ range (QD.ln p), ∑ l ∈ range (QD.ln q), QD.C p k * QD.C q l * ED.ov (QD.st p + k) (QD.st q + l) := by
  simp only [QD.ph_ov hr, ED.ov_eq hx]

lemma ov3 [TD] {X Y Z : ℕ → ℝ → ℝ} {ox oy oz : ℕ → ℕ → ℝ} (hx : ∀ p q, ∫ s, X p s * X q s = ox p q)
    (hy : ∀ p q, ∫ s, Y p s * Y q s = oy p q) (hz : ∀ p q, ∫ s, Z p s * Z q s = oz p q) (i j : ℕ) :
    ∫ s, TD.pr X Y Z i s * TD.pr X Y Z j s = ox (TD.ix i) (TD.ix j) * oy (TD.iy i) (TD.iy j) * oz (TD.iz i) (TD.iz j) := by
  rw [TD.pr_mul, int_P3, hx, hy, hz]

lemma hI [RD] (H : RD.OK) {φ : ℕ → Space → ℝ} (hφ : ∀ p, Rapid (φ p)) {M : ℕ} {cl : ℕ → ℕ → ℕ} {O : ℕ → ℕ → ℕ → ℕ → ℝ}
    (h : ∀ p < M, ∀ q < M, ∀ r < M, ∀ s < M, ∑ m ∈ range RD.nm, RD.rc m * BK (RD.ra m) (fun x => φ p x * φ q x) (fun x => φ r x * φ s x) = Numerics.dl (cl p q) (cl r s) * O p q r s)
    {Rf : ℕ → ℕ → ℕ → ℕ → ℝ} (hR : ∀ p q r s, Rf p q r s = if cl p r = cl q s then O p r q s else 0) :
    ∀ p < M, ∀ q < M, ∀ r < M, ∀ s < M, ∫ z : Config 2, RD.Rg (‖z 0 - z 1‖^2) * ((φ p (z 0) * φ q (z 1)) * (φ r (z 0) * φ s (z 1))) = Rf p q r s ∧ Rf q p s r = Rf p q r s := by
  have hr : ∀ p q, Rapid fun x => φ p x * φ q x := fun p q => (hφ p).mul_slow (hφ q).slow
  have e : ∀ p < M, ∀ q < M, ∀ r < M, ∀ s < M, Rf p q r s = ∑ m ∈ range RD.nm, RD.rc m * BK (RD.ra m) (fun x => φ p x * φ r x) (fun x => φ q x * φ s x) := by
    intro p hp q hq r hr s hs
    --> p : ℕ;  hp : p < M;  q : ℕ;  hq : q < M;  r : ℕ;  hr : r < M;  s : ℕ;  hs : s < M
    rw [h p hp r hr q hq s hs, hR, dl_eq]; /-> ⊢ (if cl p r = cl q s then O p r q s else 0) = (if cl p r = cl q s then 1 else 0) * O p r q s -/ split_ifs <;> simp
  intro p hp q hq r hr' s hs
  --> p : ℕ;  hp : p < M;  q : ℕ;  hq : q < M;  r : ℕ;  hr' : r < M;  s : ℕ;  hs : s < M
  rw [e p hp q hq r hr' s hs, e q hq p hp s hs r hr']
  --> ⊢ (… = ∑ m ∈ range RD.nm, RD.rc m * BK (RD.ra m) (fun x => φ p x * φ r x) fun x => φ q x * φ s x) ∧ (∑ m ∈ range RD.nm, RD.rc m * BK (RD.ra m) (fun x => φ q x * φ s x) fun x => φ p x * φ r x) = ∑ m ∈ range RD.nm, RD.rc m * BK (RD.ra m) (fun x => φ p x * φ r x) fun x => φ q x * φ s x
  constructor
  --> ⊢ ∫ (z : Config 2), RD.Rg (‖z 0 - z 1‖ ^ 2) * (φ p (z 0) * φ q (z 1) * (φ r (z 0) * φ s (z 1))) = ∑ m ∈ range RD.nm, RD.rc m * BK (RD.ra m) (fun x => φ p x * φ r x) fun x => φ q x * φ s x
  · rw [← RD.iR H (hr p r) (hr q s)]
    --> ⊢ … = ∫ (z : Config 2), RD.Rg (‖z 0 - z 1‖ ^ 2) * (φ p (z 0) * φ r (z 0) * (φ q (z 1) * φ s (z 1)))
    congr 1; funext z; /-> z : Config 2  ⊢ RD.Rg (‖z 0 - z 1‖ ^ 2) * (φ p (z 0) * φ q (z 1) * (φ r (z 0) * φ s (z 1))) = RD.Rg (‖z 0 - z 1‖ ^ 2) * (φ p (z 0) * φ r (z 0) * (φ q (z 1) * φ s (z 1))) -/ ring
  --> ⊢ (∑ m ∈ range RD.nm, RD.rc m * BK (RD.ra m) (fun x => φ q x * φ s x) fun x => φ p x * φ r x) = ∑ m ∈ range RD.nm, RD.rc m * BK (RD.ra m) (fun x => φ p x * φ r x) fun x => φ q x * φ s x
  · exact rcon fun m hm => by rw [(bil_BK (H.2.2.2.2.2.1 m hm)).sym _ _ (hr q s) (hr p r)]

-- Left out here: 16 repetitive declarations (Facts, Facts, Facts, …, Facts).
end GL0
@[reducible] noncomputable def irA : RD := ⟨Numerics.t_rA, Numerics.J_rA, Numerics.al_rA, Numerics.ce_rA, Numerics.D_rA, Numerics.ep_rA, Numerics.et_rA, Numerics.nw_rA, Numerics.wA_rA, Numerics.lse_rA, Numerics.lsb_rA, Numerics.bq_rA, Numerics.c0_rA, Numerics.nm_rA, Numerics.ra_rA, Numerics.rc_rA, Numerics.NR_rA, Numerics.alpha_rA⟩
theorem krA (h : IrA.Facts) : @RD.OK irA := h
@[reducible] noncomputable def ilxA : LD := ⟨Numerics.n_lxA, Numerics.ne_lxA, Numerics.J_rA, Numerics.x_lxA, Numerics.e_lxA, Numerics.al_rA, Numerics.ca_lxA, Numerics.cb_lxA, Numerics.mi_lxA, Numerics.chi_lxA, Numerics.gh_lxA, Numerics.Z_lxA, Numerics.D_lxA, Numerics.lam_lxA, Numerics.nr_lxA, Numerics.alpha_rA, Numerics.kap_lxA⟩
theorem klxA (h : IlxA.Facts) : @LD.OK ilxA := h
@[reducible] noncomputable def iexA : ED := ⟨Numerics.n_lxA, Numerics.ne_lxA, Numerics.x_lxA, Numerics.e_lxA, Numerics.nm_rA, Numerics.ra_rA, Numerics.nc_qxA, Numerics.N_exA, Numerics.n0_exA, Numerics.da_exA, Numerics.db_exA, Numerics.sg_exA⟩
theorem kexA (h : IexA.Facts) : @ED.OK iexA := h
@[reducible] noncomputable def iqxA : QD := ⟨Numerics.nm_rA, Numerics.nc_qxA, Numerics.M_qxA, Numerics.N_qxA, Numerics.n_qxA, Numerics.da_qxA, Numerics.db_qxA, Numerics.ps_qxA, Numerics.cl_qxA, Numerics.C_qxA, Numerics.st_qxA, Numerics.ln_qxA, Numerics.S_exA⟩
theorem kqxA (h : IqxA.Facts) : @QD.OK iqxA := h
@[reducible] noncomputable def ilyA : LD := ⟨Numerics.n_lyA, Numerics.ne_lyA, Numerics.J_rA, Numerics.x_lyA, Numerics.e_lyA, Numerics.al_rA, Numerics.ca_lyA, Numerics.cb_lyA, Numerics.mi_lyA, Numerics.chi_lyA, Numerics.gh_lyA, Numerics.Z_lyA, Numerics.D_lyA, Numerics.lam_lyA, Numerics.nr_lyA, Numerics.alpha_rA, Numerics.kap_lyA⟩
theorem klyA (h : IlyA.Facts) : @LD.OK ilyA := h
@[reducible] noncomputable def ieyA : ED := ⟨Numerics.n_lyA, Numerics.ne_lyA, Numerics.x_lyA, Numerics.e_lyA, Numerics.nm_rA, Numerics.ra_rA, Numerics.nc_qyA, Numerics.N_eyA, Numerics.n0_eyA, Numerics.da_eyA, Numerics.db_eyA, Numerics.sg_eyA⟩
theorem keyA (h : IeyA.Facts) : @ED.OK ieyA := h
@[reducible] noncomputable def iqyA : QD := ⟨Numerics.nm_rA, Numerics.nc_qyA, Numerics.M_qyA, Numerics.N_qyA, Numerics.n_qyA, Numerics.da_qyA, Numerics.db_qyA, Numerics.ps_qyA, Numerics.cl_qyA, Numerics.C_qyA, Numerics.st_qyA, Numerics.ln_qyA, Numerics.S_eyA⟩
theorem kqyA (h : IqyA.Facts) : @QD.OK iqyA := h
@[reducible] noncomputable def ilzA : LD := ⟨Numerics.n_lzA, Numerics.ne_lzA, Numerics.J_rA, Numerics.x_lzA, Numerics.e_lzA, Numerics.al_rA, Numerics.ca_lzA, Numerics.cb_lzA, Numerics.mi_lzA, Numerics.chi_lzA, Numerics.gh_lzA, Numerics.Z_lzA, Numerics.D_rA, Numerics.lam_lzA, Numerics.nr_lzA, Numerics.alpha_rA, Numerics.kap_lzA⟩
theorem klzA (h : IlzA.Facts) : @LD.OK ilzA := h
@[reducible] noncomputable def iezA : ED := ⟨Numerics.n_lzA, Numerics.ne_lzA, Numerics.x_lzA, Numerics.e_lzA, Numerics.nm_rA, Numerics.ra_rA, Numerics.nc_qzA, Numerics.N_ezA, Numerics.n0_ezA, Numerics.da_ezA, Numerics.db_ezA, Numerics.sg_ezA⟩
theorem kezA (h : IezA.Facts) : @ED.OK iezA := h
@[reducible] noncomputable def iqzA : QD := ⟨Numerics.nm_rA, Numerics.nc_qzA, Numerics.M_qzA, Numerics.N_qzA, Numerics.n_qzA, Numerics.da_qzA, Numerics.db_qzA, Numerics.ps_qzA, Numerics.cl_qzA, Numerics.C_qzA, Numerics.st_qzA, Numerics.ln_qzA, Numerics.S_ezA⟩
theorem kqzA (h : IqzA.Facts) : @QD.OK iqzA := h
@[reducible] noncomputable def itA : TD := ⟨Numerics.nm_rA, Numerics.rc_rA, Numerics.n0_tA, Numerics.da_tA, Numerics.db_tA, Numerics.ix_tA, Numerics.iy_tA, Numerics.iz_tA, Numerics.M_qxA, Numerics.M_qyA, Numerics.M_qzA, Numerics.cl_qxA, Numerics.cl_qyA, Numerics.cl_qzA, Numerics.px_tA, Numerics.py_tA, Numerics.pz_tA, Numerics.O_qxA, Numerics.O_qyA, Numerics.O_qzA⟩
theorem ktA (h : ItA.Facts) : @TD.OK itA := h
@[reducible] noncomputable def iqA : QD := ⟨Numerics.nm_qA, Numerics.nc_qA, Numerics.M_qA, Numerics.N_qA, Numerics.n_qA, Numerics.da_qA, Numerics.db_qA, Numerics.ps_qA, Numerics.cl_qA, Numerics.C_qA, Numerics.st_qA, Numerics.ln_qA, Numerics.S_qA⟩
theorem kqA (h : IqA.Facts) : @QD.OK iqA := h
@[reducible] noncomputable def ioA : OD := ⟨Numerics.ne_lxA, Numerics.ne_lyA, Numerics.ne_lzA, Numerics.J_rA, Numerics.M_qA, Numerics.gh_lxA, Numerics.gh_lyA, Numerics.gh_lzA, Numerics.D_rA, Numerics.la_oA, Numerics.m1_oA, Numerics.C_qA, Numerics.st_qA, Numerics.ln_qA, Numerics.fx_oA, Numerics.fy_oA, Numerics.fz_oA, Numerics.bu_oA, Numerics.ob_oA, Numerics.pl_oA, Numerics.iv_oA, Numerics.sz_oA⟩
theorem koA (h : IoA.Facts) : @OD.OK ioA := h
@[reducible] noncomputable def ibA : ZD := ⟨Numerics.M_qA, Numerics.N_bA, Numerics.sz_bA, Numerics.pa_bA, Numerics.pb_bA, Numerics.ps_bA, Numerics.sg_bA, Numerics.W_bA, Numerics.Rf_bA⟩
theorem kbA (h : IbA.Facts) : @ZD.OK ibA := h
@[reducible] noncomputable def isA : SD := ⟨Numerics.M_qA, Numerics.m1_oA, Numerics.z2_bA, Numerics.blk_sA, Numerics.rk_sA, Numerics.F_sA, Numerics.nu_sA, Numerics.de_sA⟩
theorem ksA (h : IsA.Facts) : @SD.OK isA := h

noncomputable def FxA : ℕ → ℝ → ℝ := letI := iqxA; QD.ph (EE ilxA)
lemma rFxA (p : ℕ) : Rapid (FxA p) := letI := iqxA; QD.ph_r (rapid_EE ilxA) p
lemma isxA (hl : IlxA.Facts) (he : IexA.Facts) (hq : IqxA.Facts) : TD.Is1 Numerics.nm_rA Numerics.ra_rA FxA itA.mx itA.cx itA.px itA.Ox := by
  let _ := iqxA; let _ := iexA; let _ := ilxA
  intro m hm
  --> m : ℕ;  hm : m < Numerics.nm_rA
  --> ⊢ ∀ p < TD.mx, ∀ q < TD.mx, ∀ r < TD.mx, ∀ s < TD.mx, (BK (Numerics.ra_rA m) (fun x => FxA p x * FxA q x) fun x => FxA r x * FxA s x) = Numerics.dl (TD.cx p q) (TD.cx r s) * TD.Ox (TD.cx p q) (TD.px p q) (TD.px r s) m
  exact QD.quart (kqxA hq) (rapid_EE ilxA) m (ED.er (kexA he) (fun k l a b => LD.x_mono (klxA hl) a b) hm)
lemma ovxA (hl : IlxA.Facts) (p q : ℕ) : ∫ s, FxA p s * FxA q s = Numerics.ox_gA p q := by
  let _ := iqxA; let _ := iexA; let _ := ilxA
  exact GL0.ov1 (fun k l a b => LD.x_mono (klxA hl) a b) (rapid_EE ilxA) p q
noncomputable def FyA : ℕ → ℝ → ℝ := letI := iqyA; QD.ph (EE ilyA)
lemma rFyA (p : ℕ) : Rapid (FyA p) := letI := iqyA; QD.ph_r (rapid_EE ilyA) p
lemma isyA (hl : IlyA.Facts) (he : IeyA.Facts) (hq : IqyA.Facts) : TD.Is1 Numerics.nm_rA Numerics.ra_rA FyA itA.my itA.cy itA.py itA.Oy := by
  let _ := iqyA; let _ := ieyA; let _ := ilyA
  intro m hm
  --> m : ℕ;  hm : m < Numerics.nm_rA
  --> ⊢ ∀ p < TD.my, ∀ q < TD.my, ∀ r < TD.my, ∀ s < TD.my, (BK (Numerics.ra_rA m) (fun x => FyA p x * FyA q x) fun x => FyA r x * FyA s x) = Numerics.dl (TD.cy p q) (TD.cy r s) * TD.Oy (TD.cy p q) (TD.py p q) (TD.py r s) m
  exact QD.quart (kqyA hq) (rapid_EE ilyA) m (ED.er (keyA he) (fun k l a b => LD.x_mono (klyA hl) a b) hm)
lemma ovyA (hl : IlyA.Facts) (p q : ℕ) : ∫ s, FyA p s * FyA q s = Numerics.oy_gA p q := by
  let _ := iqyA; let _ := ieyA; let _ := ilyA
  exact GL0.ov1 (fun k l a b => LD.x_mono (klyA hl) a b) (rapid_EE ilyA) p q
noncomputable def FzA : ℕ → ℝ → ℝ := letI := iqzA; QD.ph (EE ilzA)
lemma rFzA (p : ℕ) : Rapid (FzA p) := letI := iqzA; QD.ph_r (rapid_EE ilzA) p
lemma iszA (hl : IlzA.Facts) (he : IezA.Facts) (hq : IqzA.Facts) : TD.Is1 Numerics.nm_rA Numerics.ra_rA FzA itA.mz itA.cz itA.pz itA.Oz := by
  let _ := iqzA; let _ := iezA; let _ := ilzA
  intro m hm
  --> m : ℕ;  hm : m < Numerics.nm_rA
  --> ⊢ ∀ p < TD.mz, ∀ q < TD.mz, ∀ r < TD.mz, ∀ s < TD.mz, (BK (Numerics.ra_rA m) (fun x => FzA p x * FzA q x) fun x => FzA r x * FzA s x) = Numerics.dl (TD.cz p q) (TD.cz r s) * TD.Oz (TD.cz p q) (TD.pz p q) (TD.pz r s) m
  exact QD.quart (kqzA hq) (rapid_EE ilzA) m (ED.er (kezA he) (fun k l a b => LD.x_mono (klzA hl) a b) hm)
lemma ovzA (hl : IlzA.Facts) (p q : ℕ) : ∫ s, FzA p s * FzA q s = Numerics.oz_gA p q := by
  let _ := iqzA; let _ := iezA; let _ := ilzA
  exact GL0.ov1 (fun k l a b => LD.x_mono (klzA hl) a b) (rapid_EE ilzA) p q
noncomputable def FpA : ℕ → Space → ℝ := letI := itA; TD.pr FxA FyA FzA
lemma rFpA (i : ℕ) : Rapid (FpA i) := rapid_P3 (rFxA _) (rFyA _) (rFzA _)
noncomputable def PhA : ℕ → Space → ℝ := letI := iqA; QD.ph FpA
lemma rPhA (p : ℕ) : Rapid (PhA p) := letI := iqA; QD.ph_r rFpA p
theorem certA (hr : IrA.Facts) (hlx : IlxA.Facts) (hex : IexA.Facts) (hqx : IqxA.Facts) (hly : IlyA.Facts) (hey : IeyA.Facts) (hqy : IqyA.Facts)
    (hlz : IlzA.Facts) (hez : IezA.Facts) (hqz : IqzA.Facts) (ht : ItA.Facts) (hq : IqA.Facts) (ho : IoA.Facts) (hb : IbA.Facts) (hs : IsA.Facts) (hg : IgA.Facts) :
    (-68.54252 : ℝ) ≤ curve 0.375 := by
  obtain ⟨g1, g2, g3, g4, g5, g6, g7, -⟩ := hg
  --> g1 : Numerics.psd Numerics.M_qA fun p q => Numerics.dl p q - ∑ k ∈ range (Numerics.ln_qA p), ∑ l ∈ range (Numerics.ln_qA q), Numerics.C_qA p k * Numerics.C_qA q l * Numerics.op_gA (Numerics.st_qA p + k) (Numerics.st_qA q + l)
  --> g2 : ∀ p < Numerics.M_qA, Numerics.st_qA p + Numerics.ln_qA p ≤ Numerics.NP_A
  --> g3 : ∀ i < Numerics.NP_A, Numerics.st_qxA (Numerics.ix_tA i) + Numerics.ln_qxA (Numerics.ix_tA i) ≤ Numerics.ne_lxA ∧ Numerics.st_qyA (Numerics.iy_tA i) + Numerics.ln_qyA (Numerics.iy_tA i) ≤ Numerics.ne_lyA ∧ Numerics.st_qzA (Numerics.iz_tA i) + Numerics.ln_qzA (Numerics.iz_tA i) ≤ Numerics.ne_lzA
  --> g4 : ∀ j < Numerics.J_rA, Numerics.nr_lzA j * Numerics.D_rA j ≤ Numerics.D_lyA j ∧ Numerics.nr_lyA j * Numerics.D_lyA j ≤ Numerics.D_lxA j
  --> g5 : ∀ a < Numerics.ne_lzA, Numerics.kap_lyA ≤ Numerics.lam_lzA a
  --> g6 : ∀ a < Numerics.ne_lyA, Numerics.kap_lxA ≤ Numerics.lam_lyA a
  --> g7 : -68.54252 ≤ Numerics.bound_sA + Numerics.cst_rA - 14 * Numerics.kap_lzA
  let _ := irA; let _ := itA; let _ := iqA; let _ := ioA; let _ := ibA; let _ := isA
  have HR := krA hr
  --> HR : RD.OK
  have C : Comp ilxA ilyA ilzA := ⟨klxA hlx, klyA hly, klzA hlz, rfl, rfl, rfl, rfl, g4, g5, g6⟩
  have Q := QD.quart (kqA hq) rFpA 0 (TD.et (ktA ht) HR.2.2.2.2.2.1 rFpA (isxA hlx hex hqx) (isyA hly hey hqy) (iszA hlz hez hqz))
  --> Q : ∀ p < QD.M, ∀ q < QD.M, ∀ r < QD.M, ∀ s < QD.M, (∑ m ∈ range TD.nm, TD.rc m * BK (RD.ra m) (fun x => QD.ph FpA p x * QD.ph FpA q x) fun x => QD.ph FpA r x * QD.ph FpA s x) = Numerics.dl (QD.cl p q) (QD.cl r s) * QD.O (QD.cl p q) (QD.ps 2 p q) (QD.ps 2 r s) 0
  have I := GL0.hI HR rPhA (M := QD.M) (cl := QD.cl) (O := fun p q r s => QD.O (QD.cl p q) (QD.ps 2 p q) (QD.ps 2 r s) 0) Q (Rf := ZD.Rf)
    (fun p q r s => by first | rfl | (rw [← Nat.cast_zero (R := ℝ)]; rfl))
  --> I : ∀ p < QD.M, ∀ q < QD.M, ∀ r < QD.M, ∀ s < QD.M, ∫ (z : Config 2), RD.Rg (‖z 0 - z 1‖ ^ 2) * (PhA p (z 0) * PhA q (z 1) * (PhA r (z 0) * PhA s (z 1))) = ZD.Rf p q r s ∧ ZD.Rf q p s r = ZD.Rf p q r s
  have G := GL0.gram rFpA (op := Numerics.op_gA) (GL0.ov3 (ovxA hlx) (ovyA hly) (ovzA hlz)) g1
  --> G : Numerics.psd QD.M fun p q => Numerics.dl p q - ∫ (y : Space), QD.ph FpA p y * QD.ph FpA q y
  refine le_trans g7 (RD.asm HR (φ := PhA) (M := SD.M) (m1 := SD.m1) (z2 := SD.z2) (kap := Numerics.kap_lzA) (bd := SD.bound) rPhA ?_ ?_ ?_)
  --> ⊢ ∀ (u : Space → ℝ), Test u → (S2 SD.M fun p q => SD.m1 p q * ((∫ (x : Space), PhA p x * u x) * ∫ (x : Space), PhA q x * u x)) ≤ ∫ (p : Space), RD.alpha * gradSq u p + (Numerics.kap_lzA - RD.Va p) * u p ^ 2
  · intro u hu
    --> u : Space → ℝ;  hu : Test u
    refine le_trans (GL0.one' (koA ho) rFpA hu g2 (fun a b c => ∫ p, P3 (EE ilxA a) (EE ilyA b) (EE ilzA c) p * u p) ?_) (three' C hu)
    --> ⊢ ∀ i < Numerics.NP_A, ∫ (p : Space), FpA i p * u p = ∑ a ∈ range OD.nx, ∑ b ∈ range OD.ny, ∑ c ∈ range OD.nz, OD.fx i a * OD.fy i b * OD.fz i c * ∫ (p : Space), P3 (EE ilxA a) (EE ilyA b) (EE ilzA c) p * u p
    intro i hi
    --> i : ℕ;  hi : i < Numerics.NP_A
    obtain ⟨a, b, c⟩ := g3 i hi
    --> a : Numerics.st_qxA (Numerics.ix_tA i) + Numerics.ln_qxA (Numerics.ix_tA i) ≤ Numerics.ne_lxA
    --> b : Numerics.st_qyA (Numerics.iy_tA i) + Numerics.ln_qyA (Numerics.iy_tA i) ≤ Numerics.ne_lyA
    --> c : Numerics.st_qzA (Numerics.iz_tA i) + Numerics.ln_qzA (Numerics.iz_tA i) ≤ Numerics.ne_lzA
    exact GL0.p3_exp (rapid_EE ilxA) (rapid_EE ilyA) (rapid_EE ilzA) hu (@GL0.ph_exp iqxA _ _ _ a) (@GL0.ph_exp iqyA _ _ _ b) (@GL0.ph_exp iqzA _ _ _ c)
  --> ⊢ ∀ (u : Config 2 → ℝ), Rapid u → (S4 SD.M fun p q r s => SD.z2 p q r s * ((∫ (z : Config 2), PhA p (z 0) * PhA q (z 1) * u z) * ∫ (z : Config 2), PhA r (z 0) * PhA s (z 1) * u z)) ≤ ∫ (z : Config 2), RD.WW (z 0) (z 1) * u z ^ 2
  · intro u hu
    --> u : Config 2 → ℝ;  hu : Rapid u
    exact ZD.baz (kbA hb) rPhA (RD.sR HR) (RD.wW 0 1) hu (RD.aeR HR) I
  --> ⊢ ∀ (ψ : Config 14 → ℝ), Pauli 7 ψ → Rapid ψ → ∫ (x : Config 14), ψ x ^ 2 = 1 → SD.bound ≤ (S2 SD.M fun p q => SD.m1 p q * BN.g1 ψ (PhA p) (PhA q)) + (S4 SD.M fun p q r s => SD.z2 p q r s * BN.g2 ψ (PhA p) (PhA q) (PhA r) (PhA s)) / 2
  · intro ψ hP hψ h1
    --> ψ : Config 14 → ℝ;  hP : Pauli 7 ψ;  hψ : Rapid ψ;  h1 : ∫ (x : Config 14), ψ x ^ 2 = 1
    exact SD.sos (ksA hs) hP hψ h1 rPhA G
end
end

-- Module Main1
theorem Facts.Ui (h : _root_.Facts) : Ui.Facts := …  -- left out, as it's much like another proof
theorem Facts.IrA (h : _root_.Facts) : IrA.Facts :=
  ⟨h.2.2.2.2.2.2.2.2.2.1, h.2.2.2.2.2.2.2.2.2.2.1, h.2.2.2.2.2.2.2.2.2.2.2.1, h.2.2.2.2.2.2.2.2.2.2.2.2.1, h.2.2.2.2.2.2.2.2.2.2.2.2.2.1, h.2.2.2.2.2.2.2.2.2.2.2.2.2.2.1, h.2.2.2.2.2.2.2.2.2.2.2.2.2.2.2.1, h.2.2.2.2.2.2.2.2.2.2.2.2.2.2.2.2.1, h.2.2.2.2.2.2.2.2.2.2.2.2.2.2.2.2.2.1, trivial⟩
theorem Facts.IlxA (h : _root_.Facts) : IlxA.Facts :=
  ⟨h.2.2.2.2.2.2.2.2.2.2.2.2.2.2.2.2.2.2.1, h.2.2.2.2.2.2.2.2.2.2.2.2.2.2.2.2.2.2.2.1, h.2.2.2.2.2.2.2.2.2.2.2.2.2.2.2.2.2.2.2.2.1, h.2.2.2.2.2.2.2.2.2.2.2.2.2.2.2.2.2.2.2.2.2.1, h.2.2.2.2.2.2.2.2.2.2.2.2.2.2.2.2.2.2.2.2.2.2.1, h.2.2.2.2.2.2.2.2.2.2.2.2.2.2.2.2.2.2.2.2.2.2.2.1, h.2.2.2.2.2.2.2.2.2.2.2.2.2.2.2.2.2.2.2.2.2.2.2.2.1, h.2.2.2.2.2.2.2.2.2.2.2.2.2.2.2.2.2.2.2.2.2.2.2.2.2.1, trivial⟩
theorem Facts.IexA (h : _root_.Facts) : IexA.Facts :=
  ⟨h.2.2.2.2.2.2.2.2.2.2.2.2.2.2.2.2.2.2.2.2.2.2.2.2.2.2.1, h.2.2.2.2.2.2.2.2.2.2.2.2.2.2.2.2.2.2.2.2.2.2.2.2.2.2.2.1, trivial⟩
theorem Facts.IqxA (h : _root_.Facts) : IqxA.Facts :=
  ⟨h.2.2.2.2.2.2.2.2.2.2.2.2.2.2.2.2.2.2.2.2.2.2.2.2.2.2.2.2.1, h.2.2.2.2.2.2.2.2.2.2.2.2.2.2.2.2.2.2.2.2.2.2.2.2.2.2.2.2.2.1, h.2.2.2.2.2.2.2.2.2.2.2.2.2.2.2.2.2.2.2.2.2.2.2.2.2.2.2.2.2.2.1, trivial⟩
theorem Facts.IlyA (h : _root_.Facts) : IlyA.Facts :=
  ⟨h.2.2.2.2.2.2.2.2.2.2.2.2.2.2.2.2.2.2.2.2.2.2.2.2.2.2.2.2.2.2.2.1, h.2.2.2.2.2.2.2.2.2.2.2.2.2.2.2.2.2.2.2.2.2.2.2.2.2.2.2.2.2.2.2.2.1, h.2.2.2.2.2.2.2.2.2.2.2.2.2.2.2.2.2.2.2.2.2.2.2.2.2.2.2.2.2.2.2.2.2.1, h.2.2.2.2.2.2.2.2.2.2.2.2.2.2.2.2.2.2.2.2.2.2.2.2.2.2.2.2.2.2.2.2.2.2.1, h.2.2.2.2.2.2.2.2.2.2.2.2.2.2.2.2.2.2.2.2.2.2.2.2.2.2.2.2.2.2.2.2.2.2.2.1, h.2.2.2.2.2.2.2.2.2.2.2.2.2.2.2.2.2.2.2.2.2.2.2.2.2.2.2.2.2.2.2.2.2.2.2.2.1, h.2.2.2.2.2.2.2.2.2.2.2.2.2.2.2.2.2.2.2.2.2.2.2.2.2.2.2.2.2.2.2.2.2.2.2.2.2.1, h.2.2.2.2.2.2.2.2.2.2.2.2.2.2.2.2.2.2.2.2.2.2.2.2.2.2.2.2.2.2.2.2.2.2.2.2.2.2.1, trivial⟩
theorem Facts.IeyA (h : _root_.Facts) : IeyA.Facts :=
  ⟨h.2.2.2.2.2.2.2.2.2.2.2.2.2.2.2.2.2.2.2.2.2.2.2.2.2.2.2.2.2.2.2.2.2.2.2.2.2.2.2.1, h.2.2.2.2.2.2.2.2.2.2.2.2.2.2.2.2.2.2.2.2.2.2.2.2.2.2.2.2.2.2.2.2.2.2.2.2.2.2.2.2.1, trivial⟩
theorem Facts.IqyA (h : _root_.Facts) : IqyA.Facts :=
  ⟨h.2.2.2.2.2.2.2.2.2.2.2.2.2.2.2.2.2.2.2.2.2.2.2.2.2.2.2.2.2.2.2.2.2.2.2.2.2.2.2.2.2.1, h.2.2.2.2.2.2.2.2.2.2.2.2.2.2.2.2.2.2.2.2.2.2.2.2.2.2.2.2.2.2.2.2.2.2.2.2.2.2.2.2.2.2.1, h.2.2.2.2.2.2.2.2.2.2.2.2.2.2.2.2.2.2.2.2.2.2.2.2.2.2.2.2.2.2.2.2.2.2.2.2.2.2.2.2.2.2.2.1, trivial⟩
theorem Facts.IlzA (h : _root_.Facts) : IlzA.Facts := …  -- left out, as it's much like another proof
theorem Facts.IezA (h : _root_.Facts) : IezA.Facts :=
  ⟨h.2.2.2.2.2.2.2.2.2.2.2.2.2.2.2.2.2.2.2.2.2.2.2.2.2.2.2.2.2.2.2.2.2.2.2.2.2.2.2.2.2.2.2.2.2.2.2.2.2.2.2.2.1, h.2.2.2.2.2.2.2.2.2.2.2.2.2.2.2.2.2.2.2.2.2.2.2.2.2.2.2.2.2.2.2.2.2.2.2.2.2.2.2.2.2.2.2.2.2.2.2.2.2.2.2.2.2.1, trivial⟩
theorem Facts.IqzA (h : _root_.Facts) : IqzA.Facts :=
  ⟨h.2.2.2.2.2.2.2.2.2.2.2.2.2.2.2.2.2.2.2.2.2.2.2.2.2.2.2.2.2.2.2.2.2.2.2.2.2.2.2.2.2.2.2.2.2.2.2.2.2.2.2.2.2.2.1, h.2.2.2.2.2.2.2.2.2.2.2.2.2.2.2.2.2.2.2.2.2.2.2.2.2.2.2.2.2.2.2.2.2.2.2.2.2.2.2.2.2.2.2.2.2.2.2.2.2.2.2.2.2.2.2.1, h.2.2.2.2.2.2.2.2.2.2.2.2.2.2.2.2.2.2.2.2.2.2.2.2.2.2.2.2.2.2.2.2.2.2.2.2.2.2.2.2.2.2.2.2.2.2.2.2.2.2.2.2.2.2.2.2.1, trivial⟩
theorem Facts.ItA (h : _root_.Facts) : ItA.Facts :=
  ⟨h.2.2.2.2.2.2.2.2.2.2.2.2.2.2.2.2.2.2.2.2.2.2.2.2.2.2.2.2.2.2.2.2.2.2.2.2.2.2.2.2.2.2.2.2.2.2.2.2.2.2.2.2.2.2.2.2.2.1, trivial⟩
theorem Facts.IqA (h : _root_.Facts) : IqA.Facts :=
  ⟨h.2.2.2.2.2.2.2.2.2.2.2.2.2.2.2.2.2.2.2.2.2.2.2.2.2.2.2.2.2.2.2.2.2.2.2.2.2.2.2.2.2.2.2.2.2.2.2.2.2.2.2.2.2.2.2.2.2.2.1, h.2.2.2.2.2.2.2.2.2.2.2.2.2.2.2.2.2.2.2.2.2.2.2.2.2.2.2.2.2.2.2.2.2.2.2.2.2.2.2.2.2.2.2.2.2.2.2.2.2.2.2.2.2.2.2.2.2.2.2.1, h.2.2.2.2.2.2.2.2.2.2.2.2.2.2.2.2.2.2.2.2.2.2.2.2.2.2.2.2.2.2.2.2.2.2.2.2.2.2.2.2.2.2.2.2.2.2.2.2.2.2.2.2.2.2.2.2.2.2.2.2.1, trivial⟩
theorem Facts.IoA (h : _root_.Facts) : IoA.Facts :=
  ⟨h.2.2.2.2.2.2.2.2.2.2.2.2.2.2.2.2.2.2.2.2.2.2.2.2.2.2.2.2.2.2.2.2.2.2.2.2.2.2.2.2.2.2.2.2.2.2.2.2.2.2.2.2.2.2.2.2.2.2.2.2.2.1, h.2.2.2.2.2.2.2.2.2.2.2.2.2.2.2.2.2.2.2.2.2.2.2.2.2.2.2.2.2.2.2.2.2.2.2.2.2.2.2.2.2.2.2.2.2.2.2.2.2.2.2.2.2.2.2.2.2.2.2.2.2.2.1, h.2.2.2.2.2.2.2.2.2.2.2.2.2.2.2.2.2.2.2.2.2.2.2.2.2.2.2.2.2.2.2.2.2.2.2.2.2.2.2.2.2.2.2.2.2.2.2.2.2.2.2.2.2.2.2.2.2.2.2.2.2.2.2.1, h.2.2.2.2.2.2.2.2.2.2.2.2.2.2.2.2.2.2.2.2.2.2.2.2.2.2.2.2.2.2.2.2.2.2.2.2.2.2.2.2.2.2.2.2.2.2.2.2.2.2.2.2.2.2.2.2.2.2.2.2.2.2.2.2.1, h.2.2.2.2.2.2.2.2.2.2.2.2.2.2.2.2.2.2.2.2.2.2.2.2.2.2.2.2.2.2.2.2.2.2.2.2.2.2.2.2.2.2.2.2.2.2.2.2.2.2.2.2.2.2.2.2.2.2.2.2.2.2.2.2.2.1, h.2.2.2.2.2.2.2.2.2.2.2.2.2.2.2.2.2.2.2.2.2.2.2.2.2.2.2.2.2.2.2.2.2.2.2.2.2.2.2.2.2.2.2.2.2.2.2.2.2.2.2.2.2.2.2.2.2.2.2.2.2.2.2.2.2.2.1, h.2.2.2.2.2.2.2.2.2.2.2.2.2.2.2.2.2.2.2.2.2.2.2.2.2.2.2.2.2.2.2.2.2.2.2.2.2.2.2.2.2.2.2.2.2.2.2.2.2.2.2.2.2.2.2.2.2.2.2.2.2.2.2.2.2.2.2.1, h.2.2.2.2.2.2.2.2.2.2.2.2.2.2.2.2.2.2.2.2.2.2.2.2.2.2.2.2.2.2.2.2.2.2.2.2.2.2.2.2.2.2.2.2.2.2.2.2.2.2.2.2.2.2.2.2.2.2.2.2.2.2.2.2.2.2.2.2.1, h.2.2.2.2.2.2.2.2.2.2.2.2.2.2.2.2.2.2.2.2.2.2.2.2.2.2.2.2.2.2.2.2.2.2.2.2.2.2.2.2.2.2.2.2.2.2.2.2.2.2.2.2.2.2.2.2.2.2.2.2.2.2.2.2.2.2.2.2.2.1, h.2.2.2.2.2.2.2.2.2.2.2.2.2.2.2.2.2.2.2.2.2.2.2.2.2.2.2.2.2.2.2.2.2.2.2.2.2.2.2.2.2.2.2.2.2.2.2.2.2.2.2.2.2.2.2.2.2.2.2.2.2.2.2.2.2.2.2.2.2.2.1, h.2.2.2.2.2.2.2.2.2.2.2.2.2.2.2.2.2.2.2.2.2.2.2.2.2.2.2.2.2.2.2.2.2.2.2.2.2.2.2.2.2.2.2.2.2.2.2.2.2.2.2.2.2.2.2.2.2.2.2.2.2.2.2.2.2.2.2.2.2.2.2.1, trivial⟩
theorem Facts.IbA (h : _root_.Facts) : IbA.Facts :=
  ⟨h.2.2.2.2.2.2.2.2.2.2.2.2.2.2.2.2.2.2.2.2.2.2.2.2.2.2.2.2.2.2.2.2.2.2.2.2.2.2.2.2.2.2.2.2.2.2.2.2.2.2.2.2.2.2.2.2.2.2.2.2.2.2.2.2.2.2.2.2.2.2.2.2.1, h.2.2.2.2.2.2.2.2.2.2.2.2.2.2.2.2.2.2.2.2.2.2.2.2.2.2.2.2.2.2.2.2.2.2.2.2.2.2.2.2.2.2.2.2.2.2.2.2.2.2.2.2.2.2.2.2.2.2.2.2.2.2.2.2.2.2.2.2.2.2.2.2.2.1, h.2.2.2.2.2.2.2.2.2.2.2.2.2.2.2.2.2.2.2.2.2.2.2.2.2.2.2.2.2.2.2.2.2.2.2.2.2.2.2.2.2.2.2.2.2.2.2.2.2.2.2.2.2.2.2.2.2.2.2.2.2.2.2.2.2.2.2.2.2.2.2.2.2.2.1, trivial⟩
theorem Facts.IsA (h : _root_.Facts) : IsA.Facts :=
  ⟨h.2.2.2.2.2.2.2.2.2.2.2.2.2.2.2.2.2.2.2.2.2.2.2.2.2.2.2.2.2.2.2.2.2.2.2.2.2.2.2.2.2.2.2.2.2.2.2.2.2.2.2.2.2.2.2.2.2.2.2.2.2.2.2.2.2.2.2.2.2.2.2.2.2.2.2.1, h.2.2.2.2.2.2.2.2.2.2.2.2.2.2.2.2.2.2.2.2.2.2.2.2.2.2.2.2.2.2.2.2.2.2.2.2.2.2.2.2.2.2.2.2.2.2.2.2.2.2.2.2.2.2.2.2.2.2.2.2.2.2.2.2.2.2.2.2.2.2.2.2.2.2.2.2.1, h.2.2.2.2.2.2.2.2.2.2.2.2.2.2.2.2.2.2.2.2.2.2.2.2.2.2.2.2.2.2.2.2.2.2.2.2.2.2.2.2.2.2.2.2.2.2.2.2.2.2.2.2.2.2.2.2.2.2.2.2.2.2.2.2.2.2.2.2.2.2.2.2.2.2.2.2.2.1, trivial⟩
theorem Facts.IgA (h : _root_.Facts) : IgA.Facts :=
  ⟨h.2.2.2.2.2.2.2.2.2.2.2.2.2.2.2.2.2.2.2.2.2.2.2.2.2.2.2.2.2.2.2.2.2.2.2.2.2.2.2.2.2.2.2.2.2.2.2.2.2.2.2.2.2.2.2.2.2.2.2.2.2.2.2.2.2.2.2.2.2.2.2.2.2.2.2.2.2.2.1, h.2.2.2.2.2.2.2.2.2.2.2.2.2.2.2.2.2.2.2.2.2.2.2.2.2.2.2.2.2.2.2.2.2.2.2.2.2.2.2.2.2.2.2.2.2.2.2.2.2.2.2.2.2.2.2.2.2.2.2.2.2.2.2.2.2.2.2.2.2.2.2.2.2.2.2.2.2.2.2.1, h.2.2.2.2.2.2.2.2.2.2.2.2.2.2.2.2.2.2.2.2.2.2.2.2.2.2.2.2.2.2.2.2.2.2.2.2.2.2.2.2.2.2.2.2.2.2.2.2.2.2.2.2.2.2.2.2.2.2.2.2.2.2.2.2.2.2.2.2.2.2.2.2.2.2.2.2.2.2.2.2.1, h.2.2.2.2.2.2.2.2.2.2.2.2.2.2.2.2.2.2.2.2.2.2.2.2.2.2.2.2.2.2.2.2.2.2.2.2.2.2.2.2.2.2.2.2.2.2.2.2.2.2.2.2.2.2.2.2.2.2.2.2.2.2.2.2.2.2.2.2.2.2.2.2.2.2.2.2.2.2.2.2.2.1, h.2.2.2.2.2.2.2.2.2.2.2.2.2.2.2.2.2.2.2.2.2.2.2.2.2.2.2.2.2.2.2.2.2.2.2.2.2.2.2.2.2.2.2.2.2.2.2.2.2.2.2.2.2.2.2.2.2.2.2.2.2.2.2.2.2.2.2.2.2.2.2.2.2.2.2.2.2.2.2.2.2.2.1, h.2.2.2.2.2.2.2.2.2.2.2.2.2.2.2.2.2.2.2.2.2.2.2.2.2.2.2.2.2.2.2.2.2.2.2.2.2.2.2.2.2.2.2.2.2.2.2.2.2.2.2.2.2.2.2.2.2.2.2.2.2.2.2.2.2.2.2.2.2.2.2.2.2.2.2.2.2.2.2.2.2.2.2.1, h.2.2.2.2.2.2.2.2.2.2.2.2.2.2.2.2.2.2.2.2.2.2.2.2.2.2.2.2.2.2.2.2.2.2.2.2.2.2.2.2.2.2.2.2.2.2.2.2.2.2.2.2.2.2.2.2.2.2.2.2.2.2.2.2.2.2.2.2.2.2.2.2.2.2.2.2.2.2.2.2.2.2.2.2.1, trivial⟩
section
theorem main : Facts → Claim (0.447365346351) ∧ ¬Claim (2.20000000000000000000000001) :=
  fun h => by
  --> ⊢ Claim 0.447365346351 ∧ ¬Claim 2.20000000000000000000000001
  have hU : curve 1 ≤ (-71.193707 : ℝ) := (UI.ub h.Ui).trans (by unfold Numerics.u_UB; /-> ⊢ -71.193707 ≤ -71.193707 -/ norm_num)
  refine ⟨CV.lower1 hU (certA h.IrA h.IlxA h.IexA h.IqxA h.IlyA h.IeyA h.IqyA h.IlzA h.IezA h.IqzA h.ItA h.IqA h.IoA h.IbA h.IsA h.IgA) (by norm_num), ?_⟩
  --> ⊢ ¬Claim 2.20000000000000000000000001
  intro hc
  --> hc : Claim 2.20000000000000000000000001  ⊢ False
  have := le_trans hc CV.upper
  --> this : 2.20000000000000000000000001 ≤ 2.2
  norm_num at this
end
```
